# Li₂CN: spin 1/2 and given symmetry: bounds proved in Lean

## Problem

I want rigorous lower and upper bounds on the lowest energy, in hartree, of the cluster Li₂CN, among states with total spin 1/2 and a wave function that is odd under (x, y, z) → (x, y, -z). The Hamiltonian is the nonrelativistic Coulomb one, with fixed point nuclei, and the energy includes their repulsion. The Lean file below gives their positions in bohr.

## Result

The exact value is between -112.866631 and -107.407799. The bounds differ by 4.8% of the size of the lower one.

## The claim in Lean 4

```lean
import Mathlib

open MeasureTheory

abbrev Space := EuclideanSpace ℝ (Fin 3)

/-- `N` quantum particles: their masses, their potential energy, and a condition on their wave function. -/
structure Particles (N : ℕ) where
  mass : Fin N → ℝ
  potential : (Fin N → Space) → ℝ
  Allowed : ((Fin N → Space) → ℝ) → Prop

def Particles.IsState {N : ℕ} (S : Particles N) (ψ : (Fin N → Space) → ℝ) : Prop :=
  ContDiff ℝ (⊤ : ℕ∞) ψ ∧ HasCompactSupport ψ ∧ S.Allowed ψ ∧ ∫ x, ψ x ^ 2 = 1

noncomputable def kinetic {N : ℕ} (mass : Fin N → ℝ) (ψ : (Fin N → Space) → ℝ)
    (x : Fin N → Space) : ℝ :=
  ∑ i, ∑ k, fderiv ℝ ψ x (Pi.single i (EuclideanSpace.single k 1)) ^ 2 / (2 * mass i)

noncomputable def Particles.energy {N : ℕ} (S : Particles N) (ψ : (Fin N → Space) → ℝ) : ℝ :=
  ∫ x, (kinetic S.mass ψ x + S.potential x * ψ x ^ 2)

noncomputable def Particles.groundEnergy {N : ℕ} (S : Particles N) : ℝ :=
  sInf (S.energy '' {ψ | S.IsState ψ})

/-- The Pauli principle for electrons, of which the first `up` have spin up and the rest spin down. -/
def Pauli {N : ℕ} (up : ℕ) (ψ : (Fin N → Space) → ℝ) : Prop :=
  ∀ i j : Fin N, i ≠ j → (i.val < up ↔ j.val < up) → ∀ x, ψ (x ∘ Equiv.swap i j) = -ψ x

/-- The Coulomb energy of electrons at `x`, among nuclei given as (charge, position). -/
noncomputable def coulomb {N : ℕ} (nuclei : List (ℝ × Space)) (x : Fin N → Space) : ℝ :=
  ∑ i, ((∑ j ∈ Finset.Iio i, 1 / ‖x i - x j‖) - (nuclei.map fun n => n.1 / ‖x i - n.2‖).sum)

/-- The Coulomb repulsion of the nuclei, with each pair counted once. -/
noncomputable def nuclearRepulsion : List (ℝ × Space) → ℝ
  | [] => 0
  | n :: rest => (rest.map fun m => n.1 * m.1 / ‖n.2 - m.2‖).sum + nuclearRepulsion rest

/-- `N` electrons, `up` of them with spin up, among fixed nuclei. -/
noncomputable def molecule (N up : ℕ) (nuclei : List (ℝ × Space)) : Particles N where
  mass _ := 1
  potential x := coulomb nuclei x + nuclearRepulsion nuclei
  Allowed := Pauli up

/-- The same particles, with a further condition on their wave function. -/
def Particles.restrict {N : ℕ} (S : Particles N) (P : ((Fin N → Space) → ℝ) → Prop) : Particles N :=
  { S with Allowed := fun ψ => S.Allowed ψ ∧ P ψ }

/-- The same particles, with `V` added to their potential energy. -/
def Particles.perturb {N : ℕ} (S : Particles N) (V : (Fin N → Space) → ℝ) : Particles N :=
  { S with potential := fun x => S.potential x + V x }

/-- The energy levels, by the min-max principle. They are counted from 0, with multiplicity. -/
noncomputable def Particles.level {N : ℕ} (S : Particles N) (k : ℕ) : ℝ :=
  sInf {E | ∃ ψ : Fin (k + 1) → (Fin N → Space) → ℝ, ∀ c : Fin (k + 1) → ℝ, ∑ a, c a ^ 2 = 1 →
    S.IsState (∑ a, c a • ψ a) ∧ S.energy (∑ a, c a • ψ a) ≤ E}

noncomputable def mean {N : ℕ} (f ψ : (Fin N → Space) → ℝ) : ℝ :=
  ∫ x, f x * ψ x ^ 2

/-- The value of `A` in the ground state, or its least value if there are several: the lower limit of
`A ψ` as the energy of `ψ` tends to the lowest. -/
noncomputable def Particles.groundValue {N : ℕ} (S : Particles N) (A : ((Fin N → Space) → ℝ) → ℝ) : ℝ :=
  sSup {a | ∃ ε > 0, ∀ ψ, S.IsState ψ → S.energy ψ ≤ S.groundEnergy + ε → a ≤ A ψ}

/-- Fock's condition that the spin can't be raised. With `Pauli up`, it makes the total spin exactly `up - N / 2`. -/
def PureSpin {N : ℕ} (up : ℕ) (ψ : (Fin N → Space) → ℝ) : Prop :=
  ∀ j : Fin N, up ≤ j.val → ∀ x, ψ x = ∑ i : Fin N with i.val < up, ψ (x ∘ Equiv.swap i j)

/-- Applying `g` to all the positions at once multiplies `ψ` by `s`. -/
def HasSign {N : ℕ} (g : Space → Space) (s : ℝ) (ψ : (Fin N → Space) → ℝ) : Prop :=
  ∀ x, ψ (g ∘ x) = s * ψ x

noncomputable def nuclei : List (ℝ × Space) :=
  [(7, !₂[-0.759, -0.15, 0]), (6, !₂[-0.458, 2.059, 0]), (3, !₂[3.162, -0.047, 0]),
   (3, !₂[-0.475, -3.721, 0])]

noncomputable def states : Particles 19 :=
  (molecule 19 10 nuclei).restrict fun ψ =>
    PureSpin 10 ψ ∧
    HasSign (fun r => !₂[r 0, r 1, -r 2]) (-1) ψ

noncomputable def quantity : ℝ :=
  states.groundEnergy

def Claim (bound : ℝ) : Prop :=
  bound ≤ quantity
```

## Numerical facts

These assertions were checked in ball arithmetic. The proof assumes them, as the proposition `Facts` about exact real numbers, with their definitions in the namespace `Numerics`. A body of `...` stands for an array in the certificate.

```python
bits = 100
def gr(i0: Nat) -> Real: ...
def k0(i0: Nat) -> Real: ...
def ced(i0: Nat, i1: Nat) -> Real: ...
def sa(i0: Nat) -> Real: ...
def sc(i0: Nat) -> Real: ...
def tb(i0: Nat, i1: Nat, i2: Nat) -> Real: ...
def gk(i0: Nat) -> Nat: ...
def gc(i0: Nat) -> Nat: ...
def gq(i0: Nat, i1: Nat) -> Real: ...
def ed(i0: Nat, i1: Nat) -> Real: ...
def ec(i0: Nat) -> Nat: ...
def ep(i0: Nat) -> Nat: ...
def al(i0: Nat) -> Real: ...
def Rr(i0: Nat, i1: Nat) -> Real: ...
def hx(i0: Nat, i1: Nat) -> Real: ...
def Oo(i0: Nat, i1: Nat, i2: Nat) -> Real: ...
def yl(i0: Nat, i1: Nat, i2: Nat) -> Real: ...
def tl(i0: Nat) -> Real: ...
def pl(i0: Nat, i1: Nat) -> Real: ...
def pk(i0: Nat, i1: Nat) -> Nat: ...
def pq(i0: Nat, i1: Nat, i2: Nat) -> Real: ...
def iu(i0: Nat, i1: Nat) -> Nat: ...
def ir(i0: Nat, i1: Nat) -> Nat: ...
def phd(i0: Nat, i1: Nat) -> Real: ...
def ud(i0: Nat, i1: Nat, i2: Nat) -> Real: ...
def vd(i0: Nat, i1: Nat, i2: Nat) -> Real: ...
def s2(i0: Nat, i1: Nat) -> Real: ...
def rd(i0: Nat, i1: Nat, i2: Nat) -> Real: ...
def dd(i0: Nat, i1: Nat, i2: Nat) -> Real: ...
def kb(i0: Nat) -> Real: ...
def ke(i0: Nat) -> Real: ...
def eps(i0: Nat) -> Real: ...
def ubd(i0: Nat, i1: Nat) -> Real: ...
def uc(i0: Nat) -> Nat: ...
def vv(i0: Nat) -> Real: ...
def pw(i0: Nat) -> Real: ...
def vb(i0: Nat) -> Nat: ...
def Gk(i0: Nat, i1: Nat) -> Real: ...
def Em(i0: Nat, i1: Nat) -> Real: ...
def bk(i0: Nat, i1: Nat) -> Real: ...
def vi(i0: Nat, i1: Nat) -> Nat: ...
def vF(i0: Nat, i1: Nat, i2: Nat) -> Real: ...
def tv(i0: Nat) -> Real: ...
def zi(i0: Nat, i1: Nat) -> Nat: ...
def zF(i0: Nat, i1: Nat, i2: Nat) -> Real: ...
def tz(i0: Nat) -> Real: ...
def oo(i0: Nat, i1: Nat) -> Real: ...
def par(i0: Nat) -> Real: ...
def ax(i0: Nat, i1: Nat) -> Real: ...
def an(i0: Nat) -> Nat: ...
def hb(i0: Nat, i1: Nat) -> Real: ...
def hq(i0: Nat) -> Nat: ...
def hs(i0: Nat) -> Nat: ...
def hc(i0: Nat, i1: Nat) -> Real: ...
def hp(i0: Nat) -> Nat: ...
def hI(i0: Nat) -> Nat: ...
def hJ(i0: Nat) -> Nat: ...
def hix(i0: Nat, i1: Nat) -> Nat: ...
def oc(i0: Nat, i1: Nat) -> Nat: ...
def cv0(i0: Nat) -> Real: ...
def sizes(i0: Nat) -> Nat: ...
M = sizes(0)
NR = sizes(1)
NV = sizes(2)
NX = sizes(3)
NA = sizes(4)
NG = sizes(5)
NL = sizes(6)
NB = sizes(7)
BS = sizes(8)
NS = sizes(9)
VB = sizes(10)
VS = sizes(11)
NO = sizes(12)
NI = sizes(13)
HN = sizes(14)
HP = sizes(15)
HO = sizes(16)
HD = sizes(17)
NF = NB*BS
NE = NF+NA
NU = M+NR
NZ = M+NU
# A Gaussian is (exponent, x, y, z, coefficient).
def vol(a: Real) -> Real:
    return pi/a*sqrt(pi/a)
def mu(g0: Real, g1: Real, g2: Real, g3: Real, g4: Real, h0: Real, h1: Real, h2: Real, h3: Real, h4: Real, k: Nat) -> Real:
    return g0+h0 if k==0 else (g0*g1+h0*h1)/(g0+h0) if k==1 else (g0*g2+h0*h2)/(g0+h0) if k==2 else (g0*g3+h0*h3)/(g0+h0) if k==3 else g4*h4*exp(-(g0*h0/(g0+h0))*((g1-h1)**2+(g2-h2)**2+(g3-h3)**2))
def cv(b: Real, g0: Real, g1: Real, g2: Real, g3: Real, g4: Real, k: Nat) -> Real:
    return b*g0/(b+g0) if k==0 else g1 if k==1 else g2 if k==2 else g3 if k==3 else g4*vol(b+g0)
def cg(g0: Real, g1: Real, g2: Real, g3: Real, g4: Real, k: Nat) -> Real:
    return 1/g0 if k==0 else g1 if k==1 else g2 if k==2 else g3 if k==3 else g4*vol(g0)
def ov(g0: Real, g1: Real, g2: Real, g3: Real, g4: Real, h0: Real, h1: Real, h2: Real, h3: Real, h4: Real) -> Real:
    return g4*h4*exp(-(g0*h0/(g0+h0))*((g1-h1)**2+(g2-h2)**2+(g3-h3)**2))*vol(g0+h0)
def ki(g0: Real, g1: Real, g2: Real, g3: Real, g4: Real, h0: Real, h1: Real, h2: Real, h3: Real, h4: Real) -> Real:
    return ov(g0,g1,g2,g3,g4,h0,h1,h2,h3,h4)*(2*(g0*h0/(g0+h0))*(3-2*(g0*h0/(g0+h0))*((g1-h1)**2+(g2-h2)**2+(g3-h3)**2)))
def fe(s: Real, r: Real) -> Real:
    return 2/sqrt(pi)*boys(0,r/s)/sqrt(s) if r<0.0000123*s else erf(sqrt(r/s))/sqrt(r)
def co(g0: Real, g1: Real, g2: Real, g3: Real, g4: Real, h0: Real, h1: Real, h2: Real, h3: Real, h4: Real) -> Real:
    return g4*h4*fe(g0+h0,(g1-h1)**2+(g2-h2)**2+(g3-h3)**2)
p4 = 4*pi
@table(8, 3)
def CE(c: Nat, k: Nat) -> Real:
    return (-0.759 if k==0 else -0.15 if k==1 else 0) if c==0 else (-0.458 if k==0 else 2.059 if k==1 else 0) if c==1 else (3.162 if k==0 else -0.047 if k==1 else 0) if c==2 else (-0.475 if k==0 else -3.721 if k==1 else 0) if c==3 else ced(c,k)
def ZN(c: Nat) -> Real:
    return real(7) if c==0 else real(6) if c==1 else real(3) if c<4 else real(0)
def rg(c: Nat, a: Real, b: Real, k: Nat) -> Real:
    return a if k==0 else CE(c,0) if k==1 else CE(c,1) if k==2 else CE(c,2) if k==3 else b
EN = sum(ZN(c)*ZN(d)/sqrt((CE(d,0)-CE(c,0))**2+(CE(d,1)-CE(c,1))**2+(CE(d,2)-CE(c,2))**2) for c in range(4) for d in range(c))
@table(NU, 5)
def Ub(i: Nat, k: Nat) -> Real:
    return rg(uc(i),ubd(i,0),ubd(i,4),k) if uc(i)<8 else ubd(i,k)
@table(NE, 5)
def Et(i: Nat, k: Nat) -> Real:
    return rg(ec(i),ed(i,0),ed(i,4),k) if ec(i)<8 else ed(i,k)
@table(NG)
def ga(p: Nat) -> Real:
    return sa(gk(p))
@table(NG)
def gC(p: Nat) -> Real:
    return sc(gk(p))/vol(4*ga(p))
@table(NE, 5)
def Ff(i: Nat, k: Nat) -> Real:
    return cv(2*ga(ep(i)),Et(i, 0), Et(i, 1), Et(i, 2), Et(i, 3), Et(i, 4),k)
assert NX<=M and NV<=NR
assert all(0<Ub(i,0) and 0<Ub(i,4) for i in range(NU))
assert all(uc(M+j)<8 and vb(j)<VB for j in range(NV))
assert all(0<sa(k) and 0<sc(k) for k in range(19))
assert all(gk(p)<19 and gc(p)<8 and 0<gq(p,0) and 0<=gq(p,1) and 0<=gq(p,2) for p in range(NG))
assert all(0<=tb(p,j,0) for p in range(NG) for j in range(11))
assert all(ep(i)<NG and gq(ep(i),2)<2*Et(i,0) for i in range(NE))
assert all(ec(NF+j)<8 for j in range(NA))
assert all(pk(c,k)<19 and 0<pq(c,k,0) and 0<=pq(c,k,1) and 0<=pq(c,k,2) and pq(c,k,2)<4*sa(pk(c,k)) for c in range(4) for k in range(5))
assert all(0<kb(c) and 0<ke(c) and 0<eps(c) for c in range(4))
# Radial inequalities, by tangents and chords in r^2.
assert gr(0)==0 and 0<NI and 7*gr(1)<=0.000005 and all(0<gr(i+1) for i in range(NI))
def lo(a: Real, c: Real, i: Nat, s: Nat) -> Real:
    return (c if a<=0 else min(c,0)*exp(-a*gr(i)**2)) if i==NI else c*exp(-a*gr(i+s)**2) if c<0 else c*exp(-a*((gr(i)**2+gr(i+1)**2)/2))*(1-a*(gr(i+s)**2-(gr(i)**2+gr(i+1)**2)/2))
def lz(z: Real, i: Nat, s: Nat) -> Real:
    return -z/gr(i) if i==NI else (0.000005/gr(1)-z)/gr(1) if i==0 else 0.000005/gr(i+1)**2-z/gr(i+s)
def li(i: Nat, s: Nat) -> Real:
    return 0 if i==NI else (3*gr(i+1)**2-gr(i+s)**2)/(2*gr(i+1)**3)
assert all(0<=0.00000001+li(i,s)+sum(lo(sa(k),-sc(k),i,s) for k in range(19)) for i in range(NI+1) for s in range(2))
assert all(0<=sum(lo(tb(p,j,0)+gq(p,2),tb(p,j,1)*gq(p,0),i,s)+lo(tb(p,j,0),tb(p,j,1)*gq(p,1),i,s) for j in range(11))+lo(gq(p,2),-1,i,s) for i in range(NI+1) for s in range(2) for p in range(NG))
@table(NG, 11, 5)
def Sf(p: Nat, j: Nat, k: Nat) -> Real:
    return cv(4*ga(p),tb(p,j,0),CE(gc(p),0),CE(gc(p),1),CE(gc(p),2),tb(p,j,1),k)
assert all(k0(c)<=(lz(ZN(c),i,s)+lo(2*kb(c),-(ke(c)**2/2),i,s) if c<4 else 0)+sum(lo(Ff(NF+j,0),al(j)*Ff(NF+j,4),i,s) if ec(NF+j)==c else 0 for j in range(NA))+sum(sum(lo(Sf(p,j,0),-(gC(p)/2)*Sf(p,j,4),i,s) for j in range(11)) if gc(p)==c else 0 for p in range(NG))+sum(lo(Ub(M+j,0),-vv(j)*Ub(M+j,4),i,s) if uc(M+j)==c else 0 for j in range(NV)) for i in range(NI+1) for s in range(2) for c in range(8))
# Inequalities on a tensor grid.
def dl(x: Nat, i: Nat, b: Real) -> Real:
    return max(0,max(0 if i==0 else ax(x,i-1)-b,0 if i==an(x) else b-ax(x,i)))
assert all(sum(1/(gq(p,0)+gq(p,1)*exp(gq(p,2)*(dl(0,i,CE(gc(p),0))**2+dl(1,j,CE(gc(p),1))**2))) if gk(p)==k else 0 for p in range(NG))+sum(1/(pq(c,l,0)+pq(c,l,1)*exp(pq(c,l,2)*(dl(0,i,CE(c,0))**2+dl(1,j,CE(c,1))**2))) if pk(c,l)==k else 0 for c in range(4) for l in range(5))<=1 for i in range(an(0)+1) for j in range(an(1)+1) for k in range(19))
def cu(x: Nat, i: Nat, a: Real, b: Real, s: Nat) -> Real:
    return exp(a*((ax(x,i)-ax(x,i-1))**2/4-(ax(x,i-1+s)-b)**2)) if i!=0 and i!=an(x) and a*(ax(x,i)-ax(x,i-1))**2<1 else exp(-a*dl(x,i,b)**2)
def tg(l: Real, u: Real, a: Real, b: Real, y: Real) -> Real:
    return exp(-a*(((l+u)/2-b)**2+(u-l)**2/4))*(1-2*a*((l+u)/2-b)*(y-(l+u)/2))
def cl(x: Nat, i: Nat, a: Real, b: Real, s: Nat) -> Real:
    return tg(ax(x,i-1),ax(x,i),a,b,ax(x,i-1+s)) if i!=0 and i!=an(x) and abs(a*((ax(x,i-1)+ax(x,i))/2-b)*(ax(x,i)-ax(x,i-1)))<1 else 0
def bs(y: Real, b: Nat, n: Nat) -> Nat:
    return b if n==0 else bs(y,b+2**(n-1) if b+2**(n-1)<y else b,n-1)
@table(NR)
def rc(j: Nat) -> Real:
    return pw(j)+(vv(j) if j<NV else 0)
def rw(w: Nat, j: Nat) -> Real:
    return pw(j)/(2*Ub(M+j,0)) if w==0 else max(-rc(j),0) if w==1 else max(rc(j),0)
def sf(w: Nat, x: Nat, j: Nat) -> Real:
    return rw(w,j)*Ub(M+j,4)*131072 if x==0 else 262144
@table(2, 3, 402, NR)
def TU(w: Nat, x: Nat, i: Nat, j: Nat) -> Nat:
    return 0 if an(x)+1<i else 1+bs(0.001+sf(w,x,j)*max(cu(x,i-1,Ub(M+j,0),Ub(M+j,x+1),1),cu(x,min(i,an(x)),Ub(M+j,0),Ub(M+j,x+1),0)),0,28)
@table(3, 402, NR)
def TL(x: Nat, i: Nat, j: Nat) -> Nat:
    return 0 if an(x)+1<i else bs(-0.001+sf(2,x,j)*min(cl(x,i-1,Ub(M+j,0),Ub(M+j,x+1),1),cl(x,min(i,an(x)),Ub(M+j,0),Ub(M+j,x+1),0)),0,28)
assert all(0<=pw(j) for j in range(NR))
assert all(sf(w,x,j)*cu(x,i,Ub(M+j,0),Ub(M+j,x+1),s)<=TU(w,x,i+s,j) for j in range(NR) for w in range(2) for x in range(3) for i in range(an(x)+1) for s in range(2))
assert all(TL(x,i+s,j)<=sf(2,x,j)*cl(x,i,Ub(M+j,0),Ub(M+j,x+1),s) for j in range(NR) for x in range(3) for i in range(an(x)+1) for s in range(2))
@table(402*NR)
def ZU(n: Nat) -> Nat:
    return TU(0,2,n//NR,n%NR)
@table(402*NR)
def ZL(n: Nat) -> Nat:
    return TL(2,n//NR,n%NR)
def RA(i: Nat, k: Nat) -> Nat:
    @table(NR)
    def xy(j: Nat) -> Nat:
        return TU(0,0,i,j)*TU(0,1,k,j)
    return sum(0 if sum(xy(j)*ZU(l*NR+j) for j in range(NR))<=par(2)*9007199254740992 else 1 for l in range(an(2)+2))
assert all(RA(i,k)==0 for i in range(an(0)+2) for k in range(an(1)+2))
def RB(i: Nat, k: Nat) -> Nat:
    @table(NR)
    def xy(j: Nat) -> Nat:
        return TL(0,i,j)*TL(1,k,j)
    return sum(0 if sum(TU(1,0,i,j)*TU(1,1,k,j)*TU(1,2,l,j) for j in range(NV))<=(par(0)-0.05)*9007199254740992+sum(xy(j)*ZL(l*NR+j) for j in range(NR)) else 1 for l in range(an(2)+2))
assert all(RB(i,k)==0 for i in range(an(0)+2) for k in range(an(1)+2))
# Mean field and density fluctuations.
@table(NU, M)
def SU(i: Nat, p: Nat) -> Real:
    return ov(Ub(i, 0), Ub(i, 1), Ub(i, 2), Ub(i, 3), Ub(i, 4),Ub(p, 0), Ub(p, 1), Ub(p, 2), Ub(p, 3), Ub(p, 4))
@table(NE, NE, 5)
def EE(i: Nat, j: Nat, k: Nat) -> Real:
    return mu(Et(i, 0), Et(i, 1), Et(i, 2), Et(i, 3), Et(i, 4),Et(j, 0), Et(j, 1), Et(j, 2), Et(j, 3), Et(j, 4),k)
@table(NE, NE)
def SE(i: Nat, j: Nat) -> Real:
    return (gq(ep(i),0)*ov(Et(i, 0), Et(i, 1), Et(i, 2), Et(i, 3), Et(i, 4),Et(j, 0), Et(j, 1), Et(j, 2), Et(j, 3), Et(j, 4))+gq(ep(i),1)*ov(EE(i,j, 0), EE(i,j, 1), EE(i,j, 2), EE(i,j, 3), EE(i,j, 4),-gq(ep(i),2),CE(gc(ep(i)),0),CE(gc(ep(i)),1),CE(gc(ep(i)),2),1))/gC(ep(i)) if ep(i)==ep(j) else 0
@table(NF, NL)
def SR(i: Nat, l: Nat) -> Real:
    return sum(SE(i,j)*Rr(l,j) for j in range(NF))
assert psd(NL,lambda l,n: (real(1) if l==n else 0)-sum(Rr(l,i)*SR(i,n) for i in range(NF)))
cmf = sum(al(i)*al(j)*SE(NF+i,NF+j) for i in range(NA) for j in range(NA))
assert all(0<tl(l) and sum(pl(l,a) for a in range(9))<=1 and all(0<pl(l,a) for a in range(9)) for l in range(NL))
@table(NL, 9, NX)
def hl(l: Nat, a: Nat, p: Nat) -> Real:
    return sum(Oo(l,a,i)*hx(i,p) for i in range(9))
@table(NL, 9, NX)
def Sy(l: Nat, a: Nat, p: Nat) -> Real:
    return sum(yl(l,a,q)*SU(p,q) for q in range(NX))
@table(9, 9)
def Sh(i: Nat, j: Nat) -> Real:
    return sum(hx(i,p)*sum(hx(j,q)*SU(p,q) for q in range(NX)) for p in range(NX))
@table(NL, 9, 9)
def yy(l: Nat, a: Nat, b: Nat) -> Real:
    return sum(yl(l,a,p)*Sy(l,b,p) for p in range(NX))
@table(NL, 9, 9)
def hh(l: Nat, a: Nat, b: Nat) -> Real:
    return sum(Oo(l,a,i)*sum(Oo(l,b,j)*Sh(i,j) for j in range(9)) for i in range(9))
@table(NL, 9, NX)
def wh(l: Nat, a: Nat, q: Nat) -> Real:
    return (1+tl(l))*sum(yy(l,a,b)*hl(l,b,q) for b in range(9))
@table(NL, 9, NX)
def wy(l: Nat, a: Nat, q: Nat) -> Real:
    return (2+tl(l)+1/tl(l))*(2/pl(l,a)*hh(l,a,a))*yl(l,a,q)-(1+tl(l))*sum(hh(l,a,b)*yl(l,b,q) for b in range(9))
@table(NX, NX)
def KG(p: Nat, q: Nat) -> Real:
    return sum(hl(l,a,p)*wh(l,a,q)+yl(l,a,p)*wy(l,a,q) for l in range(NL) for a in range(9))
@table(NL, 9, NX)
def yh(l: Nat, i: Nat, p: Nat) -> Real:
    return sum(Oo(l,a,i)*yl(l,a,p) for a in range(9))
@table(NF, 9, NX)
def ym(n: Nat, i: Nat, p: Nat) -> Real:
    return sum(Rr(l,n)*yh(l,i,p) for l in range(NL))
@table(NF, 18, NX)
def zl(n: Nat, a: Nat, p: Nat) -> Real:
    return ym(n,a,p) if a<9 else hx(a-9,p)
@table(NF, 18, NX)
def zr(n: Nat, a: Nat, p: Nat) -> Real:
    return 1/2*hx(a,p) if a<9 else -(1/2)*ym(n,a-9,p)
# The four core pairs.
@table(4, 7, 5)
def cb(c: Nat, p: Nat, k: Nat) -> Real:
    return Ub(iu(c,p),k)
@table(4)
def pn(c: Nat) -> Real:
    return sum(phd(c,p)*sum(phd(c,q)*ov(cb(c,p, 0), cb(c,p, 1), cb(c,p, 2), cb(c,p, 3), cb(c,p, 4),cb(c,q, 0), cb(c,q, 1), cb(c,q, 2), cb(c,q, 3), cb(c,q, 4)) for q in range(7)) for p in range(7))
@table(4, 7)
def ph(c: Nat, p: Nat) -> Real:
    return 1/sqrt(pn(c))*phd(c,p)
@table(4, 6)
def pa(c: Nat, k: Nat) -> Real:
    return sa(pk(c,k)) if k<5 else 0
@table(4, 5)
def pb(c: Nat, k: Nat) -> Real:
    return 4*pa(c,k)*pq(c,k,2)/(4*pa(c,k)-pq(c,k,2))/4
assert all(0<pn(c) and all(iu(c,p)<M for p in range(7)) and all(kb(c)<cb(c,p,0) and all(pb(c,k)<cb(c,p,0) for k in range(5)) for p in range(5)) and all(ir(c,r)<M and 2*kb(c)<Ub(ir(c,r),0) for r in range(19)) for c in range(4))
def nv(k: Nat) -> Nat:
    return 5 if k<5 else 7
def vc(c: Nat, k: Nat, q: Nat) -> Real:
    return vd(c,k,q) if k<5 else -ph(c,q)
@table(4, 5, 5)
def cbk(c: Nat, p: Nat, k: Nat) -> Real:
    return mu(cb(c,p, 0), cb(c,p, 1), cb(c,p, 2), cb(c,p, 3), cb(c,p, 4),-kb(c),CE(c,0),CE(c,1),CE(c,2),1/ke(c),k)
@table(4, 5, 5, 5)
def cbb(c: Nat, l: Nat, p: Nat, k: Nat) -> Real:
    return mu(cb(c,p, 0), cb(c,p, 1), cb(c,p, 2), cb(c,p, 3), cb(c,p, 4),-pb(c,l),CE(c,0),CE(c,1),CE(c,2),1,k)
@table(4, 19, 5)
def rh(c: Nat, r: Nat, k: Nat) -> Real:
    return mu(Ub(ir(c,r), 0), Ub(ir(c,r), 1), Ub(ir(c,r), 2), Ub(ir(c,r), 3), Ub(ir(c,r), 4),-(2*kb(c)),CE(c,0),CE(c,1),CE(c,2),1/ke(c)**2,k)
def i6(b: Real, g0: Real, g1: Real, g2: Real, g3: Real, g4: Real, h0: Real, h1: Real, h2: Real, h3: Real, h4: Real) -> Real:
    return ov(g0,g1,g2,g3,g4,cv(b,h0,h1,h2,h3,h4, 0), cv(b,h0,h1,h2,h3,h4, 1), cv(b,h0,h1,h2,h3,h4, 2), cv(b,h0,h1,h2,h3,h4, 3), cv(b,h0,h1,h2,h3,h4, 4))
def q4(b: Real, g0: Real, g1: Real, g2: Real, g3: Real, g4: Real, h0: Real, h1: Real, h2: Real, h3: Real, h4: Real, u0: Real, u1: Real, u2: Real, u3: Real, u4: Real, v0: Real, v1: Real, v2: Real, v3: Real, v4: Real) -> Real:
    return i6(b,mu(g0,g1,g2,g3,g4,h0,h1,h2,h3,h4, 0), mu(g0,g1,g2,g3,g4,h0,h1,h2,h3,h4, 1), mu(g0,g1,g2,g3,g4,h0,h1,h2,h3,h4, 2), mu(g0,g1,g2,g3,g4,h0,h1,h2,h3,h4, 3), mu(g0,g1,g2,g3,g4,h0,h1,h2,h3,h4, 4),mu(u0,u1,u2,u3,u4,v0,v1,v2,v3,v4, 0), mu(u0,u1,u2,u3,u4,v0,v1,v2,v3,v4, 1), mu(u0,u1,u2,u3,u4,v0,v1,v2,v3,v4, 2), mu(u0,u1,u2,u3,u4,v0,v1,v2,v3,v4, 3), mu(u0,u1,u2,u3,u4,v0,v1,v2,v3,v4, 4))
@table(4)
def HS(c: Nat) -> Real:
    return sum(sum(ud(c,k,p)*ud(c,l,q)*sum(vc(c,k,r)*vc(c,l,s)*q4(pa(c,k)+pa(c,l),cbk(c,p, 0), cbk(c,p, 1), cbk(c,p, 2), cbk(c,p, 3), cbk(c,p, 4),cbk(c,q, 0), cbk(c,q, 1), cbk(c,q, 2), cbk(c,q, 3), cbk(c,q, 4),cb(c,r, 0), cb(c,r, 1), cb(c,r, 2), cb(c,r, 3), cb(c,r, 4),cb(c,s, 0), cb(c,s, 1), cb(c,s, 2), cb(c,s, 3), cb(c,s, 4)) for r in range(nv(k)) for s in range(nv(l))) for p in range(5) for q in range(5)) for k in range(6) for l in range(6))
@table(4, 5)
def w0(c: Nat, k: Nat) -> Real:
    return sum(ud(c,k,p)*ud(c,k,q)*sum(vd(c,k,r)*vd(c,k,s)*q4(pa(c,k),cb(c,p, 0), cb(c,p, 1), cb(c,p, 2), cb(c,p, 3), cb(c,p, 4),cb(c,q, 0), cb(c,q, 1), cb(c,q, 2), cb(c,q, 3), cb(c,q, 4),cb(c,r, 0), cb(c,r, 1), cb(c,r, 2), cb(c,r, 3), cb(c,r, 4),cb(c,s, 0), cb(c,s, 1), cb(c,s, 2), cb(c,s, 3), cb(c,s, 4)) for r in range(5) for s in range(5)) for p in range(5) for q in range(5))
@table(4, 5)
def wone(c: Nat, k: Nat) -> Real:
    return sum(ud(c,k,p)*ud(c,k,q)*sum(vd(c,k,r)*vd(c,k,s)*q4(pa(c,k)+pb(c,k),cbb(c,k,p, 0), cbb(c,k,p, 1), cbb(c,k,p, 2), cbb(c,k,p, 3), cbb(c,k,p, 4),cbb(c,k,q, 0), cbb(c,k,q, 1), cbb(c,k,q, 2), cbb(c,k,q, 3), cbb(c,k,q, 4),cbb(c,k,r, 0), cbb(c,k,r, 1), cbb(c,k,r, 2), cbb(c,k,r, 3), cbb(c,k,r, 4),cbb(c,k,s, 0), cbb(c,k,s, 1), cbb(c,k,s, 2), cbb(c,k,s, 3), cbb(c,k,s, 4)) for r in range(5) for s in range(5)) for p in range(5) for q in range(5))
@table(4)
def ww(c: Nat) -> Real:
    return sum(pq(c,k,0)/sc(pk(c,k))*w0(c,k)+pq(c,k,1)*(vol(4*pa(c,k)-pq(c,k,2))/vol(4*pa(c,k)))/sc(pk(c,k))*wone(c,k) for k in range(5))
@table(4, 19, 5, 5)
def e1(c: Nat, r: Nat, p: Nat, k: Nat) -> Real:
    return mu(rh(c,r, 0), rh(c,r, 1), rh(c,r, 2), rh(c,r, 3), rh(c,r, 4),cb(c,p, 0), cb(c,p, 1), cb(c,p, 2), cb(c,p, 3), cb(c,p, 4),k)
@table(4, 19, 6, 5, 5)
def e2(c: Nat, r: Nat, l: Nat, p: Nat, k: Nat) -> Real:
    return cv(pa(c,l),e1(c,r,p, 0), e1(c,r,p, 1), e1(c,r,p, 2), e1(c,r,p, 3), e1(c,r,p, 4),k)
@table(4, 19, 6, 5, 7, 5)
def e3(c: Nat, r: Nat, l: Nat, p: Nat, q: Nat, k: Nat) -> Real:
    return mu(e2(c,r,l,p, 0), e2(c,r,l,p, 1), e2(c,r,l,p, 2), e2(c,r,l,p, 3), e2(c,r,l,p, 4),cb(c,q, 0), cb(c,q, 1), cb(c,q, 2), cb(c,q, 3), cb(c,q, 4),k)
@table(4, 19, 19)
def EG(c: Nat, r: Nat, s: Nat) -> Real:
    return sum(ud(c,l,p)*sum(vc(c,l,q)*sum(ud(c,n,u)*sum(vc(c,n,v)*ov(e3(c,r,l,p,q, 0), e3(c,r,l,p,q, 1), e3(c,r,l,p,q, 2), e3(c,r,l,p,q, 3), e3(c,r,l,p,q, 4),e3(c,s,n,u,v, 0), e3(c,s,n,u,v, 1), e3(c,s,n,u,v, 2), e3(c,s,n,u,v, 3), e3(c,s,n,u,v, 4)) for v in range(nv(n))) for n in range(6) for u in range(5)) for q in range(nv(l))) for l in range(6) for p in range(5))
@table(4, 19)
def ES(c: Nat, r: Nat) -> Real:
    return sum(ud(c,l,p)*sum(vc(c,l,q)*sum(s2(c,v)*ov(e3(c,r,l,p,q, 0), e3(c,r,l,p,q, 1), e3(c,r,l,p,q, 2), e3(c,r,l,p,q, 3), e3(c,r,l,p,q, 4),cb(c,v, 0), cb(c,v, 1), cb(c,v, 2), cb(c,v, 3), cb(c,v, 4)) for v in range(7)) for q in range(nv(l))) for l in range(6) for p in range(5))
@table(4, M)
def pv(c: Nat, q: Nat) -> Real:
    return sum(ph(c,p) if iu(c,p)==q else 0 for p in range(7))
@table(4, M)
def sv(c: Nat, q: Nat) -> Real:
    return sum(s2(c,p) if iu(c,p)==q else 0 for p in range(7))
@table(4, M)
def st(c: Nat, q: Nat) -> Real:
    return sum(ud(c,5,p) if iu(c,p)==q else 0 for p in range(5))+sv(c,q)
@table(4, 5, M)
def kr(c: Nat, j: Nat, q: Nat) -> Real:
    return sum(rd(c,j,r) if ir(c,r)==q else 0 for r in range(19))
@table(4, 5, M)
def dv(c: Nat, j: Nat, q: Nat) -> Real:
    return pv(c,q) if j==0 else dd(c,j-1,q)
@table(4, 5)
def en(c: Nat, j: Nat) -> Real:
    return sqrt(sum(rd(c,j,r)*sum(rd(c,j,s)*EG(c,r,s) for s in range(19)) for r in range(19))+(sum(sv(c,p)*sum(sv(c,q)*SU(p,q) for q in range(M)) for p in range(M))-2*sum(rd(c,j,r)*ES(c,r) for r in range(19)) if j==0 else 0))
@table(4, 5)
def dn(c: Nat, j: Nat) -> Real:
    return sqrt(sum(dv(c,j,p)*sum(dv(c,j,q)*SU(p,q) for q in range(M)) for p in range(M)))
@table(4, 5)
def dp(c: Nat, j: Nat) -> Real:
    return abs(sum(dv(c,j,p)*sum(pv(c,q)*SU(p,q) for q in range(M)) for p in range(M)))
@table(4)
def J0(c: Nat) -> Real:
    return sum(st(c,p)*sum(pv(c,q)*SU(p,q) for q in range(M)) for p in range(M))
@table(4, M)
def s1(c: Nat, q: Nat) -> Real:
    return st(c,q)-J0(c)*pv(c,q)
@table(4)
def ns(c: Nat) -> Real:
    return sqrt(sum(s1(c,p)*sum(s1(c,q)*SU(p,q) for q in range(M)) for p in range(M)))
@table(4)
def PN(c: Nat) -> Real:
    return sum(en(c,j)*dn(c,j) for j in range(5))
@table(4)
def PA(c: Nat) -> Real:
    return 2*J0(c)-ww(c)
@table(4, 5, 5)
def rr(c: Nat, i: Nat, j: Nat) -> Real:
    return sum(rd(c,i,r)*sum(rd(c,j,s)*ov(Ub(ir(c,r), 0), Ub(ir(c,r), 1), Ub(ir(c,r), 2), Ub(ir(c,r), 3), Ub(ir(c,r), 4),rh(c,s, 0), rh(c,s, 1), rh(c,s, 2), rh(c,s, 3), rh(c,s, 4)) for s in range(19)) for r in range(19))
@table(4)
def Pc(c: Nat) -> Real:
    return PA(c)+2*ns(c)+PN(c)*(eps(c)+1/eps(c))+2*sum(en(c,j)*dp(c,j) for j in range(5))+HS(c)
assert all(0<=show(PA(c)) for c in range(4))
def KP(c: Nat, p: Nat, q: Nat) -> Real:
    return (PA(c)+ns(c)+PN(c)*eps(c)/2)*(pv(c,p)*pv(c,q))+s1(c,p)*pv(c,q)+sum(kr(c,j,p)*dv(c,j,q) for j in range(5))-1/2*sum(rr(c,i,j)*(dv(c,i,p)*dv(c,j,q)) for i in range(5) for j in range(5))
@table(M, M)
def KT(p: Nat, q: Nat) -> Real:
    return sum(KP(c,p,q) for c in range(4))+sum(oo(k,p)*oo(k,q) for k in range(NO))-1/2*(KG(p,q) if p<NX and q<NX else 0)
LB = EN-361*0.00000001+19*(sum(k0(c) for c in range(8))-par(0))-cmf/2-sum(Pc(c) for c in range(4))-2*sum(oo(k,p)*sum(oo(k,q)*SU(p,q) for q in range(M)) for k in range(NO) for p in range(M))
assert -112.866631<=show(LB)
# The one-body inequality: residuals in the Coulomb norm.
assert 0<=par(1) and par(1)+par(2)+sum(tv(b) for b in range(VB))+sum(tz(b) for b in range(NB))<=0.49992
assert all(0<tv(b) and all(vi(b,s)<NU for s in range(VS)) for b in range(VB))
assert all(0<tz(b) and all(zi(b,s)<NU for s in range(NS)) for b in range(NB))
@table(NU, 5)
def Uc(i: Nat, k: Nat) -> Real:
    return cg(Ub(i, 0), Ub(i, 1), Ub(i, 2), Ub(i, 3), Ub(i, 4),k)
@table(NU, NU)
def Dm(i: Nat, j: Nat) -> Real:
    return co(Uc(i, 0), Uc(i, 1), Uc(i, 2), Uc(i, 3), Uc(i, 4),Uc(j, 0), Uc(j, 1), Uc(j, 2), Uc(j, 3), Uc(j, 4))/p4
@table(M, M)
def Km(p: Nat, q: Nat) -> Real:
    return ki(Ub(p, 0), Ub(p, 1), Ub(p, 2), Ub(p, 3), Ub(p, 4),Ub(q, 0), Ub(q, 1), Ub(q, 2), Ub(q, 3), Ub(q, 4))
@table(NV, M, 5)
def Vp(j: Nat, p: Nat, k: Nat) -> Real:
    return mu(Ub(M+j, 0), Ub(M+j, 1), Ub(M+j, 2), Ub(M+j, 3), Ub(M+j, 4),Ub(p, 0), Ub(p, 1), Ub(p, 2), Ub(p, 3), Ub(p, 4),k)
@table(M, NV, 5)
def Vc(p: Nat, j: Nat, k: Nat) -> Real:
    return cg(Vp(j,p, 0), Vp(j,p, 1), Vp(j,p, 2), Vp(j,p, 3), Vp(j,p, 4),k)
@table(M, M)
def Vm(p: Nat, q: Nat) -> Real:
    return sum(vv(j)*ov(Vp(j,p, 0), Vp(j,p, 1), Vp(j,p, 2), Vp(j,p, 3), Vp(j,p, 4),Ub(q, 0), Ub(q, 1), Ub(q, 2), Ub(q, 3), Ub(q, 4)) for j in range(NV)) if q<=p else 0
@table(VB, M, M)
def VG(b: Nat, p: Nat, q: Nat) -> Real:
    return sum(vv(i)*sum(vv(j)*co(Vc(p,i, 0), Vc(p,i, 1), Vc(p,i, 2), Vc(p,i, 3), Vc(p,i, 4),Vc(q,j, 0), Vc(q,j, 1), Vc(q,j, 2), Vc(q,j, 3), Vc(q,j, 4)) if vb(j)==b else 0 for j in range(NV)) if vb(i)==b else 0 for i in range(NV))/p4 if q<=p else 0
@table(VB, M, VS)
def VX(b: Nat, q: Nat, s: Nat) -> Real:
    return sum(vF(b,t,q)*Dm(vi(b,s),vi(b,t)) for t in range(VS))-2*(sum(vv(j)*co(Uc(vi(b,s), 0), Uc(vi(b,s), 1), Uc(vi(b,s), 2), Uc(vi(b,s), 3), Uc(vi(b,s), 4),Vc(q,j, 0), Vc(q,j, 1), Vc(q,j, 2), Vc(q,j, 3), Vc(q,j, 4)) if vb(j)==b else 0 for j in range(NV))/p4)
@table(M, M)
def VR(p: Nat, q: Nat) -> Real:
    return sum(1/tv(b)*(VG(b,max(p,q),min(p,q))+sum(vF(b,s,p)*VX(b,q,s) for s in range(VS))) for b in range(VB))
@table(NU, M)
def FV(i: Nat, p: Nat) -> Real:
    return sum(vF(b,s,p) if vi(b,s)==i else 0 for b in range(VB) for s in range(VS))
@table(NF, NX, 5)
def Zp(n: Nat, p: Nat, k: Nat) -> Real:
    return mu(Ff(n, 0), Ff(n, 1), Ff(n, 2), Ff(n, 3), Ff(n, 4),Ub(p, 0), Ub(p, 1), Ub(p, 2), Ub(p, 3), Ub(p, 4),k)
@table(NF, NX, 5)
def Zc(n: Nat, p: Nat, k: Nat) -> Real:
    return cg(Zp(n,p, 0), Zp(n,p, 1), Zp(n,p, 2), Zp(n,p, 3), Zp(n,p, 4),k)
@table(NB, BS, BS, NX, NX)
def EZ(b: Nat, n: Nat, o: Nat, p: Nat, q: Nat) -> Real:
    return co(Zc(b*BS+n,p, 0), Zc(b*BS+n,p, 1), Zc(b*BS+n,p, 2), Zc(b*BS+n,p, 3), Zc(b*BS+n,p, 4),Zc(b*BS+o,q, 0), Zc(b*BS+o,q, 1), Zc(b*BS+o,q, 2), Zc(b*BS+o,q, 3), Zc(b*BS+o,q, 4)) if o<=n else 0
@table(NB, BS, BS, 18, NX)
def H1(b: Nat, n: Nat, o: Nat, e: Nat, p: Nat) -> Real:
    return sum(zl(b*BS+o,e,q)*EZ(b,n,o,p,q) for q in range(NX)) if o<=n else 0
@table(NB, BS, BS, 18, 18)
def H2(b: Nat, n: Nat, o: Nat, a: Nat, e: Nat) -> Real:
    return sum(zl(b*BS+n,a,p)*H1(b,n,o,e,p) for p in range(NX))/p4
@table(NB, NX, BS, 18)
def H3(b: Nat, q: Nat, n: Nat, a: Nat) -> Real:
    return sum(zr(b*BS+o,e,q)*(H2(b,n,o,a,e) if o<=n else H2(b,o,n,e,a)) for o in range(BS) for e in range(18))
@table(NB, NS, BS, NX)
def C1(b: Nat, s: Nat, n: Nat, p: Nat) -> Real:
    return co(Uc(zi(b,s), 0), Uc(zi(b,s), 1), Uc(zi(b,s), 2), Uc(zi(b,s), 3), Uc(zi(b,s), 4),Zc(b*BS+n,p, 0), Zc(b*BS+n,p, 1), Zc(b*BS+n,p, 2), Zc(b*BS+n,p, 3), Zc(b*BS+n,p, 4))/p4
@table(NB, NS, BS, 18)
def C2(b: Nat, s: Nat, n: Nat, a: Nat) -> Real:
    return sum(zl(b*BS+n,a,p)*C1(b,s,n,p) for p in range(NX))
@table(NB, NX, NS)
def ZX(b: Nat, q: Nat, s: Nat) -> Real:
    return sum(zF(b,t,q)*Dm(zi(b,s),zi(b,t)) for t in range(NS))-2*sum(zr(b*BS+n,a,q)*C2(b,s,n,a) for n in range(BS) for a in range(18))
@table(NX, NX)
def ZR(p: Nat, q: Nat) -> Real:
    return sum(1/tz(b)*(sum(zr(b*BS+n,a,p)*H3(b,q,n,a) for n in range(BS) for a in range(18))+sum(zF(b,s,p)*ZX(b,q,s) for s in range(NS))) for b in range(NB))
@table(NU, NX)
def FZ(i: Nat, p: Nat) -> Real:
    return sum(zF(b,s,p) if zi(b,s)==i else 0 for b in range(NB) for s in range(NS))
@table(M, NF, NX)
def O1(q: Nat, n: Nat, p: Nat) -> Real:
    return ov(Ub(q, 0), Ub(q, 1), Ub(q, 2), Ub(q, 3), Ub(q, 4),Zp(n,p, 0), Zp(n,p, 1), Zp(n,p, 2), Zp(n,p, 3), Zp(n,p, 4))
@table(M, NF, 18)
def O2(q: Nat, n: Nat, a: Nat) -> Real:
    return sum(zl(n,a,p)*O1(q,n,p) for p in range(NX))
@table(NX, M)
def Zt(p: Nat, q: Nat) -> Real:
    return sum(zr(n,a,p)*O2(q,n,a) for n in range(NF) for a in range(18))
@table(NU, M)
def GX(j: Nat, p: Nat) -> Real:
    return sum(Gk(q,j)*Km(p,q) for q in range(M))-2*SU(j,p)
@table(NU, NU)
def D0(i: Nat, j: Nat) -> Real:
    return Dm(i,j)+sum(Gk(p,i)*GX(j,p) for p in range(M))
@table(NU, NU)
def Dt(i: Nat, j: Nat) -> Real:
    return 1/2*(D0(i,j)+D0(j,i))+(0.000000001*Dm(i,i) if i==j else 0)
assert psd(M,lambda i,j: Km(i,j)-(0.000000000000000000000000000001 if i==j else 0))
assert psd(NU,lambda i,j: Dt(i,j)-(0.000000000000000000000000000001 if i==j else 0))
@table(80, M)
def Sb(l: Nat, p: Nat) -> Real:
    return sum(bk(l,q)*SU(p,q) for q in range(M))
assert psd(80,lambda k,l: (real(1) if k==l else 0)-sum(bk(k,p)*Sb(l,p) for p in range(M)))
@table(NU, M)
def Ee(j: Nat, p: Nat) -> Real:
    return sum(Em(p,q)*Dt(j,q) for q in range(M))
@table(NU, NU)
def Wm(j: Nat, i: Nat) -> Real:
    return Dt(j,i)+sum(SU(i,p)*Ee(j,p) for p in range(M))
@table(NU, M)
def Ke(j: Nat, p: Nat) -> Real:
    return sum(Km(p,q)*Ee(j,q) for q in range(M))
def Cz(j: Nat, p: Nat) -> Real:
    return real(1) if j==p else 0
@table(NZ, NU)
def Mz(j: Nat, i: Nat) -> Real:
    return 0 if j<M else Wm(j-M,i)
@table(NZ, M)
def Kz(j: Nat, p: Nat) -> Real:
    return 0 if j<M else Ke(j-M,p)
@table(NZ, M)
def Uz(j: Nat, p: Nat) -> Real:
    return (SU(p,j) if j<M else 0)+Mz(j,p)
@table(M, M)
def Ku(p: Nat, q: Nat) -> Real:
    return KT(p,q)-(ZR(p,q) if p<NX and q<NX else 0)
@table(NZ, M)
def KU(j: Nat, p: Nat) -> Real:
    return sum(Ku(p,q)*Uz(j,q) for q in range(M))
@table(NZ, 80)
def Bz(j: Nat, k: Nat) -> Real:
    return sum(bk(k,q)*Mz(j,q) for q in range(M))
@table(NZ, NU)
def Rm(j: Nat, i: Nat) -> Real:
    return 2*(FV(i,j) if j<M else 0)+2*sum(FZ(i,p)*Uz(j,p) for p in range(NX))+(KU(j,i)+2*par(0)*Cz(j,i)+0.05*sum(bk(k,i)*Bz(j,k) for k in range(80)) if i<M else -(pw(i-M)/(Ub(i,4)*vol(Ub(i,0))))*Mz(j,i))
def Am(p: Nat, q: Nat) -> Real:
    return 0.49992*Km(p,q)+Vm(max(p,q),min(p,q))+par(0)*SU(p,q)-VR(p,q)
@table(NZ, M)
def Rc(j: Nat, p: Nat) -> Real:
    return (Am(p,j) if j<M else 0)+2*0.49992*Kz(j,p)+sum(SU(q,p)*KU(j,q) for q in range(M))+2*sum(Zt(q,p)*Uz(j,q) for q in range(NX))
@table(NU, NZ)
def Rd(i: Nat, j: Nat) -> Real:
    return sum(Wm(i,k)*Rm(j,k) for k in range(NU))+par(1)*(0 if j<M else Dt(i,j-M)+sum(Ee(i,p)*Ke(j-M,p) for p in range(M)))
assert psd(NZ,lambda i,j: Rc(j,i) if i<M else Rd(i-M,j))
# The trial function.
def hg(i: Nat) -> Real:
    return real(1) if hp(i)==0 else -1
assert all(0<hb(p,0) and hs(p)<HN and hs(hs(p))==p and hb(hs(p),0)==hb(p,0) and hb(hs(p),1)==hb(p,1) and hb(hs(p),2)==hb(p,2) and hb(hs(p),3)==-hb(p,3) and hb(hs(p),4)==hb(p,4) and all(hc(i,hs(p))==hg(i)*hc(i,p) for i in range(HO)) for p in range(HN))
assert all(hI(hix(p,q))==max(p,q) and hJ(hix(p,q))==min(p,q) for p in range(HN) for q in range(HN))
assert all(oc(d,a)<HO and all(oc(d,a)!=oc(e,b) or a==b for e in range(HD) for b in range(10)) for d in range(HD) for a in range(10))
assert all(hp(oc(d,9))!=0 for d in range(HD))
@table(HN, HN)
def hS(p: Nat, q: Nat) -> Real:
    return ov(hb(p, 0), hb(p, 1), hb(p, 2), hb(p, 3), hb(p, 4),hb(q, 0), hb(q, 1), hb(q, 2), hb(q, 3), hb(q, 4))
@table(HO, HN)
def hD(i: Nat, p: Nat) -> Real:
    return sum(hc(i,q)*hS(p,q) for q in range(HN))
# Gram-Schmidt
@table(HO, HN)
def hG(i: Nat, p: Nat) -> Real:
    return hc(i,p)-sum(sum(hG(j,q)*hD(i,q) for q in range(HN))/sum(hG(j,q)*hD(j,q) for q in range(HN))*hG(j,p) for j in range(i))
@table(HO)
def hn(i: Nat) -> Real:
    return sum(hG(i,p)*sum(hG(i,q)*hS(p,q) for q in range(HN)) for p in range(HN))
assert all(0<hn(i) for i in range(HO))
@table(HO, HN)
def hO(i: Nat, p: Nat) -> Real:
    return 1/sqrt(hn(i))*hG(i,p)
@table(HN, HN, 5)
def hP(p: Nat, q: Nat, k: Nat) -> Real:
    return mu(hb(p, 0), hb(p, 1), hb(p, 2), hb(p, 3), hb(p, 4),hb(q, 0), hb(q, 1), hb(q, 2), hb(q, 3), hb(q, 4),k)
@table(HP, 5)
def hC(n: Nat, k: Nat) -> Real:
    return cg(hP(hI(n),hJ(n), 0), hP(hI(n),hJ(n), 1), hP(hI(n),hJ(n), 2), hP(hI(n),hJ(n), 3), hP(hI(n),hJ(n), 4),k)
@table(HN, HN)
def hH(p: Nat, q: Nat) -> Real:
    return 1/2*ki(hb(p, 0), hb(p, 1), hb(p, 2), hb(p, 3), hb(p, 4),hb(q, 0), hb(q, 1), hb(q, 2), hb(q, 3), hb(q, 4))-sum(ZN(c)*(hP(p,q,4)*vol(hP(p,q,0))*fe(1/hP(p,q,0),(hP(p,q,1)-CE(c,0))**2+(hP(p,q,2)-CE(c,1))**2+(hP(p,q,3)-CE(c,2))**2)) for c in range(4))
@table(HO, HO)
def hone(i: Nat, j: Nat) -> Real:
    return sum(hO(i,p)*sum(hO(j,q)*hH(p,q) for q in range(HN)) for p in range(HN))
@table(HP, HP)
def hE(n: Nat, o: Nat) -> Real:
    return co(hC(n, 0), hC(n, 1), hC(n, 2), hC(n, 3), hC(n, 4),hC(o, 0), hC(o, 1), hC(o, 2), hC(o, 3), hC(o, 4)) if o<=n else 0
@table(HP, HP)
def hF(n: Nat, o: Nat) -> Real:
    return hE(max(n,o),min(n,o))
@table(HP, HN, HO)
def hA(n: Nat, p: Nat, j: Nat) -> Real:
    return sum(hO(j,q)*hF(n,hix(p,q)) for q in range(HN))
def hB(i: Nat, j: Nat, n: Nat) -> Real:
    return sum(hO(i,p)*hA(n,p,j) for p in range(HN))
def hu(i: Nat, j: Nat) -> Nat:
    return 1 if i==j or (i<10 and i<j) or hq(i)==hq(j) else 0
@table(HP, HO, HO)
def hT(n: Nat, i: Nat, j: Nat) -> Real:
    return hB(i,j,n) if hu(i,j)==1 else 0
def hV(i: Nat, j: Nat, n: Nat) -> Real:
    return hT(n,i,j) if hu(i,j)==1 else hT(n,j,i) if hu(j,i)==1 else hB(i,j,n)
def er(i: Nat, j: Nat, k: Nat, l: Nat) -> Real:
    return sum(hO(i,p)*sum(hO(j,q)*hV(k,l,hix(p,q)) for q in range(HN)) for p in range(HN))
def ob(d: Nat, a: Nat) -> Nat:
    return oc(d,a%10)
def df(d: Nat, e: Nat, a: Nat, b: Nat) -> Nat:
    return sum(0 if i==a or i==b or ob(d,i)==ob(e,i) else 1 for i in range(19))
UN = sum(cv0(d)*cv0(e)*(sum(hone(ob(d,a),ob(e,a)) if df(d,e,a,a)==0 else 0 for a in range(19))+1/2*sum(er(ob(d,a),ob(e,a),ob(d,b),ob(e,b))-(er(ob(d,a),ob(e,b),ob(d,b),ob(e,a)) if a//10==b//10 else 0) if a!=b and df(d,e,a,b)==0 else 0 for a in range(19) for b in range(19))) for d in range(HD) for e in range(HD))
UD = sum(cv0(d)*cv0(e)*(real(1) if df(d,e,19,19)==0 else 0) for d in range(HD) for e in range(HD))
assert 0<UD and show(EN+UN/UD)<-107.407799
```

The certificate's arrays, by value or by size: gr: 40798; k0: 8; ced: 8 × 3; sa: 19; sc: 19; tb: 15 × 11 × 2; gk = [0, 1, 2, 3, 4, 5, 6, 7, 7, 13, 14, 15, 16, 17, 18]; gc = [4, 4, 4, 4, 4, 7, 4, 0, 1, 4, 4, 4, 4, 4, 4]; gq: 15 × 3; ed: 316 × 5; ec: 316; ep: 316; al: 116; Rr: 300 × 200; hx: 9 × 270; Oo: 300 × 9 × 9; yl: 300 × 9 × 270; tl: 300; pl: 300 × 9; pk = [[8, 9, 10, 11, 12], [8, 9, 10, 11, 12], [6, 7, 8, 9, 10], [6, 7, 8, 9, 10]]; pq: 4 × 5 × 3; iu: 4 × 7; ir: 4 × 19; phd: 4 × 7; ud: 4 × 6 × 5; vd: 4 × 5 × 5; s2: 4 × 7; rd: 4 × 5 × 19; dd: 4 × 4 × 484; kb = [5.75, 4.1, 0.675, 0.675]; ke = [9.444758408533648, 8.024050170690321, 3.4355251396208994, 3.3943849598953917]; eps = [13.980654395346626, 12.364903916275287, 7.573111151949985, 7.25385172015197]; ubd: 1225 × 5; uc: 1225; vv: 101; pw: 741; vb: 101; Gk: 484 × 1225; Em: 484 × 484; bk: 80 × 484; vi: 11 × 260; vF: 11 × 260 × 484; tv: 11; zi: 25 × 200; zF: 25 × 200 × 270; tz: 25; oo: 14 × 484; par = [0.138144565474836, 0.08929196376547938, 0.2755280362345206]; ax: 3 × 400; an = [327, 393, 184]; hb: 120 × 5; hq = [0, 1, 2, 3, 4, 5, 6, 7, 8, 9, 8, 3, 2, 1, 0, 6, 0, 1, 1, 0, 1, 0, 3, 2, 2, 3, 2, 3, 5, 7, 4, 6, 4, 3]; hs: 120; hc: 34 × 120; hp = [0, 0, 0, 0, 0, 0, 0, 0, 1, 1, 1, 0, 0, 0, 0, 0, 0, 0, 1, 1, 0, 0, 0, 0, 1, 1, 0, 0, 0, 0, 0, 0, 0, 0]; hI: 7260; hJ: 7260; hix: 120 × 120; oc: 25 × 10; cv0: 25; sizes = [484, 741, 101, 270, 116, 15, 300, 25, 8, 200, 11, 260, 14, 40797, 120, 7260, 34, 25].

The calls to `show` printed:

```text
[1.706735624781853843049002 +/- 2.13e-25]
[1.237932260990583094216480 +/- 3.47e-25]
[0.7328482352002348924125842 +/- 1.55e-26]
[0.7465876641233598257576070 +/- 3.41e-26]
[-112.8666303543489737471051 +/- 3.48e-23]
[-107.4078007670550090937710 +/- 4.41e-7]
```

## Proof

Comments that start with `-->` or `/->` are Lean's own output: what is new in the first goal and its hypotheses before the next tactic, apart from very long entries. In them, … is a subterm that hasn't changed since that goal or hypothesis was last shown.

```lean
open MeasureTheory Real Finset
open scoped SchwartzMap BoundedContinuousFunction LineDeriv FourierTransform Topology
set_option maxHeartbeats 1000000
noncomputable section
section
class Wt (X : Type) [MeasurableSpace X] where
  μ : Measure X
  pr : IsProbabilityMeasure μ
attribute [instance] Wt.pr
variable {X : Type} [NormedAddCommGroup X] [MeasurableSpace X] [BorelSpace X] [SecondCountableTopology X] [Wt X] {n : ℕ}
local notation "BN" => (Fin n → X) →ᵇ ℝ
local notation "B1" => X →ᵇ ℝ
open Function
abbrev μN (X : Type) [MeasurableSpace X] [Wt X] (n : ℕ) : Measure (Fin n → X) := Measure.pi fun _ => Wt.μ
def II : BN →ₗ[ℝ] ℝ where
  toFun F := ∫ x, F x ∂μN X n
  map_add' F G := integral_add (F.integrable _) (G.integrable _)
  map_smul' c F := integral_const_mul _ _
lemma II_def (F : BN) : II F = ∫ x, F x ∂μN X n := rfl
lemma bms (c : ℝ) (F G : BN) : F*(c•G) = c•(F*G) := by ext; simp; /-> x✝ : Fin n → X  ⊢ F x✝ * (c * G x✝) = c * (F x✝ * G x✝) -/ ring
lemma bsm (c : ℝ) (F G : BN) : (c•F)*G = c•(F*G) := by ext; simp; /-> x✝ : Fin n → X  ⊢ c * F x✝ * G x✝ = c * (F x✝ * G x✝) -/ ring
lemma II_mono {F G : BN} (h : ∀ x, F x ≤ G x) : II F ≤ II G := integral_mono (F.integrable _) (G.integrable _) h
lemma II_sq (F : BN) : 0 ≤ II (F*F) := integral_nonneg fun x => mul_self_nonneg (F x)
def lf (j : Fin n) (h : B1) : BN := h.compContinuous ⟨fun x => x j, by fun_prop⟩
@[simp] lemma lf_ap (j : Fin n) (h : B1) (x) : lf j h x = h (x j) := rfl
lemma bint {Y} [TopologicalSpace Y] [MeasurableSpace Y] [OpensMeasurableSpace Y] {ν : Measure Y} [IsFiniteMeasure ν] (F : BN) {g : Y → Fin n → X} (h : Continuous g) : Integrable (fun y => F (g y)) ν := (F.compContinuous ⟨g,h⟩).integrable ν
def EE (j : Fin n) : BN →ₗ[ℝ] BN where
  toFun F := .ofNormedAddCommGroup (fun x => ∫ z, F (update x j z) ∂Wt.μ)
    (continuous_of_dominated (bound := fun _ => ‖F‖) (fun x => (bint F (by fun_prop)).1) (fun x => .of_forall fun _ => F.norm_coe_le_norm _) (integrable_const _) (.of_forall fun _ => by fun_prop)) ‖F‖
    (fun x => (norm_integral_le_of_norm_le_const (.of_forall fun _ => F.norm_coe_le_norm _)).trans (by simp))
  map_add' F G := by ext x; /-> x : Fin n → X  ⊢ (BoundedContinuousFunction.ofNormedAddCommGroup (fun x => ∫ (z : X), (F + G) (update x j z) ∂Wt.μ) ⋯ ‖F + G‖ ⋯) x = (BoundedContinuousFunction.ofNormedAddCommGroup (fun x => ∫ (z : X), F (update x j z) ∂Wt.μ) ⋯ ‖F‖ ⋯ + BoundedContinuousFunction.ofNormedAddCommGroup (fun x => ∫ (z : X), G (update x j z) ∂Wt.μ) ⋯ ‖G‖ ⋯) x -/ exact integral_add (bint F (by fun_prop)) (bint G (by fun_prop))
  map_smul' c F := by ext x; /-> x : Fin n → X  ⊢ (BoundedContinuousFunction.ofNormedAddCommGroup (fun x => ∫ (z : X), (c • F) (update x j z) ∂Wt.μ) ⋯ ‖c • F‖ ⋯) x = ((RingHom.id ℝ) c • BoundedContinuousFunction.ofNormedAddCommGroup (fun x => ∫ (z : X), F (update x j z) ∂Wt.μ) ⋯ ‖F‖ ⋯) x -/ exact integral_const_mul _ _
lemma EE_ap (j : Fin n) (F : BN) (x) : EE j F x = ∫ z, F (update x j z) ∂Wt.μ := rfl
lemma II_EE (j : Fin n) (F : BN) : II (EE j F) = II F := by
  have h : μN X n = ((μN X n).prod Wt.μ).map (fun p => update p.1 j p.2) := by
    refine Measure.pi_eq fun s hs => ?_
    --> s : Fin n → Set X;  hs : ∀ (i : Fin n), MeasurableSet (s i)
    --> ⊢ (Measure.map (fun p => update p.1 j p.2) ((μN X n).prod Wt.μ)) (Set.univ.pi s) = ∏ i, Wt.μ (s i)
    have : (fun p : (Fin n → X) × X => update p.1 j p.2) ⁻¹' Set.univ.pi s = Set.univ.pi (update s j Set.univ) ×ˢ s j := by
      ext p; simp only [Set.mem_preimage, Set.mem_univ_pi, Set.mem_prod, update_apply]
      --> p : (Fin n → X) × X
      --> ⊢ (∀ (i : Fin n), (if i = j then p.2 else p.1 i) ∈ s i) ↔ (∀ (i : Fin n), p.1 i ∈ if i = j then Set.univ else s i) ∧ p.2 ∈ s j
      constructor
      --> ⊢ (∀ (i : Fin n), (if i = j then p.2 else p.1 i) ∈ s i) → (∀ (i : Fin n), p.1 i ∈ if i = j then Set.univ else s i) ∧ p.2 ∈ s j
      · intro h; /-> h : ∀ (i : Fin n), (if i = j then p.2 else p.1 i) ∈ s i -/ exact ⟨fun i => by have := h i; grind, by simpa using h j⟩
      --> ⊢ … → ∀ (i : Fin n), (if i = j then p.2 else p.1 i) ∈ s i
      · rintro ⟨h,h'⟩ i; have := h i; /-> h : ∀ (i : Fin n), p.1 i ∈ if i = j then Set.univ else s i;  h' : p.2 ∈ s j;  i : Fin n;  this : p.1 i ∈ if i = j then Set.univ else s i -/ grind
    rw [Measure.map_apply measurable_update' (.univ_pi hs), this, Measure.prod_prod, Measure.pi_pi, ← prod_erase_mul _ _ (mem_univ j), ← prod_erase_mul _ _ (mem_univ j)]
    --> ⊢ (∏ x ∈ univ.erase j, Wt.μ (update s j Set.univ x)) * Wt.μ (update s j Set.univ j) * Wt.μ (s j) = (∏ x ∈ univ.erase j, Wt.μ (s x)) * Wt.μ (s j)
    simp only [update_self, measure_univ, mul_one]; congr 1
    --> ⊢ ∏ x ∈ univ.erase j, Wt.μ (update s j Set.univ x) = ∏ x ∈ univ.erase j, Wt.μ (s x)
    exact prod_congr rfl fun i hi => by rw [update_of_ne (ne_of_mem_erase hi)]
  rw [II_def F, h, integral_map measurable_update'.aemeasurable F.continuous.aestronglyMeasurable, integral_prod _ (bint F (by fun_prop))]; /-> ⊢ II ((EE j) F) = ∫ (x : Fin n → X), ∫ (y : X), F (update (x, y).1 j (x, y).2) ∂Wt.μ ∂μN X n -/ rfl
lemma EE_up (j : Fin n) (F : BN) (x z) : EE j F (update x j z) = EE j F x := by simp [EE_ap]
lemma EE_out (j : Fin n) (F G : BN) (h : ∀ x z, G (update x j z) = G x) : EE j (G*F) = G * EE j F := by
  ext x; /-> x : Fin n → X  ⊢ ((EE j) (G * F)) x = (G * (EE j) F) x -/ simp [EE_ap, h, integral_const_mul]
lemma EE_comm (j k : Fin n) (F : BN) : EE j (EE k F) = EE k (EE j F) := by
  by_cases h : j = k
  --> h : j = k
  · rw [h]
  --> h : ¬j = k
  ext x; simp only [EE_ap]; rw [integral_integral_swap (bint F (g := fun p : X × X => update (update x j p.1) k p.2) (by fun_prop))]
  --> x : Fin n → X
  --> ⊢ ∫ (y : X), ∫ (x_1 : X), F (update (update x j x_1) k y) ∂Wt.μ ∂Wt.μ = ∫ (z : X), ∫ (z_1 : X), F (update (update x k z) j z_1) ∂Wt.μ ∂Wt.μ
  simp only [update_comm h]
lemma II_out (j : Fin n) (F G : BN) : II (EE j G * F) = II (EE j G * EE j F) := by
  rw [← II_EE j, EE_out _ _ _ (EE_up j G)]
def dt (h y : B1) : ℝ := ∫ z, h z * y z ∂Wt.μ
lemma dt_comm (h y : B1) : dt h y = dt y h := by simp [dt, mul_comm]
lemma dt_nn (h : B1) : 0 ≤ dt h h := integral_nonneg fun _ => mul_self_nonneg _
def AA (j : Fin n) (y : B1) : BN →ₗ[ℝ] BN := (EE j).comp (LinearMap.mulLeft ℝ (lf j y))
lemma AA_def (j : Fin n) (y : B1) (F : BN) : AA j y F = EE j (lf j y * F) := rfl
lemma AA_ap (j : Fin n) (y : B1) (F : BN) (x) : AA j y F x = ∫ z, y z * F (update x j z) ∂Wt.μ := by simp [AA_def, EE_ap]
lemma AA_up (j : Fin n) (y : B1) (F : BN) (x z) : AA j y F (update x j z) = AA j y F x := EE_up ..
lemma AA_lf {j k : Fin n} (h : k ≠ j) (y u : B1) (F : BN) : AA j y (lf k u * F) = lf k u * AA j y F := by
  rw [AA_def, mul_left_comm, EE_out _ _ _ (by simp [h]), AA_def]
lemma AA_comm {j k : Fin n} (h : k ≠ j) (y u : B1) (F : BN) : AA j y (AA k u F) = AA k u (AA j y F) := by
  rw [AA_def, ← AA_lf h.symm, AA_def, EE_comm, mul_left_comm, ← AA_def, AA_lf h]; /-> ⊢ (EE k) (lf k u * (AA j y) F) = (AA k u) ((AA j y) F) -/ rfl
def KK (j : Fin n) (h y : B1) : BN →ₗ[ℝ] BN := (LinearMap.mulLeft ℝ (lf j h)).comp (AA j y)
lemma KK_def (j : Fin n) (h y : B1) (F : BN) : KK j h y F = lf j h * AA j y F := rfl
lemma II_KK (j : Fin n) (h y : B1) (F G : BN) : II (G * KK j h y F) = II (AA j h G * AA j y F) := by
  rw [mul_comm (AA j h G), AA_def, AA_def, ← II_out, KK_def, AA_def]; congr 1; /-> ⊢ G * (lf j h * (EE j) (lf j y * F)) = (EE j) (lf j y * F) * (lf j h * G) -/ ring
lemma KK_adj (j : Fin n) (h y : B1) (F G : BN) : II (G * KK j h y F) = II (KK j y h G * F) := by
  rw [mul_comm _ F, II_KK, II_KK, mul_comm]
lemma KK_KK (j : Fin n) (h y h' y' : B1) (F : BN) : KK j h y (KK j h' y' F) = dt y h' • KK j h y' F := by
  ext x; simp [KK_def, AA_ap j y (_*_), AA_up, ← mul_assoc, integral_mul_const, dt, -mul_eq_mul_right_iff]; /-> x : Fin n → X  ⊢ (h (x j) * ∫ (a : X), y a * h' a ∂Wt.μ) * ((AA j y') F) x = (∫ (z : X), y z * h' z ∂Wt.μ) * h (x j) * ((AA j y') F) x -/ ring
lemma KK2 {j k : Fin n} (e : k ≠ j) (h y h' y' : B1) (F : BN) : KK j h y (KK k h' y' F) = lf j h * lf k h' * AA j y (AA k y' F) := by
  simp only [KK_def, AA_lf e, mul_assoc]
lemma KK_comm {j k : Fin n} (e : k ≠ j) (h y h' y' : B1) (F : BN) : KK j h y (KK k h' y' F) = KK k h' y' (KK j h y F) := by
  rw [KK2 e, KK2 e.symm, AA_comm e]; /-> ⊢ lf j h * lf k h' * (AA k y') ((AA j y) F) = lf k h' * lf j h * (AA k y') ((AA j y) F) -/ ring
def Anti (S : Finset (Fin n)) (F : BN) := ∀ j ∈ S, ∀ k ∈ S, j ≠ k → ∀ x, F (x ∘ Equiv.swap j k) = - F x
lemma AA_sw {F : BN} {σ : Equiv.Perm (Fin n)} (h : ∀ x, F (x ∘ σ) = - F x) (j y x) : AA j y F (x ∘ σ) = - AA (σ j) y F x := by
  simp only [AA_ap, ← update_comp_eq_of_injective _ σ.injective, h, mul_neg, integral_neg]
lemma Anti.A {S} {F : BN} (h : Anti S F) {l} (hl : l ∉ S) (y : B1) : Anti S (AA l y F) := fun j hj k hk e x => by
  --> ⊢ ((AA l y) F) (x ∘ ⇑(Equiv.swap j k)) = -((AA l y) F) x
  rw [AA_sw (h j hj k hk e), Equiv.swap_apply_of_ne_of_ne] <;> grind
lemma Anti.sub {S} {F G : BN} (h : Anti S F) (g : Anti S G) : Anti S (F-G) := fun j hj k hk e x => by
  --> ⊢ (F - G) (x ∘ ⇑(Equiv.swap j k)) = -(F - G) x
  simp [h j hj k hk e, g j hj k hk e]; /-> ⊢ -F x + G x = G x - F x -/ ring
lemma Anti.AA {S} {F : BN} (h : Anti S F) {j k} (hj : j ∈ S) (hk : k ∈ S) (e : k ≠ j) (y u : B1) : AA j y (AA k u F) = - AA j u (AA k y F) := by
  rw [AA_comm e u]; ext x
  --> x : Fin n → X  ⊢ ((_root_.AA j y) ((_root_.AA k u) F)) x = (-(_root_.AA k y) ((_root_.AA j u) F)) x
  have this (a b) : F (update (update x j a) k b) = - F (update (update x k a) j b) := by
    rw [← h k hk j hj e]; congr 1; ext i; simp only [comp, update_apply, Equiv.swap_apply_def]; /-> i : Fin n  ⊢ (if i = k then b else if i = j then a else x i) = if (if i = k then j else if i = j then k else i) = j then b else if (if i = k then j else if i = j then k else i) = k then a else x (if i = k then j else if i = j then k else i) -/ grind
  simp [AA_ap, this, integral_neg]
def DD (S : Finset (Fin n)) (h y : B1) : BN →ₗ[ℝ] BN := ∑ j ∈ S, KK j h y
lemma DD_def (S) (h y : B1) (F : BN) : DD S h y F = ∑ j ∈ S, KK j h y F := by simp [DD]
lemma DD_adj (S) (h y : B1) (F G : BN) : II (G * DD S h y F) = II (DD S y h G * F) := by
  simp only [DD_def, mul_sum, sum_mul, map_sum, KK_adj]
lemma Anti.D {S T} {F : BN} (h : Anti S F) (hT : T = S ∨ Disjoint S T) (u y : B1) : Anti S (DD T u y F) := fun j hj k hk e x => by
  --> ⊢ ((DD T u y) F) (x ∘ ⇑(Equiv.swap j k)) = -((DD T u y) F) x
  simp only [DD_def, KK_def, BoundedContinuousFunction.sum_apply, BoundedContinuousFunction.mul_apply, lf_ap, AA_sw (h j hj k hk e), ← sum_neg_distrib]
  --> ⊢ ∑ i ∈ T, u ((x ∘ ⇑(Equiv.swap j k)) i) * -((_root_.AA ((Equiv.swap j k) i) y) F) x = ∑ x_1 ∈ T, -(u (x x_1) * ((_root_.AA x_1 y) F) x)
  refine sum_equiv (Equiv.swap j k) (fun i => ?_) (by simp)
  --> i : Fin n  ⊢ i ∈ T ↔ (Equiv.swap j k) i ∈ T
  rw [Finset.disjoint_left] at hT; rw [Equiv.swap_apply_def]; /-> hT : T = S ∨ ∀ ⦃a : Fin n⦄, a ∈ S → a ∉ T  ⊢ i ∈ T ↔ (if i = j then k else if i = k then j else i) ∈ T -/ grind
lemma DD_DD (S) (h y h' y' : B1) (F : BN) : DD S h y (DD S h' y' F) = dt y h' • DD S h y' F + ∑ j ∈ S, ∑ k ∈ S.erase j, KK j h y (KK k h' y' F) := by
  rw [DD_def]; simp only [DD_def, map_sum, smul_sum, ← sum_add_distrib]
  --> ⊢ ∑ x ∈ S, ∑ x_1 ∈ S, (KK x h y) ((KK x_1 h' y') F) = ∑ x ∈ S, (dt y h' • (KK x h y') F + ∑ k ∈ S.erase x, (KK x h y) ((KK k h' y') F))
  exact sum_congr rfl fun j hj => by rw [← add_sum_erase _ _ hj, KK_KK]
lemma DD_com (S) (h y h' y' : B1) (F : BN) : DD S h y (DD S h' y' F) = DD S h' y' (DD S h y F) + dt y h' • DD S h y' F - dt y' h • DD S h' y F := by
  rw [DD_DD, DD_DD, sum_comm' (t' := S) (s' := fun k => S.erase k) (by grind), sum_congr rfl fun j _ => sum_congr rfl fun k hk => KK_comm (ne_of_mem_erase hk).symm h y h' y' F]; /-> ⊢ dt y h' • (DD S h y') F + ∑ j ∈ S, ∑ k ∈ S.erase j, (KK j h' y') ((KK k h y) F) = dt y' h • (DD S h' y) F + ∑ j ∈ S, ∑ k ∈ S.erase j, (KK j h' y') ((KK k h y) F) + dt y h' • (DD S h y') F - dt y' h • (DD S h' y) F -/ abel
lemma DD_dis {S T} (d : Disjoint S T) (h y h' y' : B1) (F : BN) : DD S h y (DD T h' y' F) = DD T h' y' (DD S h y F) := by
  simp only [DD_def, map_sum]; rw [sum_comm]
  --> ⊢ ∑ y_1 ∈ S, ∑ x ∈ T, (KK y_1 h y) ((KK x h' y') F) = ∑ x ∈ S, ∑ j ∈ T, (KK j h' y') ((KK x h y) F)
  exact sum_congr rfl fun j hj => sum_congr rfl fun k hk => KK_comm (by rw [Finset.disjoint_left] at d; grind) ..
lemma Anti.idem {S} {F : BN} (a : Anti S F) (h y h' : B1) : DD S h y (DD S h' y F) = dt y h' • DD S h y F := by
  rw [DD_DD, sum_eq_zero fun j hj => sum_eq_zero fun k hk => ?_, add_zero]
  --> j : Fin n;  hj : j ∈ S;  k : Fin n;  hk : k ∈ S.erase j  ⊢ (KK j h y) ((KK k h' y) F) = 0
  have e := ne_of_mem_erase hk
  --> e : k ≠ j
  have : _root_.AA j y (_root_.AA k y F) = 0 := by
    ext x; have := congr($(a.AA hj (mem_of_mem_erase hk) e y y) x); simp at this ⊢; /-> x : Fin n → X;  this : ((_root_.AA j y) ((_root_.AA k y) F)) x = -((_root_.AA j y) ((_root_.AA k y) F)) x  ⊢ ((_root_.AA j y) ((_root_.AA k y) F)) x = 0 -/ linarith
  rw [KK2 e, this, mul_zero]
lemma Anti.le {S} {F : BN} (a : Anti S F) (h y : B1) : II (DD S h y F * DD S h y F) ≤ dt h h * II (F * DD S y y F) := by
  rw [← DD_adj, DD_DD]; simp only [mul_add, map_add, mul_smul_comm, map_smul, smul_eq_mul, mul_sum, map_sum, add_le_iff_nonpos_right]
  --> ⊢ ∑ x ∈ S, ∑ x_1 ∈ S.erase x, II (F * (KK x y h) ((KK x_1 h y) F)) ≤ 0
  refine sum_nonpos fun j hj => sum_nonpos fun k hk => ?_
  --> j : Fin n;  hj : j ∈ S;  k : Fin n;  hk : k ∈ S.erase j  ⊢ II (F * (KK j y h) ((KK k h y) F)) ≤ 0
  have e := ne_of_mem_erase hk
  --> e : k ≠ j
  have mn (A B : BN) : A * -B = -(A*B) := by ext; /-> x✝ : Fin n → X  ⊢ (A * -B) x✝ = (-(A * B)) x✝ -/ simp
  rw [KK2 e, a.AA hj (mem_of_mem_erase hk) e, mn, ← KK2 e, mn, map_neg, II_KK, KK_def, AA_lf e, AA_comm e, ← KK_def, II_KK]
  --> ⊢ -II ((_root_.AA k h) ((_root_.AA j y) F) * (_root_.AA k h) ((_root_.AA j y) F)) ≤ 0
  simpa using II_sq _
lemma II_ex (F G : BN) (a b : ℝ) : II ((a•F+b•G)*(a•F+b•G)) = a^2*II (F*F)+2*a*b*II (F*G)+b^2*II (G*G) := by
  simp only [add_mul, mul_add, map_add, smul_mul_assoc, mul_smul_comm, map_smul, smul_eq_mul, mul_comm G F]; /-> ⊢ a * (a * II (F * F)) + a * (b * II (F * G)) + (b * (a * II (F * G)) + b * (b * II (G * G))) = … -/ ring
lemma II_q (F G : BN) (a b : ℝ) : 0 ≤ a^2*II (F*F)+2*a*b*II (F*G)+b^2*II (G*G) := II_ex F G a b ▸ II_sq _
lemma II_cs (F G : BN) : II (F*G)^2 ≤ II (F*F)*II (G*G) := by
  have := discrim_le_zero (a := II (F*F)) (b := 2*II (F*G)) (c := II (G*G)) fun x => by linarith [II_q F G x 1]
  --> this : discrim (II (F * F)) (2 * II (F * G)) (II (G * G)) ≤ 0
  unfold discrim at this; /-> this : (2 * II (F * G)) ^ 2 - 4 * II (F * F) * II (G * G) ≤ 0 -/ linarith
lemma II_cs' {F G : BN} {a b} (h : II (F*F) ≤ a) (g : II (G*G) ≤ b) : |II (F*G)| ≤ √a*√b := by
  rw [← sqrt_mul ((II_sq F).trans h)]; /-> ⊢ |II (F * G)| ≤ √(a * b) -/ exact abs_le_sqrt ((II_cs F G).trans (mul_le_mul h g (II_sq G) ((II_sq F).trans h)))
lemma Anti.pauli {S} {F : BN} (a : Anti S F) (y : B1) : II (F * DD S y y F) ≤ dt y y * II (F*F) := by
  have := (II_cs F _).trans (mul_le_mul_of_nonneg_left (a.le y y) (II_sq F))
  --> this : II (F * (DD S y y) F) ^ 2 ≤ II (F * F) * (dt y y * II (F * (DD S y y) F))
  have := mul_nonneg (dt_nn y) (II_sq F)
  --> this : 0 ≤ dt y y * II (F * F)
  by_contra! h; /-> h : dt y y * II (F * F) < II (F * (DD S y y) F)  ⊢ False -/ nlinarith
lemma Anti.le2 {S} {F : BN} (a : Anti S F) (h y : B1) : II (DD S h y F * DD S h y F) ≤ dt h h * (dt y y * II (F*F)) :=
  (a.le h y).trans (mul_le_mul_of_nonneg_left (a.pauli y) (dt_nn h))
section
variable {S T : Finset (Fin n)} {F : (Fin n → X) →ᵇ ℝ} {φ : X →ᵇ ℝ} (aS : Anti S F) (aT : Anti T F) (ds : Disjoint S T) (h1 : II (F*F) = 1) (p1 : dt φ φ = 1)
include aS h1 p1 in
lemma hole_sq : II ((F - DD S φ φ F)*(F - DD S φ φ F)) = 1 - II (F*DD S φ φ F) := by
  simp only [sub_mul, mul_sub, map_sub, ← DD_adj, aS.idem, p1, one_smul, h1]; /-> ⊢ 1 - II (F * (DD S φ φ) F) - (II (F * (DD S φ φ) F) - II (F * (DD S φ φ) F)) = 1 - II (F * (DD S φ φ) F) -/ ring
include aS aT ds h1 p1
lemma hole_t (d e : B1) {ε : ℝ} (hε : 0 < ε) : -(√(dt e e)*√(dt d d)*(ε*(1-II (F*DD S φ φ F))+1/ε) + 2*(√(dt e e)*|dt d φ|)) ≤ 2*II (F*DD S d φ (DD T e φ F)) := by
  have hs := hole_sq aS h1 p1
  --> hs : II ((F - (DD S φ φ) F) * (F - (DD S φ φ) F)) = 1 - II (F * (DD S φ φ) F)
  have h0 := hs ▸ II_sq (F - DD S φ φ F)
  --> h0 : 0 ≤ 1 - II (F * (DD S φ φ) F)
  have a := II_cs' ((aS.sub (aS.D (.inl rfl) φ φ)).le2 φ d) (aT.le2 e φ)
  --> a : |II ((DD S φ d) (F - (DD S φ φ) F) * (DD T e φ) F)| ≤ √(dt φ φ * (dt d d * II ((F - (DD S φ φ) F) * (F - (DD S φ φ) F)))) * √(dt e e * (dt φ φ * II (F * F)))
  have b := II_cs' (aS.le2 φ φ) (aT.le2 e φ)
  --> b : |II ((DD S φ φ) F * (DD T e φ) F)| ≤ √(dt φ φ * (dt φ φ * II (F * F))) * √(dt e e * (dt φ φ * II (F * F)))
  have c : II (DD S φ d (DD S φ φ F) * DD T e φ F) = dt d φ * II (DD S φ φ F * DD T e φ F) := by
    rw [← DD_adj, ← DD_adj, (aS.D (.inr ds) e φ).idem, ← DD_adj, dt_comm, bms, map_smul, smul_eq_mul]
  rw [hs, map_sub, sub_mul, map_sub, c, ← DD_adj] at a
  --> a : |II (F * (DD S d φ) ((DD T e φ) F)) - dt d φ * II ((DD S φ φ) F * (DD T e φ) F)| ≤ √(dt φ φ * (dt d d * (1 - II (F * (DD S φ φ) F)))) * √(dt e e * (dt φ φ * II (F * F)))
  simp only [h1, p1, mul_one, one_mul, sqrt_one, sqrt_mul (dt_nn d)] at a b
  --> a : … ≤ √(dt d d) * √(1 - II (F * (DD S φ φ) F)) * √(dt e e)
  --> b : |II ((DD S φ φ) F * (DD T e φ) F)| ≤ √(dt e e)
  generalize 1-II (F*DD S φ φ F) = h at *
  --> h : ℝ;  hs : II ((F - (DD S φ φ) F) * (F - (DD S φ φ) F)) = h;  h0 : 0 ≤ h
  --> a : |II (F * (DD S d φ) ((DD T e φ) F)) - dt d φ * II ((DD S φ φ) F * (DD T e φ) F)| ≤ √(dt d d) * √h * √(dt e e)
  --> ⊢ -(√(dt e e) * √(dt d d) * (ε * h + 1 / ε) + 2 * (√(dt e e) * |dt d φ|)) ≤ …
  have q : 2*√h ≤ ε*h+1/ε := by
    obtain ⟨s,s0,rfl⟩ : ∃ s, 0 ≤ s ∧ s^2 = h := ⟨_, sqrt_nonneg h, sq_sqrt h0⟩
    --> ⊢ 2 * √(s ^ 2) ≤ ε * s ^ 2 + 1 / ε
    rw [sqrt_sq s0]; field_simp; /-> ⊢ 2 * s * ε ≤ s ^ 2 * ε ^ 2 + 1 -/ nlinarith [sq_nonneg (s*ε-1)]
  have b := mul_le_mul_of_nonneg_left b (abs_nonneg (dt d φ)); rw [← abs_mul] at b
  --> b : |dt d φ * II ((DD S φ φ) F * (DD T e φ) F)| ≤ |dt d φ| * √(dt e e)
  linarith [(abs_le.1 a).1, (abs_le.1 b).1, mul_le_mul_of_nonneg_left q (by positivity : 0 ≤ √(dt e e)*√(dt d d))]
lemma hole_f (s : B1) : II (F*DD S s φ F) - √(dt s s)*(1-II (F*DD T φ φ F)) ≤ II (F*DD S s φ (DD T φ φ F)) := by
  have hs := hole_sq aT h1 p1
  --> hs : II ((F - (DD T φ φ) F) * (F - (DD T φ φ) F)) = 1 - II (F * (DD T φ φ) F)
  have h0 := hs ▸ II_sq (F - DD T φ φ F)
  --> h0 : 0 ≤ 1 - II (F * (DD T φ φ) F)
  have a := (abs_le.1 (II_cs' hs.le ((aS.sub (aS.D (.inr ds) φ φ)).le2 s φ))).2
  --> a : II ((F - (DD T φ φ) F) * (DD S s φ) (F - (DD T φ φ) F)) ≤ √(1 - II (F * (DD T φ φ) F)) * √(dt s s * (dt φ φ * II ((F - (DD T φ φ) F) * (F - (DD T φ φ) F))))
  rw [hs, p1, one_mul, sqrt_mul (dt_nn s), mul_left_comm, mul_self_sqrt h0] at a
  --> a : II ((F - (DD T φ φ) F) * (DD S s φ) (F - (DD T φ φ) F)) ≤ √(dt s s) * (1 - II (F * (DD T φ φ) F))
  simp only [map_sub, sub_mul, mul_sub, ← DD_adj, ← DD_dis ds, aT.idem, p1, one_smul] at a
  --> a : II (F * (DD S s φ) F) - II (F * (DD S s φ) ((DD T φ φ) F)) - (II (F * (DD S s φ) ((DD T φ φ) F)) - II (F * (DD S s φ) ((DD T φ φ) F))) ≤ √(dt s s) * 1 - √(dt s s) * II (F * (DD T φ φ) F)
  linarith
end
def k2 (U : X × X →ᵇ ℝ) (k l : Fin n) : BN := U.compContinuous ⟨fun x => (x k, x l), by fun_prop⟩
@[simp] lemma k2_ap (U : X × X →ᵇ ℝ) (k l : Fin n) (x) : k2 U k l x = U (x k, x l) := rfl
def hat (φ : B1) (F : BN) (k l : Fin n) : BN := AA k φ (AA l φ F)
lemma hat_k (φ : B1) (F : BN) (k l x z) : hat φ F k l (update x k z) = hat φ F k l x := AA_up ..
lemma hat_l (φ : B1) (F : BN) {k l} (e : l ≠ k) (x z) : hat φ F k l (update x l z) = hat φ F k l x := by rw [hat, AA_comm e, AA_up]
lemma hat_w (φ : B1) (F : BN) {k l} (e : l ≠ k) (U : X × X →ᵇ ℝ) : II (k2 U k l * (hat φ F k l * hat φ F k l)) = (∫ x, ∫ y, U (x,y) ∂Wt.μ ∂Wt.μ) * II (F * KK k φ φ (KK l φ φ F)) := by
  rw [II_KK, KK_def, AA_lf e, AA_comm e, ← KK_def, II_KK, ← AA_comm e, ← hat, ← II_EE l, ← II_EE k, ← smul_eq_mul _ (II _), ← map_smul]
  --> ⊢ II ((EE k) ((EE l) …)) = II (… • (hat φ F k l * hat φ F k l))
  congr 1; ext x; /-> x : Fin n → X  ⊢ ((EE k) ((EE l) (k2 U k l * (hat φ F k l * hat φ F k l)))) x = ((∫ (x : X), ∫ (y : X), U (x, y) ∂Wt.μ ∂Wt.μ) • (hat φ F k l * hat φ F k l)) x -/ simp [EE_ap, hat_k, hat_l _ _ e, e.symm, integral_mul_const]
lemma hat_r (φ : B1) (F : BN) {k l} (e : l ≠ k) (U : X × X →ᵇ ℝ) (ρ d u : B1) (h : ∀ y, ∫ x, ρ x * U (x,y) ∂Wt.μ = u y) :
    II (KK k ρ d F * (k2 U k l * hat φ F k l)) = II (F * KK k d φ (KK l u φ F)) := by
  rw [← KK_adj, KK2 e, ← hat, KK_def, mul_assoc]; congr 3; ext x
  --> x : Fin n → X  ⊢ ((AA k ρ) (k2 U k l * hat φ F k l)) x = (lf l u * hat φ F k l) x
  simp [AA_ap, hat_k, e, ← mul_assoc, integral_mul_const, h]
lemma hat_y {T} {F : BN} (a : Anti T F) {φ : B1} (p1 : dt φ φ = 1) {k} (hk : k ∉ T) (U : X × X →ᵇ ℝ) :
    II ((∑ l ∈ T, k2 U k l * hat φ F k l)*(∑ l ∈ T, k2 U k l * hat φ F k l)) ≤ (∫ x, ∫ y, (U*U) (x,y) ∂Wt.μ ∂Wt.μ) * II (F * KK k φ φ F) := by
  set Y := ∑ l ∈ T, k2 U k l * hat φ F k l
  --> ⊢ II (Y * Y) ≤ (∫ (x : X), ∫ (y : X), (U * U) (x, y) ∂Wt.μ ∂Wt.μ) * II (F * (KK k φ φ) F)
  rw [← II_EE k, II_def, ← integral_mul_const]; simp only [EE_ap]
  --> ⊢ ∫ (x : Fin n → X), ∫ (z : X), (Y * Y) (update x k z) ∂Wt.μ ∂μN X n ≤ ∫ (a : X), (∫ (y : X), (U * U) (a, y) ∂Wt.μ) * II (F * (KK k φ φ) F) ∂Wt.μ
  rw [integral_integral_swap (bint (Y*Y) (g := fun p : _ × X => update p.1 k p.2) (by fun_prop))]
  --> ⊢ ∫ (y : X), ∫ (x : Fin n → X), (Y * Y) (update x k y) ∂μN X n ∂Wt.μ ≤ …
  refine integral_mono_of_nonneg (.of_forall fun z => integral_nonneg fun x => mul_self_nonneg _) (((U*U).integrable (Wt.μ.prod Wt.μ)).integral_prod_left.mul_const _) (.of_forall fun z => ?_)
  --> z : X  ⊢ (fun y => …) z ≤ (fun a => …) z
  let u : B1 := U.compContinuous ⟨fun y => (z,y), by fun_prop⟩
  have h (x) : Y (update x k z) = DD T u φ (AA k φ F) x := by
    simp only [Y, DD_def, BoundedContinuousFunction.sum_apply]
    --> ⊢ ∑ i ∈ T, (k2 U k i * hat φ F k i) (update x k z) = ∑ i ∈ T, ((KK i u φ) ((AA k φ) F)) x
    refine sum_congr rfl fun l hl => ?_
    --> l : Fin n;  hl : l ∈ T  ⊢ (k2 U k l * hat φ F k l) (update x k z) = ((KK l u φ) ((AA k φ) F)) x
    have e : l ≠ k := by grind
    simp only [BoundedContinuousFunction.mul_apply, hat_k, KK_def]; /-> ⊢ (k2 U k l) (update x k z) * (hat φ F k l) x = (lf l u) x * ((AA l φ) ((AA k φ) F)) x -/ simp [e, hat, AA_comm e, u]
  have := (a.A hk φ).le2 u φ
  --> this : II ((DD T u φ) ((AA k φ) F) * (DD T u φ) ((AA k φ) F)) ≤ dt u u * (dt φ φ * II ((AA k φ) F * (AA k φ) F))
  rw [p1, one_mul, ← II_KK] at this
  --> this : II ((DD T u φ) ((AA k φ) F) * (DD T u φ) ((AA k φ) F)) ≤ dt u u * II (F * (KK k φ φ) F)
  simp only [BoundedContinuousFunction.mul_apply, h]; /-> ⊢ ∫ (x : Fin n → X), ((DD T u φ) ((AA k φ) F)) x * ((DD T u φ) ((AA k φ) F)) x ∂μN X n ≤ (∫ (y : X), U (z, y) * U (z, y) ∂Wt.μ) * II (F * (KK k φ φ) F) -/ exact this
lemma II_var (j : Fin n) (F : BN) : II ((F-EE j F)*(F-EE j F)) = II (F*F) - II (EE j F*EE j F) := by
  simp only [sub_mul, mul_sub, map_sub, mul_comm F (EE j F), II_out j F]; /-> ⊢ … - (II ((EE j) F * (EE j) F) - II ((EE j) F * (EE j) F)) = II (F * F) - II ((EE j) F * (EE j) F) -/ ring
lemma EE_le (j : Fin n) (F : BN) : II (EE j F*EE j F) ≤ II (F*F) := by linarith [II_var j F, II_sq (F-EE j F)]
lemma efron (F : (Fin 3 → X) →ᵇ ℝ) : II (F*F) - II F^2 ≤ ∑ j, (II (F*F) - II (EE j F*EE j F)) := by
  have m (j k : Fin 3) (F : (Fin 3 → X) →ᵇ ℝ) := EE_le k (F-EE j F)
  --> m : ∀ (j k : Fin 3) (F : (Fin 3 → X) →ᵇ ℝ), II ((EE k) (F - (EE j) F) * (EE k) (F - (EE j) F)) ≤ II ((F - (EE j) F) * (F - (EE j) F))
  have m (j k : Fin 3) (F : (Fin 3 → X) →ᵇ ℝ) := by have := m j k F; rw [map_sub, EE_comm, II_var, II_var] at this; /-> this : II ((EE k) F * (EE k) F) - II ((EE j) ((EE k) F) * (EE j) ((EE k) F)) ≤ II (F * F) - II ((EE j) F * (EE j) F) -/ exact this
  --> m : ∀ (j k : Fin 3) (F : (Fin 3 → X) →ᵇ ℝ), II ((EE k) F * (EE k) F) - II ((EE j) ((EE k) F) * (EE j) ((EE k) F)) ≤ II (F * F) - II ((EE j) F * (EE j) F)
  obtain ⟨c,hc⟩ : ∃ c, ∀ x, EE 0 (EE 1 (EE 2 F)) x = c := ⟨EE 0 (EE 1 (EE 2 F)) 0, fun x => by
    --> x : Fin 3 → X  ⊢ ((EE 0) ((EE 1) ((EE 2) F))) x = ((EE 0) ((EE 1) ((EE 2) F))) 0
    have this (a b c) : update (update (update x 0 a) 1 b) 2 c = update (update (update (0 : Fin 3 → X) 0 a) 1 b) 2 c := by ext i; /-> i : Fin 3  ⊢ update (update (update x 0 a) 1 b) 2 c i = update (update (update 0 0 a) 1 b) 2 c i -/ fin_cases i <;> simp
    simp only [EE_ap, this]⟩
  have a : II F = c := by rw [← II_EE 2, ← II_EE 1, ← II_EE 0, II_def]; /-> ⊢ ∫ (x : Fin 3 → X), ((EE 0) ((EE 1) ((EE 2) F))) x ∂μN X 3 = c -/ simp [hc]
  have b : II (EE 0 (EE 1 (EE 2 F))*EE 0 (EE 1 (EE 2 F))) = c^2 := by simp [II_def, hc, sq]
  rw [Fin.sum_univ_three, a]; /-> ⊢ II (F * F) - c ^ 2 ≤ II (F * F) - II ((EE 0) F * (EE 0) F) + (II (F * F) - II ((EE 1) F * (EE 1) F)) + (II (F * F) - II ((EE 2) F * (EE 2) F)) -/ linarith [m 0 1 (EE 2 F), m 0 2 F, m 1 2 F]
end
section
variable {X : Type} [MeasureSpace X] [SigmaFinite (volume : Measure X)] {e : X → ℝ}
@[reducible] def mkW (h0 : ∀ x, 0 ≤ e x) (h1 : ∫ x, e x = 1) : Wt X := ⟨volume.withDensity fun x => .ofReal (e x), ⟨by
  --> ⊢ (volume.withDensity fun x => ENNReal.ofReal (e x)) Set.univ = 1
  simp [← ofReal_integral_eq_lintegral_ofReal (integrable_of_integral_eq_one h1) (.of_forall h0), h1]⟩⟩
lemma int_wd (h0 : ∀ x, 0 ≤ e x) (h : Integrable e) (f : X → ℝ) : ∫ x, f x ∂(volume.withDensity fun x => .ofReal (e x)) = ∫ x, e x * f x := by
  rw [integral_withDensity_eq_integral_toReal_smul₀ h.aemeasurable.ennreal_ofReal (by simp)]; /-> ⊢ ∫ (x : X), (ENNReal.ofReal (e x)).toReal • f x = ∫ (x : X), e x * f x -/ simp [h0]
lemma int_W (h0 : ∀ x, 0 ≤ e x) (h1 : ∫ x, e x = 1) (f : X → ℝ) : ∫ x, f x ∂(mkW h0 h1).μ = ∫ x, e x * f x := int_wd h0 (integrable_of_integral_eq_one h1) f
lemma int_WN (h0 : ∀ x, 0 ≤ e x) (h1 : ∫ x, e x = 1) {n} (f : (Fin n → X) → ℝ) : ∫ x, f x ∂(@μN X _ (mkW h0 h1) n) = ∫ x, (∏ i, e (x i)) * f x := by
  have hi := integrable_of_integral_eq_one h1
  --> hi : Integrable e volume
  have hp : Integrable fun x : Fin n → X => ∏ i, e (x i) := Integrable.fintype_prod fun _ => hi
  have p0 (x : Fin n → X) : 0 ≤ ∏ i, e (x i) := prod_nonneg fun _ _ => h0 _
  rw [← int_wd p0 hp]; congr 1
  --> ⊢ μN X n = volume.withDensity fun x => ENNReal.ofReal (∏ i, e (x i))
  letI := mkW h0 h1
  refine Measure.pi_eq fun s hs => ?_
  --> s : Fin n → Set X;  hs : ∀ (i : Fin n), MeasurableSet (s i)
  --> ⊢ (volume.withDensity fun x => ENNReal.ofReal (∏ i, e (x i))) (Set.univ.pi s) = ∏ i, Wt.μ (s i)
  rw [withDensity_apply _ (.univ_pi hs), ← ofReal_integral_eq_lintegral_ofReal hp.restrict (.of_forall p0), volume_pi, Measure.restrict_pi_pi, integral_fintype_prod_eq_prod (fun _ => e), ENNReal.ofReal_prod_of_nonneg fun _ _ => integral_nonneg h0]
  --> ⊢ ∏ i, ENNReal.ofReal (∫ (x : X) in s i, e x) = ∏ i, Wt.μ (s i)
  exact prod_congr rfl fun i _ => (ofReal_integral_eq_lintegral_ofReal hi.restrict (.of_forall h0)).trans (withDensity_apply _ (hs i)).symm
end
abbrev S1 := 𝓢(Space, ℝ)
@[ext] structure G where
  a : ℝ
  A : Space
  c : ℝ
def G.f (g : G) (x : Space) : ℝ := g.c * exp (-g.a*‖x-g.A‖^2)
@[fun_prop] lemma G.cont (g : G) : Continuous g.f := by unfold G.f; /-> ⊢ Continuous fun x => g.c * rexp (-g.a * ‖x - g.A‖ ^ 2) -/ fun_prop
def vol (a : ℝ) := π/a*√(π/a)
lemma vol_pos {a} (h : 0 < a) : 0 < vol a := by unfold vol; positivity
def G.mu (g h : G) : G := ⟨g.a+h.a, (g.a+h.a)⁻¹ • (g.a•g.A+h.a•h.A), g.c*h.c*exp (-(g.a*h.a/(g.a+h.a))*‖g.A-h.A‖^2)⟩
def G.cv (b : ℝ) (g : G) : G := ⟨b*g.a/(b+g.a), g.A, g.c*vol (b+g.a)⟩
def G.q (g : G) := g.c*vol g.a
def G.ov (g h : G) := (g.mu h).q
lemma nsq (x : Space) : ‖x‖^2 = x 0^2+x 1^2+x 2^2 := by simp [EuclideanSpace.norm_sq_eq, Fin.sum_univ_three]
lemma G.mu_f {g h : G} (p : 0 < g.a+h.a) (x) : (g.mu h).f x = g.f x*h.f x := by
  simp only [G.f, G.mu]; rw [mul_mul_mul_comm, mul_assoc (_*_), ← exp_add, ← exp_add]; congr 2
  --> ⊢ -(g.a * h.a / (g.a + h.a)) * ‖g.A - h.A‖ ^ 2 + -(g.a + h.a) * ‖x - (g.a + h.a)⁻¹ • (g.a • g.A + h.a • h.A)‖ ^ 2 = -g.a * ‖x - g.A‖ ^ 2 + -h.a * ‖x - h.A‖ ^ 2
  simp [nsq]; field_simp; ring
lemma vol_eq {a} (h : 0 < a) : (π/a)^(3/2:ℝ) = vol a := by
  rw [show (3/2:ℝ) = 1+1/2 by norm_num, rpow_add (by positivity), rpow_one, vol, sqrt_eq_rpow]
lemma G.int {g : G} (p : 0 < g.a) : ∫ x, g.f x = g.q := by
  simp only [G.f]; rw [integral_const_mul, integral_sub_right_eq_self (fun x : Space => exp (-g.a*‖x‖^2)), GaussianFourier.integral_rexp_neg_mul_sq_norm p]; /-> ⊢ g.c * (π / g.a) ^ (↑(Module.finrank ℝ Space) / 2) = g.q -/ simp [vol_eq p, G.q]
lemma G.int2 {g h : G} (p : 0 < g.a+h.a) : ∫ x, g.f x*h.f x = g.ov h := by simp only [← G.mu_f p]; /-> ⊢ ∫ (x : Space), (g.mu h).f x = g.ov h -/ exact G.int p
def gk (b : ℝ) (x y : Space) := exp (-b*‖x-y‖^2)
lemma gk_comm (b x y) : gk b x y = gk b y x := by simp [gk, norm_sub_rev]
lemma gk_pos (b x y) : 0 < gk b x y := exp_pos _
lemma gk_f (b x y) : gk b x y = G.f ⟨b,x,1⟩ y := by simp [gk, G.f, norm_sub_rev]
lemma gk_le {b} (h : 0 ≤ b) (x y) : ‖gk b x y‖ ≤ 1 := by simp [gk]; /-> ⊢ 0 ≤ b * ‖x - y‖ ^ 2 -/ positivity
lemma gk_add (a b x y) : gk (a+b) x y = gk a x y*gk b x y := by simp only [gk, ← exp_add]; congr 1; /-> ⊢ -(a + b) * ‖x - y‖ ^ 2 = -a * ‖x - y‖ ^ 2 + -b * ‖x - y‖ ^ 2 -/ ring
lemma G.conv {g : G} {b} (p : 0 < b+g.a) (x) : ∫ y, gk b x y*g.f y = (g.cv b).f x := by
  simp only [gk_f]; rw [G.int2 p]; simp only [G.ov, G.q, G.mu, G.cv, G.f]; /-> ⊢ 1 * g.c * rexp (-(b * g.a / (b + g.a)) * ‖x - g.A‖ ^ 2) * vol (b + g.a) = g.c * vol (b + g.a) * rexp (-(b * g.a / (b + g.a)) * ‖x - g.A‖ ^ 2) -/ ring
def gs0 (a : ℝ) (p : 0 < a) (A : Space) : S1 where
  toFun := exp ∘ fun x => -a*‖x-A‖^2
  smooth' := contDiff_exp.comp (contDiff_const.mul ((contDiff_id.sub contDiff_const).norm_sq ℝ))
  decay' k n := by
    --> ⊢ ∃ C, ∀ (x : Space), ‖x‖ ^ k * ‖iteratedFDeriv ℝ n (rexp ∘ fun x => -a * ‖x - A‖ ^ 2) x‖ ≤ C
    have t : (fun x : Space => -a*‖x-A‖^2).HasTemperateGrowth := by
      have := (Function.hasTemperateGrowth_norm_sq Space).comp (f := fun x : Space => x-A) (by fun_prop)
      --> this : Function.HasTemperateGrowth ((fun x => ‖x‖ ^ 2) ∘ fun x => x - A)
      exact (Function.HasTemperateGrowth.const _).mul this
    obtain ⟨m,C,C0,h⟩ := t.norm_iteratedFDeriv_le_uniform n
    --> m : ℕ;  C : ℝ;  C0 : 0 ≤ C
    --> h : ∀ N ≤ n, ∀ (x : Space), ‖iteratedFDeriv ℝ N (fun x => -a * ‖x - A‖ ^ 2) x‖ ≤ C * (1 + ‖x‖) ^ m
    let L : ℝ := (k+m*n:ℕ)
    refine ⟨n.factorial*(C+1)^n*exp (L*‖A‖+L^2/(4*a)), fun x => ?_⟩
    --> x : Space  ⊢ … ≤ ↑n.factorial * (C + 1) ^ n * rexp (L * ‖A‖ + L ^ 2 / (4 * a))
    have e1 : 1 ≤ (C+1)*exp ‖x‖^m := one_le_mul_of_one_le_of_one_le (by linarith) (one_le_pow₀ (by simp))
    have := norm_iteratedFDeriv_comp_le (n := n) contDiff_exp t.1 (mod_cast le_top) x (C := exp (-a*‖x-A‖^2)) (D := (C+1)*exp ‖x‖^m)
      (fun i _ => by simp [norm_iteratedFDeriv_eq_norm_iteratedDeriv, iteratedDeriv_eq_iterate, iter_deriv_exp])
      (fun i i1 hi => (h i hi x).trans (le_trans (by gcongr <;> linarith [add_one_le_exp ‖x‖]) (le_self_pow₀ e1 (by omega))))
    --> this : ‖iteratedFDeriv ℝ n (rexp ∘ fun x => -a * ‖x - A‖ ^ 2) x‖ ≤ ↑n.factorial * rexp (-a * ‖x - A‖ ^ 2) * ((C + 1) * rexp ‖x‖ ^ m) ^ n
    calc _ ≤ exp ‖x‖^k*(n.factorial*exp (-a*‖x-A‖^2)*((C+1)*exp ‖x‖^m)^n) := by gcongr; /-> ⊢ ‖x‖ ≤ rexp ‖x‖ -/ linarith [add_one_le_exp ‖x‖]
      _ = n.factorial*(C+1)^n*exp (L*‖x‖+ -a*‖x-A‖^2) := by rw [exp_add, exp_nat_mul, mul_pow]; /-> ⊢ rexp ‖x‖ ^ k * (… * ((C + 1) ^ n * (rexp ‖x‖ ^ m) ^ n)) = ↑n.factorial * (C + 1) ^ n * (rexp ‖x‖ ^ (k + m * n) * rexp (-a * ‖x - A‖ ^ 2)) -/ ring
      _ ≤ _ := by
        gcongr _ * exp ?_
        --> ⊢ L * ‖x‖ + -a * ‖x - A‖ ^ 2 ≤ L * ‖A‖ + L ^ 2 / (4 * a)
        have : L*‖x-A‖-a*‖x-A‖^2 ≤ L^2/(4*a) := by rw [le_div_iff₀ (by positivity)]; /-> ⊢ (L * ‖x - A‖ - a * ‖x - A‖ ^ 2) * (4 * a) ≤ L ^ 2 -/ nlinarith [sq_nonneg (L-2*a*‖x-A‖)]
        nlinarith [norm_sub_norm_le x A, (by positivity : 0 ≤ L)]
def gs (g : G) : S1 := if p : 0 < g.a then g.c • gs0 g.a p g.A else 0
lemma gs_ap {g : G} (p : 0 < g.a) (x) : gs g x = g.f x := by rw [gs, dif_pos p]; /-> ⊢ (g.c • gs0 g.a p g.A) x = g.f x -/ rfl
lemma G.ig {g : G} (p : 0 < g.a) : Integrable g.f := funext (gs_ap p) ▸ (gs g).integrable
lemma S_sum {ι} (s : Finset ι) (f : ι → S1) (x) : (∑ i ∈ s, f i) x = ∑ i ∈ s, f i x := by simp
lemma sm0 (f g : S1) (x) : SchwartzMap.smulLeftCLM ℝ f g x = f x*g x := SchwartzMap.smulLeftCLM_apply_apply f.hasTemperateGrowth ..
def sm : S1 →ₗ[ℝ] S1 →ₗ[ℝ] S1 := .mk₂ ℝ (fun f g => SchwartzMap.smulLeftCLM ℝ f g)
  (fun _ _ _ => by ext; rw [sm0]; simp [sm0, add_mul]) (fun _ _ _ => by ext; rw [sm0]; simp [sm0, mul_assoc]) (by simp) (by simp)
@[simp] lemma sm_ap (f g : S1) (x) : sm f g x = f x*g x := sm0 ..
def I1 : S1 →ₗ[ℝ] ℝ := (SchwartzMap.integralCLM ℝ volume).toLinearMap
lemma I1_def (f : S1) : I1 f = ∫ x, f x := rfl
lemma I1_mono {f g : S1} (h : ∀ x, f x ≤ g x) : I1 f ≤ I1 g := integral_mono f.integrable g.integrable h
def ip : S1 →ₗ[ℝ] S1 →ₗ[ℝ] ℝ := sm.compr₂ I1
lemma ip_I (f g) : I1 (sm f g) = ip f g := rfl
lemma ip_def (f g) : ip f g = ∫ x, f x*g x := by simp [← ip_I, I1_def]
lemma ig2 (f g : S1) : Integrable fun x => f x*g x := funext (sm_ap f g) ▸ (sm f g).integrable
lemma ip_comm (f g) : ip f g = ip g f := by simp [ip_def, mul_comm]
lemma sm_comm (f g) : sm f g = sm g f := by ext; /-> x✝ : Space  ⊢ ((sm f) g) x✝ = ((sm g) f) x✝ -/ simp [mul_comm]
lemma ip_nn (f) : 0 ≤ ip f f := by rw [ip_def]; exact integral_nonneg fun _ => mul_self_nonneg _
lemma ip_sm (v f g) : ip (sm v f) g = ip (sm v g) f := by simp only [ip_def, sm_ap, mul_right_comm]
lemma sm_gs {g h : G} (p : 0 < g.a) (q : 0 < h.a) : sm (gs g) (gs h) = gs (g.mu h) := by
  ext; /-> x✝ : Space  ⊢ ((sm (gs g)) (gs h)) x✝ = (gs (g.mu h)) x✝ -/ rw [sm_ap, gs_ap p, gs_ap q, gs_ap (add_pos p q), G.mu_f (add_pos p q)]
lemma ip_gs {g h : G} (p : 0 < g.a) (q : 0 < h.a) : ip (gs g) (gs h) = g.ov h := by
  simp only [ip_def, gs_ap p, gs_ap q, G.int2 (add_pos p q)]
abbrev ek (k : Fin 3) : Space := EuclideanSpace.single k 1
def pd (k : Fin 3) : S1 →ₗ[ℝ] S1 := (LineDeriv.lineDerivOpCLM ℝ S1 (ek k)).toLinearMap
lemma pd_ap (k f x) : pd k f x = fderiv ℝ f x (ek k) := rfl
lemma lder {E} [NormedAddCommGroup E] [NormedSpace ℝ E] {f : E → ℝ} (h : Differentiable ℝ f) (x v) : HasDerivAt (fun t : ℝ => f (x+t•v)) (fderiv ℝ f x v) 0 := (h x).hasFDerivAt.hasLineDerivAt v
lemma pd_der (k) (f : S1) (x) : HasDerivAt (fun t : ℝ => f (x+t•ek k)) (pd k f x) 0 := lder f.differentiable ..
lemma der_c (k) (x A : Space) : HasDerivAt (fun t : ℝ => (x+t•ek k) k - A k) 1 0 := by simpa using (hasDerivAt_id' (0:ℝ)).const_add (x k)
lemma der_n (k) (x A : Space) : HasDerivAt (fun t : ℝ => ‖x+t•ek k-A‖^2) (2*(x k-A k)) 0 := by
  refine ((((hasDerivAt_id' (0:ℝ)).smul_const (ek k)).const_add x).sub_const A).norm_sq.congr_deriv ?_
  simp [EuclideanSpace.inner_single_right]
lemma ip_pd (k f g) : ip f (pd k g) = -ip (pd k f) g := by
  rw [ip_def, ip_def]; /-> ⊢ ∫ (x : Space), f x * ((pd k) g) x = -∫ (x : Space), ((pd k) f) x * g x -/ exact SchwartzMap.integral_mul_lineDerivOp_right_eq_neg_left f g _
def kin : S1 →ₗ[ℝ] S1 →ₗ[ℝ] ℝ := ∑ k, ip.compl₁₂ (pd k) (pd k)
lemma kin_def (f g) : kin f g = ∑ k, ip (pd k f) (pd k g) := by simp [kin]
lemma kin_comm (f g) : kin f g = kin g f := by simp only [kin_def, ip_comm]
lemma kin_nn (f) : 0 ≤ kin f f := by rw [kin_def]; /-> ⊢ 0 ≤ ∑ k, (ip ((pd k) f)) ((pd k) f) -/ exact sum_nonneg fun _ _ => ip_nn _
lemma pd_gs {g : G} (p : 0 < g.a) (k x) : pd k (gs g) x = -2*g.a*((x k-g.A k)*gs g x) := by
  have := pd_der k (gs g) x; simp only [gs_ap p, G.f] at this ⊢
  --> this : HasDerivAt (fun t => g.c * rexp (-g.a * ‖x + t • ek k - g.A‖ ^ 2)) (((pd k) (gs g)) x) 0
  --> ⊢ ((pd k) (gs g)) x = -2 * g.a * ((x.ofLp k - g.A.ofLp k) * (g.c * rexp (-g.a * ‖x - g.A‖ ^ 2)))
  rw [this.unique (((der_n k x g.A).const_mul _).exp.const_mul _)]; simp; /-> ⊢ g.c * (rexp (-(g.a * ‖x - g.A‖ ^ 2)) * (g.a * (2 * (x.ofLp k - g.A.ofLp k)))) = 2 * g.a * ((x.ofLp k - g.A.ofLp k) * (g.c * rexp (-(g.a * ‖x - g.A‖ ^ 2)))) -/ ring
def G.ki (g h : G) := g.ov h*(2*(g.a*h.a/(g.a+h.a))*(3-2*(g.a*h.a/(g.a+h.a))*‖g.A-h.A‖^2))
lemma kin_gs {g h : G} (p : 0 < g.a) (q : 0 < h.a) : kin (gs g) (gs h) = g.ki h := by
  have this (k) : ip (pd k (gs g)) (pd k (gs h)) = g.ov h*(2*g.a*h.a*(g.a+h.a)-(2*g.a*h.a*(g.A k-h.A k))^2)/(g.a+h.a)^2 := by
    have d (x) := pd_der k (pd k (gs h)) x; simp only [pd_gs q] at d
    --> d : ∀ (x : Space), HasDerivAt (fun t => -2 * h.a * (((x + t • ek k).ofLp k - h.A.ofLp k) * (gs h) (x + t • ek k))) (((pd k) ((pd k) (gs h))) x) 0
    have d (x) := (d x).unique (((der_c k x h.A).mul (pd_der k (gs h) x)).const_mul _)
    --> d : ∀ (x : Space), ((pd k) ((pd k) (gs h))) x = -2 * h.a * (1 * (gs h) (x + 0 • ek k) + ((x + 0 • ek k).ofLp k - h.A.ofLp k) * ((pd k) (gs h)) x)
    have a : h.a•sm (pd k (gs g)) (gs h) - g.a•sm (gs g) (pd k (gs h)) = (2*g.a*h.a*(g.A k-h.A k))•sm (gs g) (gs h) := by ext; simp [pd_gs p, pd_gs q]; /-> x✝ : Space  ⊢ -(h.a * (2 * g.a * ((x✝.ofLp k - g.A.ofLp k) * (gs g) x✝) * (gs h) x✝)) + g.a * ((gs g) x✝ * (2 * h.a * ((x✝.ofLp k - h.A.ofLp k) * (gs h) x✝))) = 2 * g.a * h.a * (g.A.ofLp k - h.A.ofLp k) * ((gs g) x✝ * (gs h) x✝) -/ ring
    have b : h.a•sm (pd k (gs g)) (pd k (gs h)) - g.a•sm (gs g) (pd k (pd k (gs h))) = (2*g.a*h.a*(g.A k-h.A k))•sm (gs g) (pd k (gs h))+(2*g.a*h.a)•sm (gs g) (gs h) := by ext; simp [pd_gs p, d]; /-> x✝ : Space  ⊢ -(h.a * (2 * g.a * ((x✝.ofLp k - g.A.ofLp k) * (gs g) x✝) * ((pd k) (gs h)) x✝)) + g.a * ((gs g) x✝ * (2 * h.a * ((gs h) x✝ + (x✝.ofLp k - h.A.ofLp k) * ((pd k) (gs h)) x✝))) = 2 * g.a * h.a * (g.A.ofLp k - h.A.ofLp k) * ((gs g) x✝ * ((pd k) (gs h)) x✝) + 2 * g.a * h.a * ((gs g) x✝ * (gs h) x✝) -/ ring
    apply congrArg I1 at a; apply congrArg I1 at b
    --> a : I1 (h.a • (sm ((pd k) (gs g))) (gs h) - g.a • (sm (gs g)) ((pd k) (gs h))) = I1 (… • (sm (gs g)) (gs h))
    --> b : I1 (… - …) = I1 (… + …)
    simp only [map_sub, map_add, map_smul, ip_I, ip_pd k (gs g), ip_gs p q, smul_eq_mul] at a b
    --> a : h.a * (ip ((pd k) (gs g))) (gs h) - g.a * -(ip ((pd k) (gs g))) (gs h) = 2 * g.a * h.a * (g.A.ofLp k - h.A.ofLp k) * g.ov h
    --> b : h.a * (ip ((pd k) (gs g))) ((pd k) (gs h)) - g.a * -(ip ((pd k) (gs g))) ((pd k) (gs h)) = 2 * g.a * h.a * (g.A.ofLp k - h.A.ofLp k) * -(ip ((pd k) (gs g))) (gs h) + 2 * g.a * h.a * g.ov h
    rw [eq_div_iff (by positivity)]; /-> ⊢ … * (g.a + h.a) ^ 2 = … -/ linear_combination (g.a+h.a)*b-(2*g.a*h.a*(g.A k-h.A k))*a
  simp only [kin_def, this, Fin.sum_univ_three, G.ki, nsq, PiLp.sub_apply]; field_simp; /-> ⊢ g.ov h * (g.a + h.a - 2 * g.a * h.a * (g.A.ofLp 0 - h.A.ofLp 0) ^ 2 + (g.a + h.a - 2 * g.a * h.a * (g.A.ofLp 1 - h.A.ofLp 1) ^ 2) + (g.a + h.a - 2 * g.a * h.a * (g.A.ofLp 2 - h.A.ofLp 2) ^ 2)) = g.ov h * ((g.a + h.a) * 3 - 2 * g.a * h.a * ((g.A.ofLp 0 - h.A.ofLp 0) ^ 2 + (g.A.ofLp 1 - h.A.ofLp 1) ^ 2 + (g.A.ofLp 2 - h.A.ofLp 2) ^ 2)) -/ ring
lemma hardy (f : S1) (hc : HasCompactSupport f) (A : Space) {e : ℝ} (he : 0 < e) : ∫ x, 1/(‖x-A‖^2+e)*(f x*f x) ≤ 4*kin f f := by
  have P (x : Space) : ‖x-A‖^2+e ≠ 0 := by positivity
  let u (k) : S1 := (hc.mul_left (f := fun x : Space => (x k-A k)/(‖x-A‖^2+e))).toSchwartzMap
    ((ContDiff.div (by fun_prop) (((contDiff_id.sub contDiff_const).norm_sq ℝ).add contDiff_const) P).mul f.smooth')
  have ua (k x) : u k x = (x k-A k)/(‖x-A‖^2+e)*f x := rfl
  have d (k x) := (pd_der k (u k) x).unique (((der_c k x A).div ((der_n k x A).add_const e) (P _)).mul (pd_der k f x))
  --> d : ∀ (k : Fin 3) (x : Space), ((pd k) (u k)) x = (1 * (‖x + 0 • ek k - A‖ ^ 2 + e) - ((x + 0 • ek k).ofLp k - A.ofLp k) * (2 * (x.ofLp k - A.ofLp k))) / (‖x + 0 • ek k - A‖ ^ 2 + e) ^ 2 * f (x + 0 • ek k) + ((fun t => (x + t • ek k).ofLp k - A.ofLp k) / fun x_1 => ‖x + x_1 • ek k - A‖ ^ 2 + e) 0 * ((pd k) f) x
  let R : S1 := ∑ k, ((4:ℝ)•sm (pd k f) (pd k f) + (2:ℝ)•(sm f (pd k (u k))+sm (pd k f) (u k)))
  have : I1 R = 4*kin f f := by simp [R, ip_I, ip_pd _ f, kin_def, mul_sum]
  rw [← this]
  --> ⊢ ∫ (x : Space), 1 / (‖x - A‖ ^ 2 + e) * (f x * f x) ≤ I1 R
  refine integral_mono_of_nonneg (.of_forall fun x => mul_nonneg (by positivity) (mul_self_nonneg _)) R.integrable (.of_forall fun x => ?_)
  --> x : Space  ⊢ (fun x => 1 / (‖x - A‖ ^ 2 + e) * (f x * f x)) x ≤ R x
  have : R x = 1/(‖x-A‖^2+e)*(f x*f x) + (∑ k, (2*pd k f x+u k x)^2 + 5*e*(f x/(‖x-A‖^2+e))^2) := by
    have := P x
    --> this : ‖x - A‖ ^ 2 + e ≠ 0
    simp [R, Fin.sum_univ_three, d, ua]; field_simp; simp only [nsq, PiLp.sub_apply]; ring
  exact this ▸ le_add_of_nonneg_right (by positivity)
def Ph (r t : ℝ) := ∫ u in (0:ℝ)..t, exp (-r*u^2)
lemma Ph_der (r t) : HasDerivAt (Ph r) (exp (-r*t^2)) t := (Continuous.integral_hasStrictDerivAt (f := fun u => exp (-r*u^2)) (by fun_prop) 0 t).hasDerivAt
def fe (s r : ℝ) := 2/√π*Ph r (√s)⁻¹
def G.co (g h : G) := g.q*h.q*fe (1/g.a+1/h.a) (‖g.A-h.A‖^2)
lemma ig_sing {f : Space → ℝ} (hi : Integrable f) {C} (hb : ∀ x, ‖f x‖ ≤ C) {k : ℕ} (hk : k < 3) : Integrable fun x => f x*(‖x‖^k)⁻¹ := by
  have m : AEStronglyMeasurable (fun x => f x*(‖x‖^k)⁻¹) := hi.1.mul (Measurable.aestronglyMeasurable (by fun_prop))
  rw [← integrableOn_univ, ← Set.union_compl_self (Metric.ball 0 1)]
  --> ⊢ IntegrableOn (fun x => f x * (‖x‖ ^ k)⁻¹) (Metric.ball 0 1 ∪ (Metric.ball 0 1)ᶜ) volume
  refine IntegrableOn.union (integrableOn_ball_of_norm_le_rpow (C := C) (α := k) (by simp) (by simpa using hk) (.of_forall fun x => ?_) m) (hi.restrict.mono m.restrict (ae_restrict_of_forall_mem measurableSet_ball.compl fun x hx => ?_))
  --> x : Space  ⊢ ‖f x * (‖x‖ ^ k)⁻¹‖ ≤ C * ‖x‖ ^ (-↑k)
  · simp; gcongr; /-> ⊢ |f x| ≤ C -/ exact hb x
  --> x : Space;  hx : x ∈ (Metric.ball 0 1)ᶜ  ⊢ ‖f x * (‖x‖ ^ k)⁻¹‖ ≤ ‖f x‖
  · simp at hx ⊢; /-> hx : 1 ≤ ‖x‖  ⊢ |f x| * (‖x‖ ^ k)⁻¹ ≤ |f x| -/ exact mul_le_of_le_one_right (abs_nonneg _) (inv_le_one_of_one_le₀ (one_le_pow₀ hx))
lemma lap {f w : Space → ℝ} {K : ℝ → Space → ℝ} (hf : Continuous f) (hK : Continuous fun p : Space × ℝ => K p.2 p.1) (K0 : ∀ s x, 0 ≤ K s x) (hw : ∀ x, x ≠ 0 → 0 < w x ∧ ∫ s in Set.Ioi 0, K s x = w x) (hi : Integrable fun x => f x*w x) :
    ∫ x, f x*w x = ∫ s in Set.Ioi 0, ∫ x, f x*K s x := by
  have h := (Measure.ae_ne (volume : Measure Space) 0).mono hw
  --> h : ∀ᵐ (x : Space), 0 < w x ∧ ∫ (s : ℝ) in Set.Ioi 0, K s x = w x
  rw [← integral_integral_swap]
  --> ⊢ ∫ (x : Space), f x * w x = ∫ (x : Space), ∫ (y : ℝ) in Set.Ioi 0, f x * K y x
  · exact integral_congr_ae (h.mono fun x h => by simp [integral_const_mul, h.2])
  --> ⊢ Integrable (Function.uncurry fun x s => f x * K s x) (volume.prod (volume.restrict (Set.Ioi 0)))
  refine (integrable_prod_iff (by exact ((hf.comp continuous_fst).mul hK).aestronglyMeasurable)).2 ⟨h.mono fun x h => ?_, hi.norm.congr (h.mono fun x h => ?_)⟩
  --> x : Space;  h : 0 < w x ∧ ∫ (s : ℝ) in Set.Ioi 0, K s x = w x
  --> ⊢ Integrable (fun y => Function.uncurry (fun x s => f x * K s x) (x, y)) (volume.restrict (Set.Ioi 0))
  · exact (Integrable.of_integral_ne_zero (h.2 ▸ h.1.ne')).const_mul (f x)
  --> x : Space;  h : 0 < w x ∧ ∫ (s : ℝ) in Set.Ioi 0, K s x = w x
  --> ⊢ (fun a => ‖f a * w a‖) x = (fun x => ∫ (y : ℝ) in Set.Ioi 0, ‖Function.uncurry (fun x s => f x * K s x) (x, y)‖) x
  · simp [abs_of_nonneg (K0 _ _), integral_const_mul, h.2, abs_of_pos h.1]
lemma G.igs {g : G} (p : 0 < g.a) : Integrable fun x => g.f x*‖x‖⁻¹ := by
  simpa [gs_ap p] using ig_sing (gs g).integrable ((gs g).norm_le_seminorm ℝ) (k := 1) (by simp)
lemma G.nuc0 {g : G} (p : 0 < g.a) : ∫ x, g.f x*‖x‖⁻¹ = g.q*fe (1/g.a) (‖g.A‖^2) := by
  rw [lap (K := fun s x => 2/√π*gk (s^2) 0 x) g.cont (by unfold gk; fun_prop) (fun _ _ => by unfold gk; positivity) ?_ (G.igs p)]
  swap
  --> ⊢ ∀ (x : Space), x ≠ 0 → 0 < ‖x‖⁻¹ ∧ ∫ (s : ℝ) in Set.Ioi 0, 2 / √π * gk (s ^ 2) 0 x = ‖x‖⁻¹
  · intro x hx; have := norm_pos_iff.2 hx; refine ⟨by positivity, ?_⟩
    --> x : Space;  hx : x ≠ 0;  this : 0 < ‖x‖  ⊢ ∫ (s : ℝ) in Set.Ioi 0, 2 / √π * gk (s ^ 2) 0 x = ‖x‖⁻¹
    simp only [gk, zero_sub, norm_neg, show ∀ s : ℝ, -s^2*‖x‖^2 = -‖x‖^2*s^2 from fun _ => by ring, integral_const_mul, integral_gaussian_Ioi]
    --> ⊢ 2 / √π * (√(π / ‖x‖ ^ 2) / 2) = ‖x‖⁻¹
    rw [sqrt_div pi_pos.le, sqrt_sq this.le]; /-> ⊢ 2 / √π * (√π / ‖x‖ / 2) = ‖x‖⁻¹ -/ field_simp
  --> ⊢ ∫ (s : ℝ) in Set.Ioi 0, ∫ (x : Space), g.f x * (2 / √π * gk (s ^ 2) 0 x) = g.q * fe (1 / g.a) (‖g.A‖ ^ 2)
  have e (s : ℝ) : ∫ x, g.f x*(2/√π*gk (s^2) 0 x) = g.q*(2/√π)*(exp (-‖g.A‖^2*(√g.a*(s/√(s^2+g.a)))^2)*(√g.a*(g.a/(s^2+g.a)/√(s^2+g.a)))) := by
    simp only [mul_comm (g.f _), mul_assoc (2/√π), integral_const_mul]; rw [G.conv (by positivity), mul_pow, div_pow, sq_sqrt p.le, sq_sqrt (by positivity)]
    --> ⊢ 2 / √π * (cv (s ^ 2) g).f 0 = g.q * (2 / √π) * (rexp (-‖g.A‖ ^ 2 * (g.a * (s ^ 2 / (s ^ 2 + g.a)))) * …)
    simp only [G.f, G.cv, G.q, vol, sqrt_div pi_pos.le, zero_sub, norm_neg]; /-> ⊢ 2 / √π * (g.c * (π / (s ^ 2 + g.a) * (√π / √(s ^ 2 + g.a))) * rexp (-(s ^ 2 * g.a / (s ^ 2 + g.a)) * ‖g.A‖ ^ 2)) = g.c * (π / g.a * (√π / √g.a)) * (2 / √π) * … -/ field_simp
  simp only [e, integral_const_mul]
  --> ⊢ g.q * (2 / √π) * ∫ (a : ℝ) in Set.Ioi 0, rexp (-‖g.A‖ ^ 2 * (√g.a * (a / √(a ^ 2 + g.a))) ^ 2) * (√g.a * (g.a / (a ^ 2 + g.a) / √(a ^ 2 + g.a))) = g.q * fe (1 / g.a) (‖g.A‖ ^ 2)
  rw [integral_Ioi_of_hasDerivAt_of_nonneg' (g := fun s => Ph (‖g.A‖^2) (√g.a*(s/√(s^2+g.a)))) (l := Ph (‖g.A‖^2) (√g.a*1))]
  --> ⊢ g.q * (2 / √π) * (Ph (‖g.A‖ ^ 2) (√g.a * 1) - Ph (‖g.A‖ ^ 2) (√g.a * (0 / √(0 ^ 2 + g.a)))) = g.q * fe (1 / g.a) (‖g.A‖ ^ 2)
  · simp [fe, Ph, mul_assoc]
  --> ⊢ ∀ x ∈ Set.Ici 0, HasDerivAt (fun s => Ph (‖g.A‖ ^ 2) (√g.a * (s / √(s ^ 2 + g.a)))) (rexp (-‖g.A‖ ^ 2 * (√g.a * (x / √(x ^ 2 + g.a))) ^ 2) * (√g.a * (g.a / (x ^ 2 + g.a) / √(x ^ 2 + g.a)))) x
  · intro s _; have q : 0 < s^2+g.a := by positivity
    --> s : ℝ;  a✝ : s ∈ Set.Ici 0
    --> ⊢ HasDerivAt … (rexp (-‖g.A‖ ^ 2 * (√g.a * (s / √(s ^ 2 + g.a))) ^ 2) * (√g.a * (g.a / (s ^ 2 + g.a) / √(s ^ 2 + g.a)))) s
    refine (Ph_der _ _).comp s (HasDerivAt.const_mul _ (((hasDerivAt_id' s).div (((hasDerivAt_pow 2 s).add_const g.a).sqrt q.ne') (by positivity)).congr_deriv ?_))
    --> ⊢ (1 * √(s ^ 2 + g.a) - s * (↑2 * s ^ (2 - 1) / (2 * √(s ^ 2 + g.a)))) / √(s ^ 2 + g.a) ^ 2 = g.a / (s ^ 2 + g.a) / √(s ^ 2 + g.a)
    simp; field_simp; rw [sq_sqrt q.le]; /-> ⊢ (s ^ 2 + g.a) * (s ^ 2 + g.a - s ^ 2) = g.a * (s ^ 2 + g.a) -/ ring
  --> ⊢ ∀ x ∈ Set.Ioi 0, 0 ≤ rexp (-‖g.A‖ ^ 2 * (√g.a * (x / √(x ^ 2 + g.a))) ^ 2) * (√g.a * (g.a / (x ^ 2 + g.a) / √(x ^ 2 + g.a)))
  · intros; /-> x✝ : ℝ;  a✝ : x✝ ∈ Set.Ioi 0  ⊢ 0 ≤ rexp (-‖g.A‖ ^ 2 * (√g.a * (x✝ / √(x✝ ^ 2 + g.a))) ^ 2) * (√g.a * (g.a / (x✝ ^ 2 + g.a) / √(x✝ ^ 2 + g.a))) -/ positivity
  --> ⊢ Filter.Tendsto (fun s => Ph (‖g.A‖ ^ 2) (√g.a * (s / √(s ^ 2 + g.a)))) Filter.atTop (𝓝 (Ph (‖g.A‖ ^ 2) (√g.a * 1)))
  refine (Ph_der _ _).continuousAt.tendsto.comp (Filter.Tendsto.const_mul _ ?_)
  --> ⊢ Filter.Tendsto (fun s => s / √(s ^ 2 + g.a)) Filter.atTop (𝓝 1)
  have := ((((tendsto_const_nhds (x := g.a)).div_atTop (Filter.tendsto_pow_atTop (α := ℝ) two_ne_zero)).const_add 1).sqrt).inv₀ (by simp)
  --> this : Filter.Tendsto (fun x => (√(1 + g.a / x ^ 2))⁻¹) Filter.atTop (𝓝 (√(1 + 0))⁻¹)
  simp only [add_zero, sqrt_one, inv_one] at this
  --> this : Filter.Tendsto (fun x => (√(1 + g.a / x ^ 2))⁻¹) Filter.atTop (𝓝 1)
  refine this.congr' ((Filter.eventually_gt_atTop 0).mono fun s hs => ?_)
  --> s : ℝ;  hs : 0 < s  ⊢ (√(1 + g.a / s ^ 2))⁻¹ = (fun s => s / √(s ^ 2 + g.a)) s
  dsimp only; /-> ⊢ (√(1 + g.a / s ^ 2))⁻¹ = s / √(s ^ 2 + g.a) -/ rw [one_add_div (by positivity), sqrt_div (by positivity), sqrt_sq hs.le, inv_div]
def FT : S1 →ₗ[ℝ] 𝓢(Space,ℂ) where
  toFun f := 𝓕 (SchwartzMap.postcompCLM Complex.ofRealCLM f)
  map_add' := by simp
  map_smul' := by simp
lemma FT_ip (f g) : ip f g = ∫ x, inner ℝ (FT f x) (FT g x) ∧ Integrable fun x => inner ℝ (FT f x) (FT g x) := by
  have i : Integrable fun x => inner ℂ (FT f x) (FT g x) := (FT g).integrable.mul_bdd (by fun_prop) (.of_forall fun x => by simpa using (FT f).norm_le_seminorm ℝ x)
  refine ⟨?_, i.re⟩
  --> ⊢ (ip f) g = ∫ (x : Space), inner ℝ ((FT f) x) ((FT g) x)
  refine Eq.trans ?_ (integral_re i).symm
  --> ⊢ (ip f) g = RCLike.re (∫ (x : Space), inner ℂ ((FT f) x) ((FT g) x))
  erw [SchwartzMap.integral_inner_fourier_fourier]
  --> ⊢ (ip f) g = RCLike.re (∫ (x : Space), inner ℂ (((SchwartzMap.postcompCLM Complex.ofRealCLM) f) x) (((SchwartzMap.postcompCLM Complex.ofRealCLM) g) x))
  simp [← Complex.ofReal_mul, integral_complex_ofReal, ip_def, mul_comm]
lemma FT_pd (k f x) : FT (pd k f) x = (2*π*Complex.I)*(x k*FT f x) := by
  have : SchwartzMap.postcompCLM Complex.ofRealCLM (pd k f) = ∂_{ek k} (SchwartzMap.postcompCLM Complex.ofRealCLM f) := by
    ext x; /-> ⊢ (… ((pd k) f)) x = (∂_{ek k} …) x -/ exact (congr($((Complex.ofRealCLM.hasFDerivAt.comp x (f.hasFDerivAt x)).fderiv) (ek k))).symm
  --> this : (SchwartzMap.postcompCLM Complex.ofRealCLM) ((pd k) f) = ∂_{ek k} ((SchwartzMap.postcompCLM Complex.ofRealCLM) f)
  simp only [FT, LinearMap.coe_mk, AddHom.coe_mk, this, SchwartzMap.fourier_lineDerivOp_eq, smul_apply]
  --> ⊢ (2 * ↑π * Complex.I) • ((SchwartzMap.smulLeftCLM ℂ fun x => inner ℝ x (ek k)) (𝓕 ((SchwartzMap.postcompCLM Complex.ofRealCLM) f))) x = 2 * ↑π * Complex.I * (↑(x.ofLp k) * (𝓕 ((SchwartzMap.postcompCLM Complex.ofRealCLM) f)) x)
  rw [SchwartzMap.smulLeftCLM_apply_apply (by fun_prop)]; /-> ⊢ (2 * ↑π * Complex.I) • inner ℝ x (ek k) • … = 2 * ↑π * Complex.I * (↑(x.ofLp k) * (𝓕 ((SchwartzMap.postcompCLM Complex.ofRealCLM) f)) x) -/ simp [EuclideanSpace.inner_single_right]
lemma Cb_ig (f g) : Integrable fun x => inner ℝ (FT f x) (FT g x)*(‖x‖^2)⁻¹ :=
  ig_sing (FT_ip f g).2 (fun x => (norm_inner_le_norm _ _).trans (mul_le_mul ((FT f).norm_le_seminorm ℝ x) ((FT g).norm_le_seminorm ℝ x) (by simp) (by simp))) (by simp)
def Cb : S1 →ₗ[ℝ] S1 →ₗ[ℝ] ℝ := .mk₂ ℝ (fun f g => (∫ x, inner ℝ (FT f x) (FT g x)*(‖x‖^2)⁻¹)/(4*π^2))
  (fun _ _ _ => by simp only [map_add, add_apply, inner_add_left, add_mul, integral_add (Cb_ig _ _) (Cb_ig _ _), add_div])
  (fun _ _ _ => by simp only [map_smul, smul_apply, real_inner_smul_left, mul_assoc, integral_const_mul, smul_eq_mul, mul_div_assoc])
  (fun _ _ _ => by simp only [map_add, add_apply, inner_add_right, add_mul, integral_add (Cb_ig _ _) (Cb_ig _ _), add_div])
  (fun _ _ _ => by simp only [map_smul, smul_apply, real_inner_smul_right, mul_assoc, integral_const_mul, smul_eq_mul, mul_div_assoc])
lemma Cb_def (f g) : Cb f g = (∫ x, inner ℝ (FT f x) (FT g x)*(‖x‖^2)⁻¹)/(4*π^2) := rfl
lemma Cb_comm (f g) : Cb f g = Cb g f := by simp only [Cb_def, real_inner_comm]
lemma Cb_dual (f g) : 2*ip f g ≤ Cb f f + kin g g := by
  have i := integrable_finset_sum univ fun k _ => (FT_ip (pd k g) (pd k g)).2
  --> i : Integrable (fun a => ∑ i, inner ℝ ((FT ((pd i) g)) a) ((FT ((pd i) g)) a)) volume
  simp only [kin_def, (FT_ip _ _).1]
  --> ⊢ 2 * ∫ (x : Space), inner ℝ ((FT f) x) ((FT g) x) ≤ (Cb f) f + ∑ x, ∫ (x_1 : Space), inner ℝ ((FT ((pd x) g)) x_1) ((FT ((pd x) g)) x_1)
  rw [Cb_def, ← integral_div, ← integral_const_mul, ← integral_finset_sum _ fun _ _ => (FT_ip _ _).2, ← integral_add ((Cb_ig f f).div_const _) i]
  --> ⊢ ∫ (a : Space), 2 * inner ℝ ((FT f) a) ((FT g) a) ≤ ∫ (a : Space), inner ℝ ((FT f) a) ((FT f) a) * (‖a‖ ^ 2)⁻¹ / (4 * π ^ 2) + ∑ i, inner ℝ ((FT ((pd i) g)) a) ((FT ((pd i) g)) a)
  refine integral_mono_ae ((FT_ip f g).2.const_mul _) (((Cb_ig f f).div_const _).add i) ((Measure.ae_ne _ 0).mono fun x hx => ?_)
  --> x : Space;  hx : x ≠ 0  ⊢ (fun a => 2 * inner ℝ ((FT f) a) ((FT g) a)) x ≤ (fun a => …) x
  have := norm_pos_iff.2 hx
  --> this : 0 < ‖x‖
  have e : ∑ k, ‖FT (pd k g) x‖^2 = 4*π^2*‖x‖^2*‖FT g x‖^2 := by rw [nsq]; simp [FT_pd, mul_pow, Fin.sum_univ_three]; /-> ⊢ 2 ^ 2 * π ^ 2 * (x.ofLp 0 ^ 2 * ‖(FT g) x‖ ^ 2) + 2 ^ 2 * π ^ 2 * (x.ofLp 1 ^ 2 * ‖(FT g) x‖ ^ 2) + 2 ^ 2 * π ^ 2 * (x.ofLp 2 ^ 2 * ‖(FT g) x‖ ^ 2) = 4 * π ^ 2 * (x.ofLp 0 ^ 2 + x.ofLp 1 ^ 2 + x.ofLp 2 ^ 2) * ‖(FT g) x‖ ^ 2 -/ ring
  simp only [real_inner_self_eq_norm_sq, e]; grw [real_inner_le_norm]
  --> ⊢ 2 * (‖(FT f) x‖ * ‖(FT g) x‖) ≤ ‖(FT f) x‖ ^ 2 * (‖x‖ ^ 2)⁻¹ / (4 * π ^ 2) + 4 * π ^ 2 * ‖x‖ ^ 2 * ‖(FT g) x‖ ^ 2
  field_simp; /-> ⊢ 2 * ‖(FT f) x‖ * ‖(FT g) x‖ * ‖x‖ ^ 2 * 4 * π ^ 2 ≤ ‖(FT f) x‖ ^ 2 + ‖(FT g) x‖ ^ 2 * ‖x‖ ^ 4 * 4 ^ 2 * π ^ 4 -/ nlinarith [sq_nonneg (‖FT f x‖-4*π^2*‖x‖^2*‖FT g x‖)]
lemma Cb_nn (f) : 0 ≤ Cb f f := by simpa using Cb_dual f 0
lemma cgau {a : ℝ} (p : 0 < a) (w : Space) : ∫ v : Space, Complex.exp (-a*‖v‖^2+(-2*π*Complex.I)*inner ℝ w v) = (vol a*exp (-π^2*‖w‖^2/a) : ℝ) := by
  rw [GaussianFourier.integral_cexp_neg_mul_sq_norm_add (by simpa), ← vol_eq p, Complex.ofReal_mul, Complex.ofReal_cpow (by positivity)]
  --> ⊢ (↑π / ↑a) ^ (↑(Module.finrank ℝ Space) / 2) * Complex.exp ((-2 * ↑π * Complex.I) ^ 2 * ↑‖w‖ ^ 2 / (4 * ↑a)) = ↑(π / a) ^ ↑(3 / 2) * ↑(rexp (-π ^ 2 * ‖w‖ ^ 2 / a))
  push_cast; congr 2
  --> ⊢ ↑(Module.finrank ℝ Space) / 2 = 3 / 2
  · simp
  --> ⊢ (-2 * ↑π * Complex.I) ^ 2 * ↑‖w‖ ^ 2 / (4 * ↑a) = -↑π ^ 2 * ↑‖w‖ ^ 2 / ↑a
  · simp [mul_pow]; /-> ⊢ -(2 ^ 2 * ↑π ^ 2 * ↑‖w‖ ^ 2) / (4 * ↑a) = -(↑π ^ 2 * ↑‖w‖ ^ 2) / ↑a -/ ring
lemma FT_gs {g : G} (p : 0 < g.a) (x) : FT (gs g) x = g.q*Complex.exp ((-π^2*‖x‖^2/g.a:ℝ)+(-2*π*Complex.I)*inner ℝ g.A x) := by
  change 𝓕 (fun y => (gs g y : ℂ)) x = _
  --> ⊢ 𝓕 (fun y => ↑((gs g) y)) x = …
  rw [fourier_eq', ← integral_add_right_eq_self _ g.A]
  --> ⊢ ∫ (x_1 : Space), Complex.exp (↑(-2 * π * inner ℝ (x_1 + g.A) x) * Complex.I) • ↑((gs g) (x_1 + g.A)) ∂volume = …
  trans ∫ v : Space, (g.c*Complex.exp ((-2*π*Complex.I)*inner ℝ g.A x))*Complex.exp (-g.a*‖v‖^2+(-2*π*Complex.I)*inner ℝ x v)
  --> ⊢ … = ∫ (v : Space), ↑g.c * Complex.exp (-2 * ↑π * Complex.I * ↑(inner ℝ g.A x)) * Complex.exp (-↑g.a * ↑‖v‖ ^ 2 + -2 * ↑π * Complex.I * ↑(inner ℝ x v))
  · congr 1; ext v; simp only [gs_ap p, G.f, add_sub_cancel_right, inner_add_left, real_inner_comm x v, smul_eq_mul]; push_cast; simp only [mul_add, add_mul, Complex.exp_add]; /-> v : Space  ⊢ Complex.exp (-2 * ↑π * ↑(inner ℝ x v) * Complex.I) * Complex.exp (-2 * ↑π * ↑(inner ℝ g.A x) * Complex.I) * (↑g.c * Complex.exp (-↑g.a * ↑‖v‖ ^ 2)) = … * (Complex.exp (-↑g.a * ↑‖v‖ ^ 2) * Complex.exp (-2 * ↑π * Complex.I * ↑(inner ℝ x v))) -/ ring_nf
  --> ⊢ ∫ (v : Space), ↑g.c * Complex.exp (-2 * ↑π * Complex.I * ↑(inner ℝ g.A x)) * Complex.exp (-↑g.a * ↑‖v‖ ^ 2 + -2 * ↑π * Complex.I * ↑(inner ℝ x v)) = …
  · rw [integral_const_mul, cgau p, G.q, Complex.exp_add]; push_cast; /-> ⊢ … * (↑(vol g.a) * Complex.exp (-↑π ^ 2 * ↑‖x‖ ^ 2 / ↑g.a)) = ↑g.c * ↑(vol g.a) * (Complex.exp (-↑π ^ 2 * ↑‖x‖ ^ 2 / ↑g.a) * Complex.exp (-2 * ↑π * Complex.I * ↑(inner ℝ g.A x))) -/ ring
lemma Cb_gs {g h : G} (p : 0 < g.a) (q : 0 < h.a) : Cb (gs g) (gs h) = g.co h/(4*π) := by
  rw [Cb_def, lap (K := fun s x => π^2*exp (-(π^2*‖x‖^2)*s)) (by fun_prop) (by fun_prop) (fun _ _ => by positivity) ?_ (Cb_ig _ _)]
  swap
  --> ⊢ ∀ (x : Space), x ≠ 0 → 0 < (‖x‖ ^ 2)⁻¹ ∧ ∫ (s : ℝ) in Set.Ioi 0, π ^ 2 * rexp (-(π ^ 2 * ‖x‖ ^ 2) * s) = (‖x‖ ^ 2)⁻¹
  · intro x hx; have := norm_pos_iff.2 hx; refine ⟨by positivity, ?_⟩
    --> x : Space;  hx : x ≠ 0;  this : 0 < ‖x‖
    --> ⊢ ∫ (s : ℝ) in Set.Ioi 0, π ^ 2 * rexp (-(π ^ 2 * ‖x‖ ^ 2) * s) = (‖x‖ ^ 2)⁻¹
    rw [integral_const_mul, integral_exp_mul_Ioi (by simp; positivity)]; simp; /-> ⊢ π ^ 2 * ((‖x‖ ^ 2)⁻¹ * (π ^ 2)⁻¹) = (‖x‖ ^ 2)⁻¹ -/ field_simp
  --> ⊢ (∫ (s : ℝ) in Set.Ioi 0, ∫ (x : Space), inner ℝ ((FT (gs g)) x) ((FT (gs h)) x) * (π ^ 2 * rexp (-(π ^ 2 * ‖x‖ ^ 2) * s))) / (4 * π ^ 2) = g.co h / (4 * π)
  obtain ⟨b,hb⟩ : ∃ b, b = 1/g.a+1/h.a := ⟨_,rfl⟩
  have b0 : 0 < b := by rw [hb]; /-> ⊢ 0 < 1 / g.a + 1 / h.a -/ positivity
  rw [setIntegral_congr_fun measurableSet_Ioi (g := fun s => (g.q*h.q*2*π/√π)*(exp (-‖g.A-h.A‖^2*(√(s+b))⁻¹^2)*(1/(2*√(s+b))/√(s+b)^2))), integral_const_mul,
    integral_Ioi_of_hasDerivAt_of_nonneg' (g := fun s => -Ph (‖g.A-h.A‖^2) (√(s+b))⁻¹) (l := -Ph (‖g.A-h.A‖^2) 0)]
  --> ⊢ g.q * h.q * 2 * π / √π * (-Ph (‖g.A - h.A‖ ^ 2) 0 - -Ph (‖g.A - h.A‖ ^ 2) (√(0 + b))⁻¹) / (4 * π ^ 2) = g.co h / (4 * π)
  · rw [G.co, ← hb]; simp [fe, Ph]; /-> ⊢ (g.q * h.q * 2 * π / √π * ∫ (u : ℝ) in 0..(√b)⁻¹, rexp (-(‖g.A - h.A‖ ^ 2 * u ^ 2))) / (4 * π ^ 2) = g.q * h.q * (2 / √π * ∫ (u : ℝ) in 0..(√b)⁻¹, rexp (-(‖g.A - h.A‖ ^ 2 * u ^ 2))) / (4 * π) -/ field_simp
  --> ⊢ ∀ x ∈ Set.Ici 0, HasDerivAt (fun s => -Ph (‖g.A - h.A‖ ^ 2) (√(s + b))⁻¹) (rexp (-‖g.A - h.A‖ ^ 2 * (√(x + b))⁻¹ ^ 2) * (1 / (2 * √(x + b)) / √(x + b) ^ 2)) x
  · intro s (hs : 0 ≤ s)
    --> s : ℝ;  hs : 0 ≤ s
    --> ⊢ HasDerivAt … (rexp (-‖g.A - h.A‖ ^ 2 * (√(s + b))⁻¹ ^ 2) * (1 / (2 * √(s + b)) / √(s + b) ^ 2)) s
    refine ((Ph_der _ _).comp s ((((hasDerivAt_id' s).add_const b).sqrt (by positivity)).inv (by positivity))).neg.congr_deriv ?_
    --> ⊢ -(rexp (-‖g.A - h.A‖ ^ 2 * (fun y => √(y + b))⁻¹ s ^ 2) * (-(1 / (2 * √(s + b))) / √(s + b) ^ 2)) = … * (1 / (2 * √(s + b)) / √(s + b) ^ 2)
    simp only [Pi.inv_apply]; /-> ⊢ -(… * (-(1 / (2 * √(s + b))) / √(s + b) ^ 2)) = rexp (-‖g.A - h.A‖ ^ 2 * (√(s + b))⁻¹ ^ 2) * (1 / (2 * √(s + b)) / √(s + b) ^ 2) -/ ring
  --> ⊢ ∀ x ∈ Set.Ioi 0, 0 ≤ rexp (-‖g.A - h.A‖ ^ 2 * (√(x + b))⁻¹ ^ 2) * (1 / (2 * √(x + b)) / √(x + b) ^ 2)
  · intros; /-> a✝ : x✝ ∈ Set.Ioi 0  ⊢ 0 ≤ rexp (-‖g.A - h.A‖ ^ 2 * (√(x✝ + b))⁻¹ ^ 2) * (1 / (2 * √(x✝ + b)) / √(x✝ + b) ^ 2) -/ positivity
  --> ⊢ Filter.Tendsto (fun s => -Ph (‖g.A - h.A‖ ^ 2) (√(s + b))⁻¹) Filter.atTop (𝓝 (-Ph (‖g.A - h.A‖ ^ 2) 0))
  · exact ((Ph_der _ _).continuousAt.tendsto.comp (tendsto_sqrt_atTop.comp (Filter.tendsto_atTop_add_const_right _ b Filter.tendsto_id)).inv_tendsto_atTop).neg
  --> ⊢ Set.EqOn (fun s => …) (fun s => g.q * h.q * 2 * π / √π * (rexp (-‖g.A - h.A‖ ^ 2 * (√(s + b))⁻¹ ^ 2) * (1 / (2 * √(s + b)) / √(s + b) ^ 2))) (Set.Ioi 0)
  intro s (hs : 0 < s)
  --> s : ℝ;  hs : 0 < s
  --> ⊢ (fun s => ∫ (x : Space), inner ℝ ((FT (gs g)) x) ((FT (gs h)) x) * (π ^ 2 * rexp (-(π ^ 2 * ‖x‖ ^ 2) * s))) s = (fun s => g.q * h.q * 2 * π / √π * (rexp (-‖g.A - h.A‖ ^ 2 * (√(s + b))⁻¹ ^ 2) * (1 / (2 * √(s + b)) / √(s + b) ^ 2))) s
  have a0 : 0 < π^2*(s+b) := by positivity
  have c := integral_re (GaussianFourier.integrable_cexp_neg_mul_sq_norm_add (b := (π^2*(s+b):ℝ)) a0 (-2*π*Complex.I) (h.A-g.A))
  --> c : ∫ (x : Space), RCLike.re (Complex.exp (-↑(π ^ 2 * (s + b)) * ↑‖x‖ ^ 2 + -2 * ↑π * Complex.I * ↑(inner ℝ (h.A - g.A) x))) = RCLike.re (∫ (x : Space), Complex.exp (-↑(π ^ 2 * (s + b)) * ↑‖x‖ ^ 2 + -2 * ↑π * Complex.I * ↑(inner ℝ (h.A - g.A) x)))
  rw [cgau a0] at c; simp only [RCLike.re_to_complex, Complex.ofReal_re] at c
  --> c : ∫ (x : Space), ….re = vol (π ^ 2 * (s + b)) * rexp (-π ^ 2 * ‖h.A - g.A‖ ^ 2 / (π ^ 2 * (s + b)))
  refine Eq.trans ?_ ((congrArg (g.q*h.q*π^2*·) c).trans ?_)
  --> ⊢ … = g.q * h.q * π ^ 2 * ∫ (x : Space), (Complex.exp (-↑(π ^ 2 * (s + b)) * ↑‖x‖ ^ 2 + -2 * ↑π * Complex.I * ↑(inner ℝ (h.A - g.A) x))).re
  · dsimp only; rw [← integral_const_mul]; congr 1; ext x
    --> x : Space  ⊢ … = g.q * h.q * π ^ 2 * …
    rw [Complex.inner, ← Complex.re_mul_ofReal, ← Complex.re_ofReal_mul]; congr 1
    --> ⊢ (FT (gs h)) x * (starRingEnd ℂ) ((FT (gs g)) x) * ↑… = ↑(g.q * h.q * π ^ 2) * Complex.exp …
    simp only [FT_gs p, FT_gs q, map_mul, ← Complex.exp_conj, map_add, map_neg, Complex.conj_ofReal, Complex.conj_I, map_ofNat, inner_sub_left, hb]; push_cast
    --> ⊢ ↑h.q * Complex.exp (-↑π ^ 2 * ↑‖x‖ ^ 2 / ↑h.a + -2 * ↑π * Complex.I * ↑(inner ℝ h.A x)) * (↑g.q * Complex.exp (-↑π ^ 2 * ↑‖x‖ ^ 2 / ↑g.a + -2 * ↑π * -Complex.I * ↑(inner ℝ g.A x))) * (↑π ^ 2 * Complex.exp (-(↑π ^ 2 * ↑‖x‖ ^ 2) * ↑s)) = ↑g.q * ↑h.q * ↑π ^ 2 * Complex.exp (-(↑π ^ 2 * (↑s + (1 / ↑g.a + 1 / ↑h.a))) * ↑‖x‖ ^ 2 + -2 * ↑π * Complex.I * (↑(inner ℝ h.A x) - ↑(inner ℝ g.A x)))
    have this (a b c x y z : ℂ) : a*x.exp*(b*y.exp)*(c*z.exp) = b*a*c*(x+y+z).exp := by simp only [Complex.exp_add]; /-> ⊢ … = b * a * c * (Complex.exp x * Complex.exp y * Complex.exp z) -/ ring
    rw [this]; congr 2; /-> ⊢ -↑π ^ 2 * ↑‖x‖ ^ 2 / ↑h.a + … + … + -(↑π ^ 2 * ↑‖x‖ ^ 2) * ↑s = … + … -/ ring
  --> ⊢ g.q * h.q * π ^ 2 * (vol (π ^ 2 * (s + b)) * rexp (-π ^ 2 * ‖h.A - g.A‖ ^ 2 / (π ^ 2 * (s + b)))) = …
  · dsimp only; rw [vol, show π/(π^2*(s+b)) = (π*(s+b))⁻¹ by field_simp, sqrt_inv, sqrt_mul pi_pos.le, inv_pow, sq_sqrt (by positivity), norm_sub_rev]; /-> ⊢ g.q * h.q * π ^ 2 * ((π * (s + b))⁻¹ * (√π * √(s + b))⁻¹ * rexp (-π ^ 2 * ‖g.A - h.A‖ ^ 2 / (π ^ 2 * (s + b)))) = g.q * h.q * 2 * π / √π * (rexp (-‖g.A - h.A‖ ^ 2 * (s + b)⁻¹) * (1 / (2 * √(s + b)) / (s + b))) -/ field_simp
open Function in
lemma poin1 {a : ℝ} (p : 0 < a) {f fd : ℝ → ℝ} (hd : ∀ x, HasDerivAt f (fd x) x) (h0 : f 0 = 0) (hc : Continuous fd)
    (hi : Integrable fun x => rexp (-a*x^2)*(fd x^2-2*a*f x^2)) : 0 ≤ ∫ x, rexp (-a*x^2)*(fd x^2-2*a*f x^2) := by
  have cf : Continuous f := continuous_iff_continuousAt.2 fun x => (hd x).continuousAt
  have d (x) (hx : x ≠ 0) := (((hasDerivAt_pow 2 x).const_mul (-a)).exp.mul ((hd x).pow 2)).div (hasDerivAt_id' x) hx
  --> d : ∀ (x : ℝ), x ≠ 0 → HasDerivAt ((fun x => rexp (-a * x ^ 2)) * f ^ 2 / fun x => x) (((rexp (-a * x ^ 2) * (-a * (↑2 * x ^ (2 - 1))) * (f ^ 2) x + rexp (-a * x ^ 2) * (↑2 * f x ^ (2 - 1) * fd x)) * x - ((fun x => rexp (-a * x ^ 2)) * f ^ 2) x * 1) / x ^ 2) x
  let Φ := fun x => rexp (-a*x^2)*f x^2/x
  have c : Continuous Φ := continuous_iff_continuousAt.2 fun x => by
    --> x : ℝ  ⊢ ContinuousAt Φ x
    by_cases hx : x = 0
    --> hx : x = 0
    · have := ((by fun_prop : Continuous fun x => rexp (-a*x^2)*f x).continuousAt).mul (continuousAt_dslope_same.2 (hd 0).differentiableAt)
      --> this : ContinuousAt ((fun x => rexp (-a * x ^ 2) * f x) * dslope f 0) 0
      rw [hx]; refine this.congr (.of_forall fun y => ?_)
      --> y : ℝ  ⊢ ((fun x => rexp (-a * x ^ 2) * f x) * dslope f 0) y = Φ y
      by_cases hy : y = 0
      --> hy : y = 0
      · simp [Φ, hy, h0]
      --> hy : ¬y = 0
      · simp [Φ, dslope_of_ne _ hy, slope, h0]; /-> ⊢ rexp (-(a * y ^ 2)) * f y * (y⁻¹ * f y) = rexp (-(a * y ^ 2)) * f y ^ 2 / y -/ ring
    --> hx : ¬x = 0
    · exact (d x hx).continuousAt
  have k (l u) (h : l ≤ u) (n : ∀ x ∈ Set.Ioo l u, x ≠ 0) := intervalIntegral.sub_le_integral_of_hasDeriv_right_of_le h c.continuousOn (fun x hx => (d x (n x hx)).hasDerivWithinAt) hi.integrableOn fun x hx => by
    --> l u : ℝ;  h : l ≤ u;  n : ∀ x ∈ Set.Ioo l u, x ≠ 0;  x : ℝ;  hx : x ∈ Set.Ioo l u
    --> ⊢ ((rexp (-a * x ^ 2) * (-a * (↑2 * x ^ (2 - 1))) * (f ^ 2) x + rexp (-a * x ^ 2) * (↑2 * f x ^ (2 - 1) * fd x)) * x - ((fun x => rexp (-a * x ^ 2)) * f ^ 2) x * 1) / x ^ 2 ≤ …
    have := n x hx
    --> this : x ≠ 0
    rw [div_le_iff₀ (by positivity)]; simp; /-> ⊢ (-(rexp (-(a * x ^ 2)) * (a * (2 * x)) * f x ^ 2) + rexp (-(a * x ^ 2)) * (2 * f x * fd x)) * x ≤ rexp (-(a * x ^ 2)) * (fd x ^ 2 - 2 * a * f x ^ 2) * x ^ 2 + rexp (-(a * x ^ 2)) * f x ^ 2 -/ nlinarith [mul_nonneg (exp_pos (-(a*x^2))).le (sq_nonneg (fd x*x-f x))]
  --> k : ∀ (l u : ℝ), l ≤ u → (∀ x ∈ Set.Ioo l u, x ≠ 0) → Φ u - Φ l ≤ ∫ (y : ℝ) in l..u, rexp (-a * y ^ 2) * (fd y ^ 2 - 2 * a * f y ^ 2)
  refine ge_of_tendsto (intervalIntegral_tendsto_integral hi Filter.tendsto_neg_atTop_atBot Filter.tendsto_id) ((Filter.eventually_gt_atTop 0).mono fun R hR => ?_)
  --> R : ℝ;  hR : 0 < R  ⊢ 0 ≤ ∫ (x : ℝ) in -R..id R, rexp (-a * x ^ 2) * (fd x ^ 2 - 2 * a * f x ^ 2)
  rw [← intervalIntegral.integral_add_adjacent_intervals (b := 0) hi.intervalIntegrable hi.intervalIntegrable]
  --> ⊢ 0 ≤ (∫ (x : ℝ) in -R..0, …) + ∫ (x : ℝ) in 0..id R, rexp (-a * x ^ 2) * (fd x ^ 2 - 2 * a * f x ^ 2)
  have h1 := k 0 R hR.le (by grind); have h2 := k (-R) 0 (by linarith) (by grind)
  --> h1 : Φ R - Φ 0 ≤ ∫ (y : ℝ) in 0..R, rexp (-a * y ^ 2) * (fd y ^ 2 - 2 * a * f y ^ 2)
  --> h2 : Φ 0 - Φ (-R) ≤ ∫ (y : ℝ) in -R..0, rexp (-a * y ^ 2) * (fd y ^ 2 - 2 * a * f y ^ 2)
  have : 0 ≤ Φ R := by positivity
  have : Φ (-R) ≤ 0 := div_nonpos_of_nonneg_of_nonpos (by positivity) (by linarith)
  simp only [id]; /-> ⊢ 0 ≤ … + ∫ (x : ℝ) in 0..R, … -/ linarith
def bc : S1 →ₗ[ℝ] Space →ᵇ ℝ := (SchwartzMap.toBoundedContinuousFunctionCLM ℝ Space ℝ).toLinearMap
@[simp] lemma bc_ap (f x) : bc f x = f x := rfl
open Function in
lemma poin {g : G} (p : 0 < g.a) (c0 : 0 < g.c) (r : S1) : ip (sm (gs g) r) r ≤ ip (gs g) r^2/g.q + 1/(2*g.a)*∑ k, ip (sm (gs g) (pd k r)) (pd k r) := by
  have h0 (x : ℝ) : 0 ≤ exp (-g.a*x^2)/√(π/g.a) := by positivity
  have h1 : ∫ x : ℝ, exp (-g.a*x^2)/√(π/g.a) = 1 := by rw [integral_div, integral_gaussian]; /-> ⊢ √(π / g.a) / √(π / g.a) = 1 -/ field_simp
  letI W := mkW h0 h1
  let B (f : S1) : (Fin 3 → ℝ) →ᵇ ℝ := (bc f).compContinuous ⟨fun x => WithLp.toLp 2 x+g.A, by fun_prop⟩
  have Ba (f x) : B f x = f (WithLp.toLp 2 x+g.A) := rfl
  have q0 : 0 < g.q := mul_pos c0 (vol_pos p)
  have t (f) : II (B f) = ip (gs g) f/g.q := by
    rw [II_def, int_WN h0 h1, ip_def, ← integral_add_right_eq_self (fun x => gs g x*f x) g.A, ← (PiLp.volume_preserving_toLp (Fin 3)).integral_comp (MeasurableEquiv.toLp 2 _).measurableEmbedding, ← integral_div]
    --> ⊢ ∫ (x : Fin 3 → ℝ), (∏ i, rexp (-g.a * x i ^ 2) / √(π / g.a)) * (B f) x = ∫ (a : Fin 3 → ℝ), (gs g) (WithLp.toLp 2 a + g.A) * f (WithLp.toLp 2 a + g.A) / g.q ∂volume
    congr 1; ext x
    --> x : Fin 3 → ℝ  ⊢ … = (gs g) (WithLp.toLp 2 x + g.A) * f (WithLp.toLp 2 x + g.A) / g.q
    rw [G.q, show vol g.a = √(π/g.a)^2*√(π/g.a) by rw [sq_sqrt (by positivity), vol]]
    --> ⊢ … = … / (g.c * (√(π / g.a) ^ 2 * √(π / g.a)))
    simp only [Ba, gs_ap p, G.f, add_sub_cancel_right, nsq, Fin.prod_univ_three, mul_add, exp_add]; /-> ⊢ rexp (-g.a * x 0 ^ 2) / √(π / g.a) * (rexp (-g.a * x 1 ^ 2) / √(π / g.a)) * (rexp (-g.a * x 2 ^ 2) / √(π / g.a)) * f (WithLp.toLp 2 x + g.A) = g.c * (rexp (-g.a * x 0 ^ 2) * rexp (-g.a * x 1 ^ 2) * rexp (-g.a * x 2 ^ 2)) * f (WithLp.toLp 2 x + g.A) / … -/ field_simp
  have t2 (f) : II (B f*B f) = ip (sm (gs g) f) f/g.q := by
    rw [show B f*B f = B (sm f f) by ext; simp [Ba], t]; /-> ⊢ (ip (gs g)) ((sm f) f) / g.q = (ip ((sm (gs g)) f)) f / g.q -/ simp [ip_def, mul_assoc]
  have k (j) : 2*g.a*(II (B r*B r)-II (EE j (B r)*EE j (B r))) ≤ II (B (pd j r)*B (pd j r)) := by
    let Z : (Fin 3 → ℝ) →ᵇ ℝ := (B r).compContinuous ⟨fun x => update x j 0, by fun_prop⟩
    have Za (x) : Z x = B r (update x j 0) := rfl
    have z : EE j Z = Z := by ext; /-> x✝ : Fin 3 → ℝ  ⊢ ((EE j) Z) x✝ = Z x✝ -/ simp [EE_ap, Za]
    have v := II_var j (B r-Z); rw [map_sub (EE j), z, sub_sub_sub_cancel_right, II_var] at v
    --> v : II (B r * B r) - II ((EE j) (B r) * (EE j) (B r)) = II ((B r - Z) * (B r - Z)) - II (((EE j) (B r) - Z) * ((EE j) (B r) - Z))
    let H := B (pd j r)*B (pd j r)-(2*g.a)•((B r-Z)*(B r-Z))
    have : 0 ≤ II H := by
      rw [← II_EE j]; refine integral_nonneg fun x => ?_
      --> x : Fin 3 → ℝ  ⊢ 0 x ≤ ((EE j) H) x
      rw [EE_ap, int_W h0 h1]; simp only [div_mul_eq_mul_div, integral_div]
      --> ⊢ 0 x ≤ (∫ (a : ℝ), rexp (-g.a * a ^ 2) * H (update x j a)) / √(π / g.a)
      have Ha (z) : H (update x j z) = B (pd j r) (update x j z)^2-2*g.a*(B r (update x j z)-Z x)^2 := by simp [H, Za, sq]
      have i := (integrable_exp_neg_mul_sq p).mul_bdd (g := fun z => H (update x j z)) (Continuous.aestronglyMeasurable (by fun_prop)) (.of_forall fun _ => H.norm_coe_le_norm _)
      --> i : Integrable (fun x_1 => rexp (-g.a * x_1 ^ 2) * H (update x j x_1)) volume
      simp only [Ha] at i ⊢
      --> i : Integrable (fun x_1 => rexp (-g.a * x_1 ^ 2) * ((B ((pd j) r)) (update x j x_1) ^ 2 - 2 * g.a * ((B r) (update x j x_1) - Z x) ^ 2)) volume
      --> ⊢ 0 x ≤ (∫ (a : ℝ), rexp (-g.a * a ^ 2) * ((B ((pd j) r)) (update x j a) ^ 2 - 2 * g.a * ((B r) (update x j a) - Z x) ^ 2)) / √(π / g.a)
      refine div_nonneg (poin1 p (fun z => HasDerivAt.sub_const _ ?_) (by simp [Za]) (by fun_prop) i) (by positivity)
      --> z : ℝ  ⊢ HasDerivAt (fun a => (B r) (update x j a)) ((B ((pd j) r)) (update x j z)) z
      exact (r.hasFDerivAt _).comp_hasDerivAt z (((PiLp.continuousLinearEquiv 2 ℝ fun _ : Fin 3 => ℝ).symm.hasFDerivAt.comp_hasDerivAt z (hasDerivAt_update x j z)).add_const g.A)
    rw [map_sub, map_smul, smul_eq_mul] at this
    --> this : 0 ≤ II (B ((pd j) r) * B ((pd j) r)) - 2 * g.a * II ((B r - Z) * (B r - Z))
    nlinarith [II_sq (EE j (B r)-Z)]
  have e := (mul_le_mul_of_nonneg_left (efron (B r)) (by positivity : 0 ≤ 2*g.a)).trans ((mul_sum ..).le.trans (sum_le_sum fun j _ => k j))
  --> e : 2 * g.a * (II (B r * B r) - II (B r) ^ 2) ≤ ∑ i, II (B ((pd i) r) * B ((pd i) r))
  simp only [t, t2, ← sum_div] at e
  --> e : 2 * g.a * ((ip ((sm (gs g)) r)) r / g.q - ((ip (gs g)) r / g.q) ^ 2) ≤ (∑ i, (ip ((sm (gs g)) ((pd i) r))) ((pd i) r)) / g.q
  field_simp at e ⊢; /-> e : 2 * g.a * ((ip ((sm (gs g)) r)) r * g.q - (ip (gs g)) r ^ 2) ≤ g.q * ∑ i, …  ⊢ 2 * g.a * (ip ((sm (gs g)) r)) r * g.q ≤ 2 * g.a * (ip (gs g)) r ^ 2 + g.q * ∑ i, (ip ((sm (gs g)) ((pd i) r))) ((pd i) r) -/ linarith
def B6 (w : Space → Space → ℝ) (h : ∀ f g : S1, Integrable fun p : Space × Space => w p.1 p.2*(f p.1*g p.2)) : S1 →ₗ[ℝ] S1 →ₗ[ℝ] ℝ := .mk₂ ℝ (fun f g => ∫ p : Space × Space, w p.1 p.2*(f p.1*g p.2))
  (fun _ _ _ => by simp only [add_apply, add_mul, mul_add, integral_add (h _ _) (h _ _)])
  (fun _ _ _ => by rw [← integral_smul]; congr 1; ext; simp; /-> x✝ : Space × Space  ⊢ w x✝.1 x✝.2 * (x✝³ * x✝² x✝.1 * x✝¹ x✝.2) = x✝³ * (w x✝.1 x✝.2 * (x✝² x✝.1 * x✝¹ x✝.2)) -/ ring)
  (fun _ _ _ => by simp only [add_apply, add_mul, mul_add, integral_add (h _ _) (h _ _)])
  (fun _ _ _ => by rw [← integral_smul]; congr 1; ext; simp; /-> x✝ : Space × Space  ⊢ w x✝.1 x✝.2 * (x✝² x✝.1 * (x✝³ * x✝¹ x✝.2)) = x✝³ * (w x✝.1 x✝.2 * (x✝² x✝.1 * x✝¹ x✝.2)) -/ ring)
lemma I6_ig (a : ℝ) (f g : S1) : Integrable fun p : Space × Space => gk |a| p.1 p.2*(f p.1*g p.2) :=
  (f.integrable.mul_prod g.integrable).bdd_mul (Continuous.aestronglyMeasurable (by unfold gk; fun_prop)) (.of_forall fun _ => gk_le (abs_nonneg a) _ _)
def I6 (a : ℝ) := B6 _ (I6_ig a)
lemma I6_def {a} (h : 0 ≤ a) (f g) : I6 a f g = ∫ x, f x*∫ y, gk a x y*g y := by
  refine (integral_prod _ (I6_ig a f g)).trans ?_
  --> ⊢ ∫ (x : Space) (y : Space), gk |a| (x, y).1 (x, y).2 * (f (x, y).1 * g (x, y).2) = …
  simp only [← integral_const_mul, abs_of_nonneg h, mul_left_comm]
lemma I6_gs {a} (h : 0 ≤ a) {f g : G} (p : 0 < f.a) (q : 0 < g.a) : I6 a (gs f) (gs g) = f.ov (g.cv a) := by
  simp only [I6_def h, gs_ap p, gs_ap q, G.conv (show 0 < a+g.a by positivity)]
  --> ⊢ ∫ (x : Space), f.f x * (G.cv a g).f x = f.ov (G.cv a g)
  exact G.int2 (by simp only [G.cv]; /-> ⊢ 0 < f.a + a * g.a / (a + g.a) -/ positivity)
lemma wi_ex : ∃ w : Space → ℝ, w.HasTemperateGrowth ∧ (∀ x, 0 < w x) ∧ ∫ x, (w x)⁻¹^2 = 1 := by
  have i : Integrable fun x : Space => (1+‖x‖^2)⁻¹^2 := by
    have := integrable_rpow_neg_one_add_norm_sq (E := Space) (μ := volume) (r := 4) (by norm_num)
    --> this : Integrable (fun x => (1 + ‖x‖ ^ 2) ^ (-4 / 2)) volume
    norm_num at this ⊢; /-> this : Integrable (fun x => ((1 + ‖x‖ ^ 2) ^ 2)⁻¹) volume  ⊢ Integrable (fun x => ((1 + ‖x‖ ^ 2) ^ 2)⁻¹) volume -/ exact this
  have p : 0 < ∫ x : Space, (1+‖x‖^2)⁻¹^2 := integral_pos_of_integrable_nonneg_nonzero (x := 0) (by fun_prop (disch := intros; positivity)) i (fun _ => by positivity) (by simp)
  refine ⟨fun x => √(∫ x : Space, (1+‖x‖^2)⁻¹^2)*(1+‖x‖^2), by fun_prop, fun _ => by positivity, ?_⟩
  --> ⊢ ∫ (x : Space), ((fun x => √(∫ (x : Space), (1 + ‖x‖ ^ 2)⁻¹ ^ 2) * (1 + ‖x‖ ^ 2)) x)⁻¹ ^ 2 = 1
  simp only [mul_inv, mul_pow, integral_const_mul]; /-> ⊢ (√(∫ (x : Space), (1 + ‖x‖ ^ 2)⁻¹ ^ 2))⁻¹ ^ 2 * ∫ (a : Space), (1 + ‖a‖ ^ 2)⁻¹ ^ 2 = 1 -/ rw [inv_pow, sq_sqrt p.le, inv_mul_cancel₀ p.ne']
def wi := wi_ex.choose
lemma wi_pos (x) : 0 < wi x := wi_ex.choose_spec.2.1 x
@[fun_prop] lemma wi_c : Continuous wi := wi_ex.choose_spec.1.1.continuous
instance wS : Wt Space := mkW (e := fun x => (wi x)⁻¹^2) (fun _ => sq_nonneg _) wi_ex.choose_spec.2.2
lemma intS (f : Space → ℝ) : ∫ x, f x ∂Wt.μ = ∫ x, (wi x)⁻¹^2*f x := int_W (fun _ => sq_nonneg _) wi_ex.choose_spec.2.2 f
def tr : S1 →ₗ[ℝ] Space →ᵇ ℝ := bc.comp (SchwartzMap.smulLeftCLM ℝ wi).toLinearMap
lemma tr_ap (f x) : tr f x = wi x*f x := SchwartzMap.smulLeftCLM_apply_apply wi_ex.choose_spec.1 ..
lemma int_tr (f g : S1) (v : Space → ℝ) : ∫ x, v x*(tr f x*tr g x) ∂Wt.μ = ∫ x, v x*(f x*g x) := by
  rw [intS]; congr 1; ext x; have := wi_pos x; simp only [tr_ap]; /-> x : Space;  this : 0 < wi x  ⊢ (wi x)⁻¹ ^ 2 * (v x * (wi x * f x * (wi x * g x))) = v x * (f x * g x) -/ field_simp
lemma dt_tr (f g) : dt (tr f) (tr g) = ip f g := by simpa [dt, ip_def] using int_tr f g 1
abbrev Cf := Fin 19 → Space
abbrev BF := Cf →ᵇ ℝ
def S0 : Finset (Fin 19) := {i | i.val < 10}
structure St where
  F : BF
  aS : Anti S0 F
  aT : Anti S0ᶜ F
  n1 : II (F*F) = 1
def aa (F : BF) (j : Fin 19) : S1 →ₗ[ℝ] BF where
  toFun h := AA j (tr h) F
  map_add' _ _ := by simp only [AA_def]; rw [← map_add]; congr 1; ext; /-> x✝ : Fin 19 → Space  ⊢ (lf j (tr (x✝² + x✝¹)) * F) x✝ = (lf j (tr x✝²) * F + lf j (tr x✝¹) * F) x✝ -/ simp [add_mul]
  map_smul' _ _ := by simp only [AA_def]; rw [← map_smul]; congr 1; ext; /-> x✝ : Fin 19 → Space  ⊢ (lf j (tr (x✝² • x✝¹)) * F) x✝ = ((RingHom.id ℝ) x✝² • (lf j (tr x✝¹) * F)) x✝ -/ simp [mul_assoc]
lemma aa_def (F j h) : AA j (tr h) F = aa F j h := rfl
def bI : BF →ₗ[ℝ] BF →ₗ[ℝ] ℝ := .mk₂ ℝ (fun F G => II (F*G)) (by simp [add_mul]) (by simp [bsm]) (by simp [mul_add]) (by simp [bms])
def St.γ (s : St) : S1 →ₗ[ℝ] S1 →ₗ[ℝ] ℝ := ∑ j, bI.compl₁₂ (aa s.F j) (aa s.F j)
section
variable (s : St)
lemma ga_def (h y) : s.γ h y = ∑ j, II (aa s.F j h*aa s.F j y) := by simp [St.γ, bI]
lemma ga_comm (h y) : s.γ h y = s.γ y h := by simp only [ga_def, mul_comm]
lemma ga_D (h y) : II (s.F*DD univ (tr h) (tr y) s.F) = s.γ h y := by simp only [DD_def, mul_sum, map_sum, II_KK, aa_def, ga_def]
lemma DD_sp (h y) (F : BF) : DD univ h y F = DD S0 h y F+DD S0ᶜ h y F := by simp only [DD_def, sum_add_sum_compl]
lemma ga_sp (h y) : s.γ h y = II (s.F*DD S0 (tr h) (tr y) s.F)+II (s.F*DD S0ᶜ (tr h) (tr y) s.F) := by rw [← ga_D, DD_sp, mul_add, map_add]
lemma ga_pauli (h) : s.γ h h ≤ 2*ip h h := by
  have a := s.aS.pauli (tr h); have b := s.aT.pauli (tr h); rw [s.n1, dt_tr] at a b; rw [ga_sp]; /-> a : II (s.F * (DD S0 (tr h) (tr h)) s.F) ≤ (ip h) h * 1;  b : II (s.F * (DD S0ᶜ (tr h) (tr h)) s.F) ≤ (ip h) h * 1  ⊢ II (s.F * (DD S0 (tr h) (tr h)) s.F) + II (s.F * (DD S0ᶜ (tr h) (tr h)) s.F) ≤ 2 * (ip h) h -/ linarith
def XX : (Space →ᵇ ℝ) →ₗ[ℝ] BF where
  toFun v := ∑ j, lf j v
  map_add' _ _ := by ext; /-> x✝ : Cf  ⊢ (∑ j, lf j (x✝² + x✝¹)) x✝ = (∑ j, lf j x✝² + ∑ j, lf j x✝¹) x✝ -/ simp [sum_add_distrib]
  map_smul' _ _ := by ext; /-> x✝ : Cf  ⊢ (∑ j, lf j (x✝² • x✝¹)) x✝ = ((RingHom.id ℝ) x✝² • ∑ j, lf j x✝¹) x✝ -/ simp [mul_sum]
lemma XX_def (v) : XX v = ∑ j, lf j v := rfl
@[simp] lemma XX_ap (v x) : XX v x = ∑ j, v (x j) := by simp [XX_def]
lemma AA_sm (j) (f h : S1) (F : BF) : AA j (tr h) (lf j (bc f)*F) = aa F j (sm f h) := by
  rw [← aa_def, AA_def, AA_def]; congr 1; ext; simp [tr_ap]; /-> x✝ : Fin 19 → Space  ⊢ wi (x✝ j) * h (x✝ j) * (f (x✝ j) * F x✝) = wi (x✝ j) * (f (x✝ j) * h (x✝ j)) * F x✝ -/ ring
lemma X_com (f h y : S1) (b : ℝ) : II ((XX (bc f)*s.F-b•s.F)*DD univ (tr y) (tr h) s.F) - II ((XX (bc f)*s.F-b•s.F)*DD univ (tr h) (tr y) s.F) = s.γ (sm f y) h - s.γ (sm f h) y := by
  simp only [sub_mul, map_sub, bsm, map_smul, ga_D, ga_comm s y h, sub_sub_sub_cancel_right]
  --> ⊢ II (XX (bc f) * s.F * (DD univ (tr y) (tr h)) s.F) - II (XX (bc f) * s.F * (DD univ (tr h) (tr y)) s.F) = …
  simp only [DD_def, mul_sum, map_sum, ga_def, ← sum_sub_distrib]
  --> ⊢ ∑ x, (II (XX (bc f) * s.F * (KK x (tr y) (tr h)) s.F) - II (XX (bc f) * s.F * (KK x (tr h) (tr y)) s.F)) = ∑ x, (II ((aa s.F x) ((sm f) y) * (aa s.F x) h) - II ((aa s.F x) ((sm f) h) * (aa s.F x) y))
  refine sum_congr rfl fun j _ => ?_
  --> j : Fin 19;  x✝ : j ∈ univ
  --> ⊢ II (XX (bc f) * s.F * (KK j (tr y) (tr h)) s.F) - II (XX (bc f) * s.F * (KK j (tr h) (tr y)) s.F) = II ((aa s.F j) ((sm f) y) * (aa s.F j) h) - II ((aa s.F j) ((sm f) h) * (aa s.F j) y)
  simp only [XX_def, sum_mul, map_sum, ← sum_sub_distrib, II_KK]
  --> ⊢ ∑ x, (II ((AA j (tr y)) (lf x (bc f) * s.F) * (AA j (tr h)) s.F) - II ((AA j (tr h)) (lf x (bc f) * s.F) * (AA j (tr y)) s.F)) = …
  rw [sum_eq_single j _ (by simp), AA_sm, AA_sm]; /-> ⊢ II ((aa s.F j) ((sm f) y) * (AA j (tr h)) s.F) - II ((aa s.F j) ((sm f) h) * (AA j (tr y)) s.F) = … -/ rfl
  --> ⊢ ∀ b ∈ univ, b ≠ j → II ((AA j (tr y)) (lf b (bc f) * s.F) * (AA j (tr h)) s.F) - II ((AA j (tr h)) (lf b (bc f) * s.F) * (AA j (tr y)) s.F) = 0
  intro k _ e; /-> k : Fin 19;  a✝ : k ∈ univ;  e : k ≠ j  ⊢ II ((AA j (tr y)) (lf k (bc f) * s.F) * (AA j (tr h)) s.F) - II ((AA j (tr h)) (lf k (bc f) * s.F) * (AA j (tr y)) s.F) = 0 -/ rw [AA_lf e, AA_lf e, mul_right_comm, sub_self]
lemma G_ineq (f : S1) (b : ℝ) (h y : ℕ → S1) (R : Finset ℕ) {t : ℝ} (t0 : 0 < t) (p : ℕ → ℝ) (p0 : ∀ a ∈ R, 0 < p a) (p1 : ∑ a ∈ R, p a ≤ 1) :
    2*∑ a ∈ R, (s.γ (sm f (y a)) (h a) - s.γ (sm f (h a)) (y a)) - ∑ a ∈ R, ((1+t)*∑ c ∈ R, ip (y a) (y c)*s.γ (h a) (h c) + ((2+t+1/t)*(2/p a*ip (h a) (h a))*s.γ (y a) (y a) - (1+t)*∑ c ∈ R, ip (h a) (h c)*s.γ (y a) (y c)))
    ≤ II ((XX (bc f)*s.F-b•s.F)*(XX (bc f)*s.F-b•s.F)) := by
  let A := ∑ a ∈ R, DD univ (tr (h a)) (tr (y a)) s.F
  let B := ∑ a ∈ R, DD univ (tr (y a)) (tr (h a)) s.F
  simp only [← X_com s f _ _ b]
  --> ⊢ 2 * ∑ x ∈ R, (II ((XX (bc f) * s.F - b • s.F) * (DD univ (tr (y x)) (tr (h x))) s.F) - II ((XX (bc f) * s.F - b • s.F) * (DD univ (tr (h x)) (tr (y x))) s.F)) - … ≤ …
  generalize XX (bc f)*s.F-b•s.F = X
  --> X : BF
  --> ⊢ 2 * ∑ x ∈ R, (II (X * (DD univ (tr (y x)) (tr (h x))) s.F) - II (X * (DD univ (tr (h x)) (tr (y x))) s.F)) - … ≤ II (X * X)
  have e1 : II (B*B) = II (A*A)+∑ a ∈ R, ∑ c ∈ R, ip (y a) (y c)*s.γ (h a) (h c)-∑ a ∈ R, ∑ c ∈ R, ip (h a) (h c)*s.γ (y a) (y c) := by
    simp only [A, B, sum_mul_sum, map_sum, ← sum_add_distrib, ← sum_sub_distrib]
    --> ⊢ ∑ x ∈ R, ∑ x_1 ∈ R, II ((DD univ (tr (y x)) (tr (h x))) s.F * (DD univ (tr (y x_1)) (tr (h x_1))) s.F) = ∑ x ∈ R, ∑ x_1 ∈ R, (II ((DD univ (tr (h x)) (tr (y x))) s.F * (DD univ (tr (h x_1)) (tr (y x_1))) s.F) + (ip (y x)) (y x_1) * (s.γ (h x)) (h x_1) - (ip (h x)) (h x_1) * (s.γ (y x)) (y x_1))
    refine sum_congr rfl fun a _ => sum_congr rfl fun c _ => ?_
    --> a : ℕ;  x✝¹ : a ∈ R;  c : ℕ;  x✝ : c ∈ R
    --> ⊢ II ((DD univ (tr (y a)) (tr (h a))) s.F * (DD univ (tr (y c)) (tr (h c))) s.F) = II ((DD univ (tr (h a)) (tr (y a))) s.F * (DD univ (tr (h c)) (tr (y c))) s.F) + (ip (y a)) (y c) * (s.γ (h a)) (h c) - (ip (h a)) (h c) * (s.γ (y a)) (y c)
    rw [← DD_adj, DD_com]; simp only [mul_sub, mul_add, map_sub, map_add, bms, map_smul, ga_D, dt_tr, smul_eq_mul]
    --> ⊢ II (s.F * (DD univ (tr (y c)) (tr (h c))) ((DD univ (tr (h a)) (tr (y a))) s.F)) + … - (ip (h c)) (h a) * (s.γ (y c)) (y a) = II ((DD univ (tr (h a)) (tr (y a))) s.F * (DD univ (tr (h c)) (tr (y c))) s.F) + (ip (y a)) (y c) * (s.γ (h a)) (h c) - …
    rw [DD_adj, mul_comm, ip_comm (h c), ga_comm s (y c)]
  have e2 : II (A*A) ≤ ∑ a ∈ R, 2/p a*ip (h a) (h a)*s.γ (y a) (y a) := by
    have k (a) (ha : a ∈ R) : 2*II (A*DD univ (tr (h a)) (tr (y a)) s.F) ≤ p a*II (A*A)+2/p a*ip (h a) (h a)*s.γ (y a) (y a) := by
      have u := s.aS.le (tr (h a)) (tr (y a)); have v := s.aT.le (tr (h a)) (tr (y a)); rw [dt_tr] at u v
      --> u : II ((DD S0 (tr (h a)) (tr (y a))) s.F * (DD S0 (tr (h a)) (tr (y a))) s.F) ≤ (ip (h a)) (h a) * II (s.F * (DD S0 (tr (y a)) (tr (y a))) s.F)
      --> v : II ((DD S0ᶜ (tr (h a)) (tr (y a))) s.F * (DD S0ᶜ (tr (h a)) (tr (y a))) s.F) ≤ (ip (h a)) (h a) * II (s.F * (DD S0ᶜ (tr (y a)) (tr (y a))) s.F)
      have := p0 a ha
      --> this : 0 < p a
      rw [DD_sp, mul_add, map_add, ga_sp, ← mul_le_mul_iff_right₀ this, mul_add (p a), ← mul_assoc (p a) (_*_), ← mul_assoc (p a) (2/_), mul_div_cancel₀ _ this.ne']
      --> ⊢ p a * (2 * (II (A * (DD S0 (tr (h a)) (tr (y a))) s.F) + II (A * (DD S0ᶜ (tr (h a)) (tr (y a))) s.F))) ≤ p a * (p a * II (A * A)) + 2 * (ip (h a)) (h a) * (II (s.F * (DD S0 (tr (y a)) (tr (y a))) s.F) + II (s.F * (DD S0ᶜ (tr (y a)) (tr (y a))) s.F))
      linarith [II_q A (DD S0 (tr (h a)) (tr (y a)) s.F) (p a) (-2), II_q A (DD S0ᶜ (tr (h a)) (tr (y a)) s.F) (p a) (-2)]
    have := sum_le_sum k
    --> this : ∑ i ∈ R, 2 * II (A * (DD univ (tr (h i)) (tr (y i))) s.F) ≤ ∑ i ∈ R, (p i * II (A * A) + 2 / p i * (ip (h i)) (h i) * (s.γ (y i)) (y i))
    rw [sum_add_distrib, ← sum_mul, ← mul_sum, ← map_sum, ← mul_sum] at this
    --> this : 2 * II (A * ∑ i ∈ R, (DD univ (tr (h i)) (tr (y i))) s.F) ≤ (∑ i ∈ R, p i) * II (A * A) + ∑ x ∈ R, 2 / p x * (ip (h x)) (h x) * (s.γ (y x)) (y x)
    change 2*II (A*A) ≤ _ at this; /-> this : 2 * II (A * A) ≤ (∑ i ∈ R, p i) * II (A * A) + ∑ x ∈ R, 2 / p x * (ip (h x)) (h x) * (s.γ (y x)) (y x) -/ nlinarith [II_sq A]
  have e3 := II_q X (B-A) 1 (-1)
  --> e3 : 0 ≤ 1 ^ 2 * II (X * X) + 2 * 1 * -1 * II (X * (B - A)) + (-1) ^ 2 * II ((B - A) * (B - A))
  simp only [mul_sub, sub_mul, map_sub, mul_comm A B] at e3
  --> e3 : 0 ≤ 1 ^ 2 * II (X * X) + (2 * 1 * -1 * II (X * B) - 2 * 1 * -1 * II (X * A)) + ((-1) ^ 2 * II (B * B) - (-1) ^ 2 * II (B * A) - ((-1) ^ 2 * II (B * A) - (-1) ^ 2 * II (A * A)))
  have e4 : 0 ≤ t*II (B*B)+2*II (B*A)+1/t*II (A*A) := by
    refine (div_nonneg (II_q B A t 1) t0.le).trans_eq ?_
    --> ⊢ (t ^ 2 * II (B * B) + 2 * t * 1 * II (B * A) + 1 ^ 2 * II (A * A)) / t = …
    generalize II (B*B) = x, II (B*A) = y, II (A*A) = z; /-> e1 : II (B * B) = II (A * A) + ∑ a ∈ R, ∑ c ∈ R, (ip (y✝ a)) (y✝ c) * (s.γ (h a)) (h c) - ∑ a ∈ R, ∑ c ∈ R, (ip (h a)) (h c) * (s.γ (y✝ a)) (y✝ c);  e2 : II (A * A) ≤ ∑ a ∈ R, 2 / p a * (ip (h a)) (h a) * (s.γ (y✝ a)) (y✝ a);  x y z : ℝ  ⊢ (t ^ 2 * x + 2 * t * 1 * y + 1 ^ 2 * z) / t = t * x + 2 * y + 1 / t * z -/ field_simp
  have e2 := mul_le_mul_of_nonneg_left e2 (by positivity : 0 ≤ 2+t+1/t)
  --> e2 : (2 + t + 1 / t) * II (A * A) ≤ (2 + t + 1 / t) * ∑ a ∈ R, 2 / p a * (ip (h a)) (h a) * (s.γ (y a)) (y a)
  simp only [sum_add_distrib, sum_sub_distrib, mul_assoc (2+t+1/t), ← mul_sum, ← map_sum II]
  --> ⊢ 2 * (II (X * ∑ i ∈ R, (DD univ (tr (y i)) (tr (h i))) s.F) - II (X * ∑ i ∈ R, (DD univ (tr (h i)) (tr (y i))) s.F)) - ((1 + t) * ∑ i ∈ R, ∑ c ∈ R, (ip (y i)) (y c) * (s.γ (h i)) (h c) + ((2 + t + 1 / t) * ∑ i ∈ R, 2 / p i * (ip (h i)) (h i) * (s.γ (y i)) (y i) - (1 + t) * ∑ i ∈ R, ∑ c ∈ R, (ip (h i)) (h c) * (s.γ (y i)) (y c))) ≤ II (X * X)
  change 2*(II (X*B)-II (X*A))-_ ≤ _
  --> ⊢ 2 * (II (X * B) - II (X * A)) - … ≤ II (X * X)
  rw [e1] at e3 e4; /-> e3 : 0 ≤ … + ((-1) ^ 2 * (II (A * A) + ∑ a ∈ R, ∑ c ∈ R, (ip (y a)) (y c) * (s.γ (h a)) (h c) - ∑ a ∈ R, ∑ c ∈ R, (ip (h a)) (h c) * (s.γ (y a)) (y c)) - (-1) ^ 2 * II (B * A) - …);  e4 : 0 ≤ t * (II (A * A) + ∑ a ∈ R, ∑ c ∈ R, (ip (y a)) (y c) * (s.γ (h a)) (h c) - ∑ a ∈ R, ∑ c ∈ R, (ip (h a)) (h c) * (s.γ (y a)) (y c)) + 2 * II (B * A) + 1 / t * II (A * A) -/ linarith
def Ker (a : ℝ) (u v : S1) : Space × Space →ᵇ ℝ := .ofNormedAddCommGroup (fun p => gk |a| p.1 p.2) (by unfold gk; fun_prop) 1 (fun _ => gk_le (abs_nonneg a) _ _) * ((tr u).compContinuous .fst*(tr v).compContinuous .snd)
lemma Ker_ap {a} (h : 0 ≤ a) (u v x y) : Ker a u v (x,y) = gk a x y*(tr u x*tr v y) := by
  change gk |a| x y*_ = _; rw [abs_of_nonneg h]; /-> ⊢ gk a x y * ((tr u).compContinuous ContinuousMap.fst * (tr v).compContinuous ContinuousMap.snd) (x, y) = gk a x y * ((tr u) x * (tr v) y) -/ rfl
def J2 : (Space × Space →ᵇ ℝ) →ₗ[ℝ] ℝ where
  toFun U := ∫ p, U p ∂(Wt.μ.prod Wt.μ)
  map_add' F G := integral_add (F.integrable _) (G.integrable _)
  map_smul' c F := integral_const_mul _ _
lemma J2_def (U) : J2 U = ∫ x, ∫ y, U (x,y) ∂Wt.μ ∂Wt.μ := integral_prod _ (U.integrable _)
lemma J2_Ker {a b} (p : 0 ≤ a) (q : 0 ≤ b) (u v u' v') : J2 (Ker a u v*Ker b u' v') = I6 (a+b) (sm u u') (sm v v') := by
  rw [J2_def, I6_def (by positivity)]; simp only [intS, ← integral_const_mul]; congr 1; ext x; congr 1; ext y
  --> x y : Space
  --> ⊢ (wi x)⁻¹ ^ 2 * ((wi y)⁻¹ ^ 2 * (Ker a u v * Ker b u' v') (x, y)) = ((sm u) u') x * (gk (a + b) x y * ((sm v) v') y)
  have := wi_pos x; have := wi_pos y
  --> this✝ : 0 < wi x;  this : 0 < wi y
  simp [Ker_ap p, Ker_ap q, gk_add, tr_ap]; /-> ⊢ (wi x ^ 2)⁻¹ * ((wi y ^ 2)⁻¹ * (gk a x y * (wi x * u x * (wi y * v y)) * (gk b x y * (wi x * u' x * (wi y * v' y))))) = u x * u' x * (gk a x y * gk b x y * (v y * v' y)) -/ field_simp
def TT (φ : S1) (S T : Finset (Fin 19)) : S1 →ₗ[ℝ] S1 →ₗ[ℝ] ℝ := ∑ k ∈ S, ∑ l ∈ T, LinearMap.mk₂ ℝ (fun d e => II (s.F*(lf k (tr d)*lf l (tr e)*hat (tr φ) s.F k l)))
  (fun _ _ _ => by rw [← map_add]; congr 1; ext; simp; ring) (fun _ _ _ => by rw [← map_smul]; congr 1; ext; simp; /-> x✝ : Cf  ⊢ s.F x✝ * (x✝³ * (tr x✝²) (x✝ k) * (tr x✝¹) (x✝ l) * (hat (tr φ) s.F k l) x✝) = x✝³ * (s.F x✝ * ((tr x✝²) (x✝ k) * (tr x✝¹) (x✝ l) * (hat (tr φ) s.F k l) x✝)) -/ ring)
  (fun _ _ _ => by rw [← map_add]; congr 1; ext; simp; ring) (fun _ _ _ => by rw [← map_smul]; congr 1; ext; simp; /-> x✝ : Cf  ⊢ s.F x✝ * ((tr x✝²) (x✝ k) * (x✝³ * (tr x✝¹) (x✝ l)) * (hat (tr φ) s.F k l) x✝) = x✝³ * (s.F x✝ * ((tr x✝²) (x✝ k) * (tr x✝¹) (x✝ l) * (hat (tr φ) s.F k l) x✝)) -/ ring)
lemma sc2 {α β M} [AddCommMonoid M] {S : Finset α} {T : Finset β} {f g : α → β → M} (h : ∀ a ∈ S, ∀ b ∈ T, f a b = g a b) : ∑ a ∈ S, ∑ b ∈ T, f a b = ∑ a ∈ S, ∑ b ∈ T, g a b := sum_congr rfl fun a ha => sum_congr rfl (h a ha)
lemma dne {S T : Finset (Fin 19)} (d : Disjoint S T) {k l} (a : k ∈ S) (b : l ∈ T) : l ≠ k := (d.forall_ne_finset a b).symm
lemma TT_K {S T} (ds : Disjoint S T) (φ d e) : TT s φ S T d e = ∑ k ∈ S, ∑ l ∈ T, II (s.F*KK k (tr d) (tr φ) (KK l (tr e) (tr φ) s.F)) := by
  simp only [TT, LinearMap.sum_apply]; /-> ⊢ ∑ x ∈ S, ∑ d_1 ∈ T, ((LinearMap.mk₂ ℝ (fun d e => II (s.F * (lf x (tr d) * lf d_1 (tr e) * hat (tr φ) s.F x d_1))) ⋯ ⋯ ⋯ ⋯) d) e = ∑ x ∈ S, ∑ x_1 ∈ T, II (s.F * (KK x (tr d) (tr φ)) ((KK x_1 (tr e) (tr φ)) s.F)) -/ exact sc2 fun k a l b => by rw [KK2 (dne ds a b)]; /-> k : Fin 19;  a : k ∈ S;  l : Fin 19;  b : l ∈ T  ⊢ ((LinearMap.mk₂ ℝ (fun d e => II (s.F * (lf k (tr d) * lf l (tr e) * hat (tr φ) s.F k l))) ⋯ ⋯ ⋯ ⋯) d) e = II (s.F * (lf k (tr d) * lf l (tr e) * (AA k (tr φ)) ((AA l (tr φ)) s.F))) -/ rfl
lemma TT_D {S T} (ds : Disjoint S T) (φ d e) : TT s φ S T d e = II (s.F*DD S (tr d) (tr φ) (DD T (tr e) (tr φ) s.F)) := by
  rw [TT_K s ds, DD_def]; /-> ⊢ ∑ k ∈ S, ∑ l ∈ T, II (s.F * (KK k (tr d) (tr φ)) ((KK l (tr e) (tr φ)) s.F)) = II (s.F * ∑ j ∈ S, (KK j (tr d) (tr φ)) ((DD T (tr e) (tr φ)) s.F)) -/ simp only [DD_def, map_sum, mul_sum]
lemma TT_sw {S T} (ds : Disjoint S T) (φ d e) : TT s φ T S d e = TT s φ S T e d := by rw [TT_D s ds, TT_D s ds.symm, DD_dis ds]
structure PD where
  (φ κ s2 : S1)
  (a b w0 w1 : ℕ → ℝ)
  (u v ut ub vb ρ kρ d e : ℕ → S1)
  W : ℕ → Space → Space → ℝ
  ε : ℝ
  hε : 0 < ε
  p1 : ip φ φ = 1
  a0 : ∀ m < 6, 0 ≤ a m
  b0 : ∀ m < 5, 0 ≤ b m
  a5 : a 5 = 0
  v5 : v 5 = -φ
  d0 : d 0 = φ
  hu : ∀ m x, u m x = κ x*ut m x
  hρ : ∀ j x, kρ j x = κ x^2*ρ j x
  he : ∀ j y, e j y = ∑ m ∈ range 6, (∫ x, gk (a m) y x*(ρ j x*u m x))*v m y
  Ws : ∀ m x y, W m x y = W m y x
  hW : ∀ m < 5, ∀ x y p t, 2*p*t*(gk (a m) x y*(u m x*v m y)) ≤ W m x y*p^2+t^2*(w0 m*(gk (a m) x y*(u m x*v m y)^2)+w1 m*(gk (a m+b m) x y*(ub m x*vb m y)^2))
variable (P : PD)
def PD.HS := ∑ k ∈ range 6, ∑ l ∈ range 6, I6 (P.a k+P.a l) (sm (P.ut k) (P.ut l)) (sm (P.v k) (P.v l))
def PD.w := ∑ m ∈ range 5, (P.w0 m*I6 (P.a m) (sm (P.u m) (P.u m)) (sm (P.v m) (P.v m))+P.w1 m*I6 (P.a m+P.b m) (sm (P.ub m) (P.ub m)) (sm (P.vb m) (P.vb m)))
def PD.e' (j : ℕ) := P.e j-if j = 0 then P.s2 else 0
def qq (k : Fin 19) : BF := lf k (bc P.κ)*(s.F-∑ j ∈ range 5, KK k (tr (P.ρ j)) (tr (P.d j)) s.F)
lemma qq_sum : ∑ k, II (qq s P k*qq s P k) = II (XX (bc (sm P.κ P.κ))*(s.F*s.F))-2*∑ j ∈ range 5, s.γ (P.kρ j) (P.d j)+∑ i ∈ range 5, ∑ j ∈ range 5, ip (P.kρ i) (P.ρ j)*s.γ (P.d i) (P.d j) := by
  have h (k) : II (qq s P k*qq s P k) = II (lf k (bc (sm P.κ P.κ))*(s.F*s.F))-2*∑ j ∈ range 5, II (aa s.F k (P.kρ j)*aa s.F k (P.d j))+∑ i ∈ range 5, ∑ j ∈ range 5, ip (P.kρ i) (P.ρ j)*II (aa s.F k (P.d i)*aa s.F k (P.d j)) := by
    have e : qq s P k*qq s P k = lf k (bc (sm P.κ P.κ))*(s.F*s.F)-(2:ℝ)•(s.F*∑ j ∈ range 5, KK k (tr (P.kρ j)) (tr (P.d j)) s.F)+(∑ j ∈ range 5, KK k (tr (P.kρ j)) (tr (P.d j)) s.F)*∑ j ∈ range 5, KK k (tr (P.ρ j)) (tr (P.d j)) s.F := by
      ext x; simp [qq, sum_range_succ, KK_def, tr_ap, P.hρ]; /-> x : Cf  ⊢ (long) -/ ring
    rw [e, sum_mul_sum, mul_sum, map_add, map_sub, map_smul]; simp only [map_sum, ← KK_adj, KK_KK, bms, map_smul, smul_eq_mul, dt_tr]; /-> ⊢ … - 2 * ∑ x ∈ range 5, II (s.F * (KK k (tr (P.kρ x)) (tr (P.d x))) s.F) + ∑ x ∈ range 5, ∑ x_1 ∈ range 5, (ip (P.kρ x)) (P.ρ x_1) * II (s.F * (KK k (tr (P.d x)) (tr (P.d x_1))) s.F) = II (lf k (bc ((sm P.κ) P.κ)) * (s.F * s.F)) - 2 * ∑ x ∈ range 5, II ((aa s.F k) (P.kρ x) * (aa s.F k) (P.d x)) + ∑ x ∈ range 5, ∑ x_1 ∈ range 5, (ip (P.kρ x)) (P.ρ x_1) * II ((aa s.F k) (P.d x) * (aa s.F k) (P.d x_1)) -/ simp only [II_KK, aa_def]
  simp only [h, ga_def, XX_def, sum_mul, map_sum, sum_add_distrib, sum_sub_distrib, ← mul_sum]
  simp only [sum_comm (s := (univ : Finset (Fin 19))) (t := range 5), ← mul_sum]
lemma P_or {S T} (ds : Disjoint S T) (aS : Anti S s.F) (aT : Anti T s.F) : ∃ B : BF, (∀ x, B x ≤ (∑ k ∈ S, ∑ l ∈ T, ∑ m ∈ range 5, P.W m (x k) (x l))*s.F x^2) ∧
    2*TT s P.φ S T (P.u 5) P.φ+2*TT s P.φ S T P.φ P.s2-P.w*TT s P.φ S T P.φ P.φ-P.HS-∑ k ∈ S, II (qq s P k*qq s P k)
    -((∑ j ∈ range 5, √(ip (P.e' j) (P.e' j))*√(ip (P.d j) (P.d j)))*(P.ε*(1-II (s.F*DD S (tr P.φ) (tr P.φ) s.F))+1/P.ε)+2*∑ j ∈ range 5, √(ip (P.e' j) (P.e' j))*|ip (P.d j) P.φ|) ≤ II B := by
  have p1 := (dt_tr P.φ P.φ).trans P.p1
  --> p1 : dt (tr P.φ) (tr P.φ) = 1
  let U := fun n => ∑ m ∈ range n, Ker (P.a m) (P.u m) (P.v m)
  let V := ∑ m ∈ range 6, Ker (P.a m) (P.ut m) (P.v m)
  let Y := ∑ m ∈ range 5, (P.w0 m•(Ker (P.a m) (P.u m) (P.v m)*Ker 0 (P.u m) (P.v m))+P.w1 m•(Ker (P.a m) (P.ub m) (P.vb m)*Ker (P.b m) (P.ub m) (P.vb m)))
  let H := hat (tr P.φ) s.F
  have g0 (x y) : gk 0 x y = 1 := by simp [gk]
  refine ⟨∑ k ∈ S, ∑ l ∈ T, ((2:ℝ)•(s.F*(k2 (U 5) k l*H k l))-k2 Y k l*(H k l*H k l)), fun x => ?_, ?_⟩
  --> x : Cf  ⊢ (∑ k ∈ S, ∑ l ∈ T, (2 • (s.F * (k2 (U 5) k l * H k l)) - k2 Y k l * (H k l * H k l))) x ≤ …
  · simp [U, Y, sum_mul, mul_sum, ← sum_sub_distrib]
    gcongr with k _ l _ m hm; rw [mem_range] at hm
    --> k : Fin 19;  a✝¹ : k ∈ S;  l : Fin 19;  a✝ : l ∈ T;  m : ℕ;  hm : m < 5
    --> ⊢ 2 * (s.F x * ((Ker (P.a m) (P.u m) (P.v m)) (x k, x l) * (H k l) x)) - (P.w0 m * ((Ker (P.a m) (P.u m) (P.v m)) (x k, x l) * (Ker 0 (P.u m) (P.v m)) (x k, x l)) + P.w1 m * ((Ker (P.a m) (P.ub m) (P.vb m)) (x k, x l) * (Ker (P.b m) (P.ub m) (P.vb m)) (x k, x l))) * ((H k l) x * (H k l) x) ≤ P.W m (x k) (x l) * s.F x ^ 2
    have := P.hW m hm (x k) (x l) (s.F x) (wi (x k)*wi (x l)*H k l x)
    --> this : 2 * s.F x * (wi (x k) * wi (x l) * (H k l) x) * (gk (P.a m) (x k) (x l) * ((P.u m) (x k) * (P.v m) (x l))) ≤ P.W m (x k) (x l) * s.F x ^ 2 + (wi (x k) * wi (x l) * (H k l) x) ^ 2 * (P.w0 m * (gk (P.a m) (x k) (x l) * ((P.u m) (x k) * (P.v m) (x l)) ^ 2) + P.w1 m * (gk (P.a m + P.b m) (x k) (x l) * ((P.ub m) (x k) * (P.vb m) (x l)) ^ 2))
    simp only [Ker_ap (P.a0 m (by omega)), Ker_ap (P.b0 m hm), Ker_ap le_rfl, g0, tr_ap, gk_add] at this ⊢; /-> this : … ≤ P.W m (x k) (x l) * s.F x ^ 2 + … * (… + P.w1 m * (gk (P.a m) (x k) (x l) * gk (P.b m) (x k) (x l) * …))  ⊢ (long) -/ linarith
  --> ⊢ … ≤ II (∑ k ∈ S, ∑ l ∈ T, (2 • (s.F * (k2 (U 5) k l * H k l)) - k2 Y k l * (H k l * H k l)))
  have jY : J2 Y = P.w := by
    rw [map_sum]; refine sum_congr rfl fun m hm => ?_; rw [mem_range] at hm
    --> m : ℕ;  hm : m < 5
    --> ⊢ J2 (P.w0 m • (Ker (P.a m) (P.u m) (P.v m) * Ker 0 (P.u m) (P.v m)) + P.w1 m • (Ker (P.a m) (P.ub m) (P.vb m) * Ker (P.b m) (P.ub m) (P.vb m))) = P.w0 m * ((I6 (P.a m)) ((sm (P.u m)) (P.u m))) ((sm (P.v m)) (P.v m)) + P.w1 m * ((I6 (P.a m + P.b m)) ((sm (P.ub m)) (P.ub m))) ((sm (P.vb m)) (P.vb m))
    simp only [map_add, map_smul, J2_Ker (P.a0 m (by omega)) le_rfl, J2_Ker (P.a0 m (by omega)) (P.b0 m hm), add_zero, smul_eq_mul]
  have jV : J2 (V*V) = P.HS := by
    simp only [V, sum_mul_sum, map_sum]; /-> ⊢ ∑ x ∈ range 6, ∑ x_1 ∈ range 6, J2 (Ker (P.a x) (P.ut x) (P.v x) * Ker (P.a x_1) (P.ut x_1) (P.v x_1)) = P.HS -/ exact sc2 fun k a l b => J2_Ker (P.a0 k (mem_range.1 a)) (P.a0 l (mem_range.1 b)) ..
  have e1 : ∑ k ∈ S, ∑ l ∈ T, II (k2 Y k l*(H k l*H k l)) = P.w*TT s P.φ S T P.φ P.φ := by
    simp only [TT_K s ds, mul_sum]; /-> ⊢ ∑ x ∈ S, ∑ x_1 ∈ T, II (k2 Y x x_1 * (H x x_1 * H x x_1)) = ∑ x ∈ S, ∑ i ∈ T, P.w * II (s.F * (KK x (tr P.φ) (tr P.φ)) ((KK i (tr P.φ) (tr P.φ)) s.F)) -/ exact sc2 fun k a l b => by rw [hat_w _ _ (dne ds a b), ← J2_def, jY]
  have UV (x y) : U 6 (x,y) = P.κ x*V (x,y) := by
    simp only [U, V, BoundedContinuousFunction.sum_apply, mul_sum]; refine sum_congr rfl fun m hm => ?_
    --> m : ℕ;  hm : m ∈ range 6
    --> ⊢ (Ker (P.a m) (P.u m) (P.v m)) (x, y) = P.κ x * (Ker (P.a m) (P.ut m) (P.v m)) (x, y)
    simp only [Ker_ap (P.a0 m (mem_range.1 hm)), tr_ap, P.hu]; /-> ⊢ gk (P.a m) x y * (wi x * (P.κ x * (P.ut m) x) * (wi y * (P.v m) y)) = P.κ x * (gk (P.a m) x y * (wi x * (P.ut m) x * (wi y * (P.v m) y))) -/ ring
  have U5 (x y) : U 5 (x,y) = U 6 (x,y)+tr (P.u 5) x*tr P.φ y := by
    simp only [U]; rw [sum_range_succ _ 5]; /-> ⊢ (∑ m ∈ range 5, Ker (P.a m) (P.u m) (P.v m)) (x, y) = (∑ x ∈ range 5, Ker (P.a x) (P.u x) (P.v x) + Ker (P.a 5) (P.u 5) (P.v 5)) (x, y) + (tr (P.u 5)) x * (tr P.φ) y -/ simp [P.a5, P.v5, Ker_ap le_rfl, g0]
  have he (j y) : ∫ x, tr (P.ρ j) x*U 6 (x,y) ∂Wt.μ = tr (P.e j) y := by
    simp only [U, BoundedContinuousFunction.sum_apply, mul_sum]
    --> ⊢ ∫ (x : Space), ∑ i ∈ range 6, (tr (P.ρ j)) x * (Ker (P.a i) (P.u i) (P.v i)) (x, y) ∂Wt.μ = (tr (P.e j)) y
    rw [integral_finset_sum _ fun m _ => by exact (tr (P.ρ j)*(Ker (P.a m) (P.u m) (P.v m)).compContinuous ⟨fun x => (x,y), by fun_prop⟩).integrable _, tr_ap, P.he, mul_sum]
    --> ⊢ ∑ i ∈ range 6, ∫ (a : Space), (tr (P.ρ j)) a * (Ker (P.a i) (P.u i) (P.v i)) (a, y) ∂Wt.μ = ∑ i ∈ range 6, wi y * ((∫ (x : Space), gk (P.a i) y x * ((P.ρ j) x * (P.u i) x)) * (P.v i) y)
    refine sum_congr rfl fun m hm => ?_
    --> m : ℕ;  hm : m ∈ range 6
    --> ⊢ ∫ (a : Space), (tr (P.ρ j)) a * (Ker (P.a m) (P.u m) (P.v m)) (a, y) ∂Wt.μ = wi y * ((∫ (x : Space), gk (P.a m) y x * ((P.ρ j) x * (P.u m) x)) * (P.v m) y)
    rw [← int_tr, ← integral_mul_const, ← integral_const_mul]; congr 1; ext x
    --> x : Space
    --> ⊢ (tr (P.ρ j)) x * (Ker (P.a m) (P.u m) (P.v m)) (x, y) = wi y * (gk (P.a m) y x * ((tr (P.ρ j)) x * (tr (P.u m)) x) * (P.v m) y)
    simp only [Ker_ap (P.a0 m (mem_range.1 hm)), tr_ap, gk_comm _ y]; /-> ⊢ wi x * (P.ρ j) x * (gk (P.a m) x y * (wi x * (P.u m) x * (wi y * (P.v m) y))) = wi y * (gk (P.a m) x y * (wi x * (P.ρ j) x * (wi x * (P.u m) x)) * (P.v m) y) -/ ring
  have e2 : ∑ k ∈ S, ∑ l ∈ T, II (s.F*(k2 (U 5) k l*H k l)) = TT s P.φ S T (P.u 5) P.φ+∑ j ∈ range 5, TT s P.φ S T (P.d j) (P.e j)+∑ k ∈ S, II (qq s P k*∑ l ∈ T, k2 V k l*H k l) := by
    simp only [TT_K s ds, sum_comm (s := range 5), mul_sum, map_sum, ← sum_add_distrib]
    --> ⊢ ∑ x ∈ S, ∑ x_1 ∈ T, II (s.F * (k2 (U 5) x x_1 * H x x_1)) = ∑ x ∈ S, ∑ x_1 ∈ T, (II (s.F * (KK x (tr (P.u 5)) (tr P.φ)) ((KK x_1 (tr P.φ) (tr P.φ)) s.F)) + ∑ x_2 ∈ range 5, II (s.F * (KK x (tr (P.d x_2)) (tr P.φ)) ((KK x_1 (tr (P.e x_2)) (tr P.φ)) s.F)) + II (qq s P x * (k2 V x x_1 * H x x_1)))
    refine sc2 fun k a l b => ?_
    --> k : Fin 19;  a : k ∈ S;  l : Fin 19;  b : l ∈ T
    --> ⊢ II (s.F * (k2 (U 5) k l * H k l)) = II (s.F * (KK k (tr (P.u 5)) (tr P.φ)) ((KK l (tr P.φ) (tr P.φ)) s.F)) + ∑ x ∈ range 5, II (s.F * (KK k (tr (P.d x)) (tr P.φ)) ((KK l (tr (P.e x)) (tr P.φ)) s.F)) + II (qq s P k * (k2 V k l * H k l))
    simp only [← hat_r _ _ (dne ds a b) _ _ _ _ (he _), KK2 (dne ds a b) (tr (P.u 5)), ← map_sum, ← sum_mul, ← map_add]
    --> ⊢ II (s.F * (k2 (U 5) k l * H k l)) = II (s.F * (lf k (tr (P.u 5)) * lf l (tr P.φ) * (AA k (tr P.φ)) ((AA l (tr P.φ)) s.F)) + (∑ i ∈ range 5, (KK k (tr (P.ρ i)) (tr (P.d i))) s.F) * (k2 (U 6) k l * hat (tr P.φ) s.F k l) + qq s P k * (k2 V k l * H k l))
    congr 1; ext x; simp [qq, U5, UV, H, hat]; ring
  have e3 := sum_le_sum fun k (hk : k ∈ S) => hat_y aT p1 (Finset.disjoint_left.1 ds hk) V
  --> e3 : ∑ i ∈ S, II ((∑ l ∈ T, k2 V i l * hat (tr P.φ) s.F i l) * ∑ l ∈ T, k2 V i l * hat (tr P.φ) s.F i l) ≤ ∑ i ∈ S, (∫ (x : Space), ∫ (y : Space), (V * V) (x, y) ∂Wt.μ ∂Wt.μ) * II (s.F * (KK i (tr P.φ) (tr P.φ)) s.F)
  rw [← J2_def, jV, ← mul_sum, ← map_sum II (fun k => s.F*_), ← mul_sum, ← DD_def] at e3
  --> e3 : … ≤ P.HS * II (s.F * (DD S (tr P.φ) (tr P.φ)) s.F)
  have e4 := mul_le_mul_of_nonneg_left (aS.pauli (tr P.φ)) (show 0 ≤ P.HS from jV ▸ integral_nonneg fun _ => mul_self_nonneg _)
  --> e4 : P.HS * II (s.F * (DD S (tr P.φ) (tr P.φ)) s.F) ≤ P.HS * (dt (tr P.φ) (tr P.φ) * II (s.F * s.F))
  rw [p1, s.n1] at e4
  --> e4 : P.HS * II (s.F * (DD S (tr P.φ) (tr P.φ)) s.F) ≤ P.HS * (1 * 1)
  have e5 := sum_nonneg fun k (_ : k ∈ S) => II_q (qq s P k) (∑ l ∈ T, k2 V k l*H k l) 1 1
  --> e5 : 0 ≤ ∑ i ∈ S, (1 ^ 2 * II (qq s P i * qq s P i) + 2 * 1 * 1 * II (qq s P i * ∑ l ∈ T, k2 V i l * H i l) + 1 ^ 2 * II ((∑ l ∈ T, k2 V i l * H i l) * ∑ l ∈ T, k2 V i l * H i l))
  have e6 := sum_le_sum fun j (_ : j ∈ range 5) => hole_t aS aT ds s.n1 p1 (tr (P.d j)) (tr (P.e' j)) P.hε
  --> e6 : ∑ i ∈ range 5, -(√(dt (tr (P.e' i)) (tr (P.e' i))) * √(dt (tr (P.d i)) (tr (P.d i))) * (P.ε * (1 - II (s.F * (DD S (tr P.φ) (tr P.φ)) s.F)) + 1 / P.ε) + 2 * (√(dt (tr (P.e' i)) (tr (P.e' i))) * |dt (tr (P.d i)) (tr P.φ)|)) ≤ ∑ i ∈ range 5, 2 * II (s.F * (DD S (tr (P.d i)) (tr P.φ)) ((DD T (tr (P.e' i)) (tr P.φ)) s.F))
  have e7 : ∑ j ∈ range 5, TT s P.φ S T (P.d j) (P.e' j) = ∑ j ∈ range 5, TT s P.φ S T (P.d j) (P.e j)-TT s P.φ S T P.φ P.s2 := by simp [sum_range_succ, PD.e', P.d0]
  simp only [← TT_D s ds, dt_tr, sum_neg_distrib, sum_add_distrib, ← mul_sum, ← sum_mul] at e5 e6
  --> e5 : 0 ≤ 1 ^ 2 * ∑ i ∈ S, II (qq s P i * qq s P i) + 2 * 1 * 1 * ∑ i ∈ S, … + 1 ^ 2 * ∑ i ∈ S, …
  --> e6 : -((∑ i ∈ range 5, √((ip (P.e' i)) (P.e' i)) * √((ip (P.d i)) (P.d i))) * … + 2 * ∑ i ∈ range 5, √((ip (P.e' i)) (P.e' i)) * |(ip (P.d i)) P.φ|) ≤ 2 * ∑ i ∈ range 5, ((TT s P.φ S T) (P.d i)) (P.e' i)
  simp only [map_sum, map_sub, map_smul, smul_eq_mul]; simp only [sum_sub_distrib, ← mul_sum _ _ (2:ℝ)]
  --> ⊢ … - ∑ x ∈ S, II (qq s P x * qq s P x) - … ≤ 2 * ∑ i ∈ S, ∑ i_1 ∈ T, II (s.F * (k2 (U 5) i i_1 * H i i_1)) - ∑ x ∈ S, ∑ x_1 ∈ T, II (k2 Y x x_1 * (H x x_1 * H x x_1))
  simp only [H] at *; linarith
lemma P_ineq (J N D ns : ℝ) (s1 : S1) (hs : P.u 5+P.s2 = s1+J•P.φ) (hA : 0 ≤ 2*J-P.w) (hn : √(ip s1 s1) = ns)
    (hN : ∑ j ∈ range 5, √(ip (P.e' j) (P.e' j))*√(ip (P.d j) (P.d j)) = N) (hD : ∑ j ∈ range 5, √(ip (P.e' j) (P.e' j))*|ip (P.d j) P.φ| = D) :
    ∃ B : BF, (∀ x, B x ≤ (∑ k ∈ S0, ∑ l ∈ S0ᶜ, ∑ m ∈ range 5, P.W m (x k) (x l)+∑ k, P.κ (x k)^2/2)*s.F x^2) ∧
    (2*J-P.w+ns+N*P.ε/2)*s.γ P.φ P.φ+s.γ s1 P.φ+∑ j ∈ range 5, s.γ (P.kρ j) (P.d j)-1/2*∑ i ∈ range 5, ∑ j ∈ range 5, ip (P.kρ i) (P.ρ j)*s.γ (P.d i) (P.d j)-(2*J-P.w+2*ns+N*(P.ε+1/P.ε)+2*D+P.HS) ≤ II B := by
  have ds : Disjoint S0 S0ᶜ := disjoint_compl_right
  have p1 := (dt_tr P.φ P.φ).trans P.p1
  --> p1 : dt (tr P.φ) (tr P.φ) = 1
  obtain ⟨A,a1,a2⟩ := P_or s P ds s.aS s.aT
  --> A : BF;  a1 : ∀ (x : Cf), A x ≤ (∑ k ∈ S0, ∑ l ∈ S0ᶜ, ∑ m ∈ range 5, P.W m (x k) (x l)) * s.F x ^ 2
  --> a2 : 2 * ((TT s P.φ S0 S0ᶜ) (P.u 5)) P.φ + 2 * ((TT s P.φ S0 S0ᶜ) P.φ) P.s2 - P.w * ((TT s P.φ S0 S0ᶜ) P.φ) P.φ - P.HS - ∑ k ∈ S0, II (qq s P k * qq s P k) - ((∑ j ∈ range 5, √((ip (P.e' j)) (P.e' j)) * √((ip (P.d j)) (P.d j))) * (P.ε * (1 - II (s.F * (DD S0 (tr P.φ) (tr P.φ)) s.F)) + 1 / P.ε) + 2 * ∑ j ∈ range 5, √((ip (P.e' j)) (P.e' j)) * |(ip (P.d j)) P.φ|) ≤ II A
  obtain ⟨B,b1,b2⟩ := P_or s P ds.symm s.aT s.aS
  --> B : BF;  b1 : ∀ (x : Cf), B x ≤ (∑ k ∈ S0ᶜ, ∑ l ∈ S0, ∑ m ∈ range 5, P.W m (x k) (x l)) * s.F x ^ 2
  --> b2 : 2 * ((TT s P.φ S0ᶜ S0) (P.u 5)) P.φ + 2 * ((TT s P.φ S0ᶜ S0) P.φ) P.s2 - P.w * ((TT s P.φ S0ᶜ S0) P.φ) P.φ - P.HS - ∑ k ∈ S0ᶜ, II (qq s P k * qq s P k) - ((∑ j ∈ range 5, √((ip (P.e' j)) (P.e' j)) * √((ip (P.d j)) (P.d j))) * (P.ε * (1 - II (s.F * (DD S0ᶜ (tr P.φ) (tr P.φ)) s.F)) + 1 / P.ε) + 2 * ∑ j ∈ range 5, √((ip (P.e' j)) (P.e' j)) * |(ip (P.d j)) P.φ|) ≤ II B
  refine ⟨(1/2:ℝ)•(A+B+XX (bc (sm P.κ P.κ))*(s.F*s.F)), fun x => ?_, ?_⟩
  --> x : Cf  ⊢ ((1 / 2) • (A + B + XX (bc ((sm P.κ) P.κ)) * (s.F * s.F))) x ≤ …
  · have := b1 x; rw [sum_comm, sc2 fun k _ l _ => sum_congr rfl fun m _ => P.Ws m (x l) (x k)] at this
    --> this : B x ≤ (∑ a ∈ S0, ∑ b ∈ S0ᶜ, ∑ m ∈ range 5, P.W m (x a) (x b)) * s.F x ^ 2
    simp [← sum_div, ← sq]; /-> ⊢ 2⁻¹ * A x + 2⁻¹ * B x + 2⁻¹ * ((∑ j, P.κ (x j) ^ 2) * s.F x ^ 2) ≤ (… + (∑ j, P.κ (x j) ^ 2) / 2) * s.F x ^ 2 -/ linarith [a1 x]
  --> ⊢ … ≤ II ((1 / 2) • (A + B + XX (bc ((sm P.κ) P.κ)) * (s.F * s.F)))
  have q := qq_sum s P; rw [← sum_add_sum_compl S0] at q
  --> q : ∑ i ∈ S0, II (qq s P i * qq s P i) + ∑ i ∈ S0ᶜ, II (qq s P i * qq s P i) = II (XX (bc ((sm P.κ) P.κ)) * (s.F * s.F)) - 2 * ∑ j ∈ range 5, (s.γ (P.kρ j)) (P.d j) + ∑ i ∈ range 5, ∑ j ∈ range 5, (ip (P.kρ i)) (P.ρ j) * (s.γ (P.d i)) (P.d j)
  have f1 := hole_f s.aS s.aT ds s.n1 p1 (tr s1)
  --> f1 : II (s.F * (DD S0 (tr s1) (tr P.φ)) s.F) - √(dt (tr s1) (tr s1)) * (1 - II (s.F * (DD S0ᶜ (tr P.φ) (tr P.φ)) s.F)) ≤ II (s.F * (DD S0 (tr s1) (tr P.φ)) ((DD S0ᶜ (tr P.φ) (tr P.φ)) s.F))
  have f2 := hole_f s.aT s.aS ds.symm s.n1 p1 (tr s1)
  --> f2 : II (s.F * (DD S0ᶜ (tr s1) (tr P.φ)) s.F) - √(dt (tr s1) (tr s1)) * (1 - II (s.F * (DD S0 (tr P.φ) (tr P.φ)) s.F)) ≤ II (s.F * (DD S0ᶜ (tr s1) (tr P.φ)) ((DD S0 (tr P.φ) (tr P.φ)) s.F))
  have f3 := mul_le_mul_of_nonneg_left (hole_f s.aS s.aT ds s.n1 p1 (tr P.φ)) hA
  --> f3 : (2 * J - P.w) * (II (s.F * (DD S0 (tr P.φ) (tr P.φ)) s.F) - √(dt (tr P.φ) (tr P.φ)) * (1 - II (s.F * (DD S0ᶜ (tr P.φ) (tr P.φ)) s.F))) ≤ (2 * J - P.w) * II (s.F * (DD S0 (tr P.φ) (tr P.φ)) ((DD S0ᶜ (tr P.φ) (tr P.φ)) s.F))
  simp only [hN, hD, ← TT_D s ds, ← TT_D s ds.symm, TT_sw s ds, dt_tr, hn, P.p1, sqrt_one, eq_sub_of_add_eq hs, map_sub, map_add, map_smul, LinearMap.sub_apply, LinearMap.add_apply, LinearMap.smul_apply, smul_eq_mul] at a2 b2 f1 f2 f3 ⊢
  --> a2 : 2 * (((TT s P.φ S0 S0ᶜ) s1) P.φ + J * ((TT s P.φ S0 S0ᶜ) P.φ) P.φ - ((TT s P.φ S0 S0ᶜ) P.s2) P.φ) + 2 * ((TT s P.φ S0 S0ᶜ) P.φ) P.s2 - P.w * ((TT s P.φ S0 S0ᶜ) P.φ) P.φ - P.HS - ∑ x ∈ S0, II (qq s P x * qq s P x) - (N * … + 2 * D) ≤ II A
  --> b2 : 2 * (((TT s P.φ S0 S0ᶜ) P.φ) s1 + J * ((TT s P.φ S0 S0ᶜ) P.φ) P.φ - ((TT s P.φ S0 S0ᶜ) P.φ) P.s2) + 2 * ((TT s P.φ S0 S0ᶜ) P.s2) P.φ - P.w * ((TT s P.φ S0 S0ᶜ) P.φ) P.φ - P.HS - ∑ x ∈ S0ᶜ, II (qq s P x * qq s P x) - (N * … + 2 * D) ≤ II B
  --> f1 : … - ns * … ≤ ((TT s P.φ S0 S0ᶜ) s1) P.φ;  f2 : … - ns * … ≤ ((TT s P.φ S0 S0ᶜ) P.φ) s1
  --> f3 : (2 * J - P.w) * (… - 1 * …) ≤ (2 * J - P.w) * ((TT s P.φ S0 S0ᶜ) P.φ) P.φ
  --> ⊢ … ≤ 1 / 2 * (II A + II B + II (XX (bc ((sm P.κ) P.κ)) * (s.F * s.F)))
  rw [ga_sp s P.φ, ga_sp s s1]; /-> ⊢ (2 * J - P.w + ns + N * P.ε / 2) * (II (s.F * (DD S0 (tr P.φ) (tr P.φ)) s.F) + II (s.F * (DD S0ᶜ (tr P.φ) (tr P.φ)) s.F)) + (II (s.F * (DD S0 (tr s1) (tr P.φ)) s.F) + II (s.F * (DD S0ᶜ (tr s1) (tr P.φ)) s.F)) + … - … - … ≤ … -/ linarith
end
structure Pc where
  (a c p0 p1 β : ℝ)
  A : Space
structure Pc.ok (p : Pc) : Prop where
  a : 0 < p.a
  c : 0 < p.c
  p0 : 0 < p.p0
  p1 : 0 ≤ p.p1
  β : 0 ≤ p.β
def Pc.P (p : Pc) (z : Space) := p.p0+p.p1*exp (p.β*‖z-p.A‖^2)
def Pc.C (p : Pc) := p.c/vol (4*p.a)
def gg (a : ℝ) (x y z : Space) := gk (2*a) x z*gk (2*a) y z
lemma gg_eq (a x y z) : gg a x y z = G.f ⟨4*a,(1/2:ℝ)•(x+y),gk a x y⟩ z := by
  simp only [gg, gk, G.f, ← exp_add]; congr 1; simp [nsq]; ring
lemma gg_pos (a x y z) : 0 < gg a x y z := mul_pos (gk_pos ..) (gk_pos ..)
lemma gg_ig {a} (h : 0 < a) (x y) : Integrable (fun z => gg a x y z) := by simp only [gg_eq]; /-> ⊢ Integrable (fun z => { a := 4 * a, A := (1 / 2) • (x + y), c := gk a x y }.f z) volume -/ exact G.ig (by positivity)
lemma gg_int {a} (h : 0 < a) (x y) : ∫ z, gg a x y z = gk a x y*vol (4*a) := by simp only [gg_eq]; /-> ⊢ ∫ (z : Space), { a := 4 * a, A := (1 / 2) • (x + y), c := gk a x y }.f z = gk a x y * vol (4 * a) -/ exact G.int (by positivity)
def Pc.W (p : Pc) (x y : Space) := p.C*∫ z, 1/p.P z*gg p.a x y z
lemma Pc.Ws (p : Pc) (x y) : p.W x y = p.W y x := by simp only [Pc.W, gg, mul_comm (gk _ x _)]
namespace Pc.ok
variable {p : Pc} (h : p.ok)
include h
lemma P (z) : 0 < p.P z := by obtain ⟨_,_,_,_,_⟩ := h; unfold Pc.P; /-> a✝ : 0 < p.a;  c✝ : 0 < p.c;  p0✝ : 0 < p.p0;  p1✝ : 0 ≤ p.p1;  β✝ : 0 ≤ p.β  ⊢ 0 < p.p0 + p.p1 * rexp (p.β * ‖z - p.A‖ ^ 2) -/ positivity
lemma C : 0 < p.C := div_pos h.c (vol_pos (by linarith [h.a]))
lemma ig (x y) : Integrable fun z => 1/p.P z*gg p.a x y z := by
  refine (gg_ig h.a x y).bdd_mul (c := 1/p.p0) (Measurable.aestronglyMeasurable (by unfold Pc.P; fun_prop)) (.of_forall fun z => ?_)
  --> z : Space  ⊢ ‖1 / p.P z‖ ≤ 1 / p.p0
  rw [norm_of_nonneg (one_div_pos.2 (h.P z)).le]; /-> ⊢ 1 / p.P z ≤ 1 / p.p0 -/ exact one_div_le_one_div_of_le h.p0 (le_add_of_nonneg_right (mul_nonneg h.p1 (exp_pos _).le))
lemma W0 (x y) : 0 ≤ p.W x y := mul_nonneg h.C.le (integral_nonneg fun z => (mul_pos (one_div_pos.2 (h.P z)) (gg_pos ..)).le)
end Pc.ok

variable {Y : Type} [MeasureSpace Y] in
def HI (f : Y → ℝ) (v : ℝ) := Integrable f ∧ ∫ x, f x = v
section
variable {Y : Type} [MeasureSpace Y]
lemma HI.add {f g : Y → ℝ} {a b} (h : HI f a) (k : HI g b) : HI (fun x => f x+g x) (a+b) := ⟨h.1.add k.1, by rw [integral_add h.1 k.1, h.2, k.2]⟩
lemma HI.mul {f : Y → ℝ} {a} (h : HI f a) (c : ℝ) : HI (fun x => c*f x) (c*a) := ⟨h.1.const_mul c, by rw [integral_const_mul, h.2]⟩
lemma HI.sum {ι} (s : Finset ι) {f : ι → Y → ℝ} {a : ι → ℝ} (h : ∀ i ∈ s, HI (f i) (a i)) : HI (fun x => ∑ i ∈ s, f i x) (∑ i ∈ s, a i) := …  -- left out, as it's much like another proof
lemma HI.le {f g : Y → ℝ} {a b} (h : HI f a) (k : HI g b) (l : ∀ x, f x ≤ g x) : a ≤ b := h.2 ▸ k.2 ▸ integral_mono h.1 k.1 l
lemma HI.cg {f g : Y → ℝ} {a} (h : HI f a) (l : ∀ x, f x = g x) : HI g a := funext l ▸ h
end
lemma G.hi {g : G} (p : 0 < g.a) : HI g.f g.q := ⟨G.ig p, G.int p⟩
lemma G.hi2 {g h : G} (p : 0 < g.a+h.a) : HI (fun x => g.f x*h.f x) (g.ov h) := (G.hi (g := g.mu h) p).cg (G.mu_f p)
lemma G.hic {g : G} {b} (p : 0 < b+g.a) (x) : HI (fun y => gk b x y*g.f y) ((g.cv b).f x) := ⟨by simp only [gk_f]; exact (G.hi2 p).1, G.conv p x⟩
lemma Pc.hi (p : Pc) (h : 0 ≤ p.β) {g : G} (q : p.β < g.a) : HI (fun z => p.P z*g.f z) (p.p0*g.q+p.p1*g.ov ⟨-p.β,p.A,1⟩) :=
  (((G.hi (by linarith)).mul _).add ((G.hi2 (by simpa)).mul _)).cg fun x => by simp [Pc.P, G.f]; /-> ⊢ p.p0 * (g.c * rexp (-(g.a * ‖x - g.A‖ ^ 2))) + p.p1 * (g.c * rexp (-(g.a * ‖x - g.A‖ ^ 2)) * rexp (p.β * ‖x - p.A‖ ^ 2)) = (p.p0 + p.p1 * rexp (p.β * ‖x - p.A‖ ^ 2)) * (g.c * rexp (-(g.a * ‖x - g.A‖ ^ 2))) -/ ring
lemma Pc.ok.hi {p : Pc} (h : p.ok) (x y) : HI (fun z => p.C*(1/p.P z*gg p.a x y z)) (p.W x y) := HI.mul ⟨h.ig x y, rfl⟩ _
lemma amgm {C P : ℝ} (c : 0 < C) (p : 0 < P) (s t : ℝ) : 2*s*t ≤ C*(1/P)*s^2+1/C*P*t^2 := by field_simp; /-> ⊢ 2 * s * t * C * P ≤ s ^ 2 * C ^ 2 + t ^ 2 * P ^ 2 -/ nlinarith [sq_nonneg (C*s-P*t)]
lemma Pc.ok.baz {p : Pc} (h : p.ok) (q : p.β < 4*p.a) (b) (hb : b = 4*p.a*p.β/(4*p.a-p.β)/4) (x y) (s t : ℝ) :
    2*s*t*gk p.a x y ≤ p.W x y*s^2+t^2*(p.p0/p.c*gk p.a x y+p.p1*(vol (4*p.a-p.β)/vol (4*p.a))/p.c*(gk (p.a+b) x y*(G.f ⟨-b,p.A,1⟩ x*G.f ⟨-b,p.A,1⟩ y)^2)) := by
  have v : 0 < vol (4*p.a) := vol_pos (by linarith [h.a])
  have k := (HI.mul ⟨gg_ig h.a x y, gg_int h.a x y⟩ (2*s*(t/vol (4*p.a)))).le (((h.hi x y).mul (s^2)).add ((p.hi h.β (g := ⟨4*p.a,(1/2:ℝ)•(x+y),gk p.a x y⟩) q).mul (1/p.C*(t/vol (4*p.a))^2))) fun z => by
    --> z : Space
    --> ⊢ 2 * s * (t / vol (4 * p.a)) * gg p.a x y z ≤ s ^ 2 * (p.C * (1 / p.P z * gg p.a x y z)) + 1 / p.C * (t / vol (4 * p.a)) ^ 2 * (p.P z * { a := 4 * p.a, A := (1 / 2) • (x + y), c := gk p.a x y }.f z)
    rw [← gg_eq]; /-> ⊢ … ≤ … + 1 / p.C * (t / vol (4 * p.a)) ^ 2 * (p.P z * gg p.a x y z) -/ linarith [mul_le_mul_of_nonneg_right (amgm h.C (h.P z) s (t/vol (4*p.a))) (gg_pos p.a x y z).le]
  --> k : 2 * s * (t / vol (4 * p.a)) * (gk p.a x y * vol (4 * p.a)) ≤ s ^ 2 * p.W x y + 1 / p.C * (t / vol (4 * p.a)) ^ 2 * (p.p0 * { a := 4 * p.a, A := (1 / 2) • (x + y), c := gk p.a x y }.q + p.p1 * { a := 4 * p.a, A := (1 / 2) • (x + y), c := gk p.a x y }.ov { a := -p.β, A := p.A, c := 1 })
  have e : G.ov ⟨4*p.a,(1/2:ℝ)•(x+y),gk p.a x y⟩ ⟨-p.β,p.A,1⟩ = gk (p.a+b) x y*(G.f ⟨-b,p.A,1⟩ x*G.f ⟨-b,p.A,1⟩ y)^2*vol (4*p.a-p.β) := by
    simp only [G.ov, G.q, G.mu, gk, G.f, mul_one, one_mul, ← exp_add, ← exp_nat_mul, ← sub_eq_add_neg]; congr 2; simp [nsq, hb]; ring
  simp only [e, G.q, Pc.C] at k; have := h.c
  --> k : … ≤ s ^ 2 * p.W x y + 1 / (p.c / vol (4 * p.a)) * (t / vol (4 * p.a)) ^ 2 * (p.p0 * (gk p.a x y * vol (4 * p.a)) + p.p1 * (gk (p.a + b) x y * ({ a := -b, A := p.A, c := 1 }.f x * { a := -b, A := p.A, c := 1 }.f y) ^ 2 * vol (4 * p.a - p.β)))
  --> this : 0 < p.c
  refine le_trans (le_of_eq ?_) (k.trans_eq ?_) <;> field_simp
lemma Pc.ok.self {p : Pc} (h : p.ok) (R : Finset ℕ) (t : ℕ → G) (t0 : ∀ j ∈ R, 0 ≤ (t j).a) (ht : ∀ z, 1/p.P z ≤ ∑ j ∈ R, (t j).f z) (x) : p.W x x ≤ p.C*∑ j ∈ R, ((t j).cv (4*p.a)).f x :=
  (h.hi x x).le ((HI.sum R fun j hj => G.hic (by linarith [h.a, t0 j hj]) x).mul _) fun z => by
    --> ⊢ p.C * (1 / p.P z * gg p.a x x z) ≤ p.C * ∑ i ∈ R, gk (4 * p.a) x z * (t i).f z
    rw [← mul_sum, gg, ← gk_add, show 2*p.a+2*p.a = 4*p.a by ring, mul_comm (1/_)]
    --> ⊢ p.C * (gk (4 * p.a) x z * (1 / p.P z)) ≤ p.C * (gk (4 * p.a) x z * ∑ i ∈ R, (t i).f z)
    exact mul_le_mul_of_nonneg_left (mul_le_mul_of_nonneg_left (ht z) (gk_pos ..).le) h.C.le
lemma Pc.ok.ons {p : Pc} (h : p.ok) (R : Finset ℕ) (η : ℕ → G) (e0 : ∀ j ∈ R, p.β < 2*(η j).a) (a : ℕ → ℝ) (x : Fin 19 → Space) :
    2*∑ j ∈ R, a j*∑ k, ((η j).cv (2*p.a)).f (x k) ≤ ∑ k, ∑ l, p.W (x k) (x l)+∑ i ∈ R, ∑ j ∈ R, a i*a j*((p.p0*(η i).ov (η j)+p.p1*((η i).mu (η j)).ov ⟨-p.β,p.A,1⟩)/p.C) := by
  have e (i) (hi : i ∈ R) (j) (hj : j ∈ R) : p.β < (η i).a+(η j).a := by linarith [e0 i hi, e0 j hj]
  simp only [div_eq_inv_mul _ p.C]
  --> ⊢ … ≤ ∑ k, ∑ l, p.W (x k) (x l) + ∑ x ∈ R, ∑ x_1 ∈ R, a x * a x_1 * (p.C⁻¹ * (p.p0 * (η x).ov (η x_1) + p.p1 * ((η x).mu (η x_1)).ov { a := -p.β, A := p.A, c := 1 }))
  refine ((HI.sum R fun j hj => (HI.sum _ fun k _ => G.hic (by linarith [h.a, h.β, e0 j hj]) (x k)).mul _).mul 2).le
    ((HI.sum _ fun k _ => HI.sum _ fun l _ => h.hi (x k) (x l)).add (HI.sum R fun i hi => HI.sum R fun j hj => (((p.hi h.β (g := (η i).mu (η j)) (e i hi j hj)).mul _).mul _))) fun z => ?_
  --> z : Space
  --> ⊢ 2 * ∑ i ∈ R, a i * ∑ i_1, gk (2 * p.a) (x i_1) z * (η i).f z ≤ ∑ i, ∑ i_1, p.C * (1 / p.P z * gg p.a (x i) (x i_1) z) + ∑ i ∈ R, ∑ i_1 ∈ R, a i * a i_1 * (p.C⁻¹ * (p.P z * ((η i).mu (η i_1)).f z))
  refine le_trans (le_of_eq ?_) ((amgm h.C (h.P z) (∑ k, gk (2*p.a) (x k) z) (∑ j ∈ R, a j*(η j).f z)).trans_eq ?_)
  --> ⊢ … = (2 * ∑ k, gk (2 * p.a) (x k) z) * ∑ j ∈ R, a j * (η j).f z
  · simp only [← sum_mul, mul_left_comm (a _), ← mul_sum, mul_assoc]
  --> ⊢ p.C * (1 / p.P z) * (∑ k, gk (2 * p.a) (x k) z) ^ 2 + 1 / p.C * p.P z * (∑ j ∈ R, a j * (η j).f z) ^ 2 = …
  simp only [sq, sum_mul_sum]; simp only [mul_sum]; congr 1 <;> refine sum_congr rfl fun i hi => sum_congr rfl fun j hj => ?_
  --> i : Fin 19;  hi : i ∈ univ;  j : Fin 19;  hj : j ∈ univ
  --> ⊢ p.C * (1 / p.P z) * (gk (2 * p.a) (x i) z * gk (2 * p.a) (x j) z) = p.C * (1 / p.P z * gg p.a (x i) (x j) z)
  · rw [gg]; /-> ⊢ … = p.C * (1 / p.P z * (gk (2 * p.a) (x i) z * gk (2 * p.a) (x j) z)) -/ ring
  --> i : ℕ;  hi : i ∈ R;  j : ℕ;  hj : j ∈ R
  --> ⊢ 1 / p.C * p.P z * (a i * (η i).f z * (a j * (η j).f z)) = a i * a j * (p.C⁻¹ * (p.P z * ((η i).mu (η j)).f z))
  · rw [G.mu_f (h.β.trans_lt (e i hi j hj))]; /-> ⊢ … = a i * a j * (p.C⁻¹ * (p.P z * ((η i).f z * (η j).f z))) -/ ring
lemma W_sum {ι} (R : Finset ι) (p : ι → Pc) {a c : ℝ} (a0 : 0 < a) (c0 : 0 < c) (h : ∀ i ∈ R, (p i).ok ∧ (p i).a = a ∧ (p i).c = c) (t : ∀ z, ∑ i ∈ R, 1/(p i).P z ≤ 1) (x y) : ∑ i ∈ R, (p i).W x y ≤ c*gk a x y := by
  have v : 0 < vol (4*a) := vol_pos (by linarith)
  refine ((HI.sum R fun i hi => (h i hi).1.hi x y).le (HI.mul ⟨gg_ig a0 x y, gg_int a0 x y⟩ (c/vol (4*a))) fun z => ?_).trans_eq (by field_simp)
  --> z : Space  ⊢ ∑ i ∈ R, (p i).C * (1 / (p i).P z * gg (p i).a x y z) ≤ c / vol (4 * a) * gg a x y z
  rw [sum_congr rfl fun i hi => by rw [Pc.C, (h i hi).2.1, (h i hi).2.2], ← mul_sum, ← sum_mul]
  --> ⊢ c / vol (4 * a) * ((∑ i ∈ R, 1 / (p i).P z) * gg a x y z) ≤ c / vol (4 * a) * gg a x y z
  gcongr; /-> ⊢ (∑ i ∈ R, 1 / (p i).P z) * gg a x y z ≤ gg a x y z -/ exact mul_le_of_le_one_left (gg_pos ..).le (t z)
lemma sum_tri {n} (f : Fin n → Fin n → ℝ) (h : ∀ i j, f i j = f j i) : ∑ i, ∑ j, f i j = 2*∑ i, ∑ j ∈ Iio i, f i j+∑ i, f i i := …  -- left out, as it's much like another proof
lemma sum_tri2 (f : Fin 19 → Fin 19 → ℝ) (h : ∀ i j, 0 ≤ f i j) : ∑ k ∈ S0, ∑ l ∈ S0ᶜ, f l k ≤ ∑ i, ∑ j ∈ Iio i, f i j := by
  rw [sum_comm]
  --> ⊢ ∑ y ∈ S0ᶜ, ∑ x ∈ S0, f y x ≤ ∑ i, ∑ j < i, f i j
  refine le_trans (sum_le_sum fun i hi => sum_le_sum_of_subset_of_nonneg (fun j hj => ?_) fun _ _ _ => h _ _) (sum_le_sum_of_subset_of_nonneg (subset_univ _) fun _ _ _ => sum_nonneg fun _ _ => h _ _)
  --> i : Fin 19;  hi : i ∈ S0ᶜ;  j : Fin 19;  hj : j ∈ S0  ⊢ j ∈ Iio i
  simp [S0] at *; /-> hi : 10 ≤ ↑i;  hj : ↑j < 10  ⊢ j < i -/ omega
def HB (e : ℝ) (he : 0 < e) (A : Space) : Space →ᵇ ℝ := .ofNormedAddCommGroup (fun x => 1/(‖x-A‖^2+e)) (by fun_prop (disch := intros; positivity)) (1/e) fun x => by
  --> ⊢ ‖1 / (‖x - A‖ ^ 2 + e)‖ ≤ 1 / e
  rw [norm_of_nonneg (by positivity)]; gcongr; /-> ⊢ e ≤ ‖x - A‖ ^ 2 + e -/ simp
@[simp] lemma HB_ap (e he A x) : HB e he A x = 1/(‖x-A‖^2+e) := rfl
open Function in
lemma state_ex {ψ : Cf → ℝ} (h : states.IsState ψ) : ∃ (s : St) (T : ℝ),
    (∀ V : Cf → ℝ, ∫ x, V x*s.F x^2 ∂μN Space 19 = ∫ x, V x*ψ x^2) ∧ Integrable (kinetic states.mass ψ) ∧ ∫ x, kinetic states.mass ψ x = T/2 ∧
    ∀ (v : Space →ᵇ ℝ) (R : Finset ℕ) (l r : ℕ → S1), (∀ φ : S1, HasCompactSupport φ → 0 ≤ kin φ φ/2+(∫ z, v z*(φ z*φ z))+∑ a ∈ R, ip (l a) φ*ip (r a) φ) →
      0 ≤ T/2+II (XX v*(s.F*s.F))+∑ a ∈ R, s.γ (l a) (r a) := by
  obtain ⟨hd,hc,⟨hp,-⟩,h1⟩ := h
  --> hd : ContDiff ℝ (↑⊤) ψ;  hc : HasCompactSupport ψ;  h1 : ∫ (x : Fin 19 → Space), ψ x ^ 2 = 1
  --> hp : (molecule 19 10 nuclei).Allowed ψ
  have mk (f : Cf → ℝ) (c : Continuous f) (k : HasCompactSupport f) : ∃ F : BF, (∀ x, F x = (∏ i, wi (x i))*f x) ∧ ∀ V : Cf → ℝ, ∫ x, V x*F x^2 ∂μN Space 19 = ∫ x, V x*f x^2 := by
    refine ⟨ofCompactSupport (fun x => (∏ i, wi (x i))*f x) (by fun_prop) k.mul_left, fun _ => rfl, fun V => (int_WN (e := fun x => (wi x)⁻¹^2) (fun _ => sq_nonneg _) wi_ex.choose_spec.2.2 _).trans ?_⟩
    --> V : Cf → ℝ
    --> ⊢ ∫ (x : Fin 19 → Space), (∏ i, (wi (x i))⁻¹ ^ 2) * (V x * (ofCompactSupport (fun x => (∏ i, wi (x i)) * f x) ⋯ ⋯) x ^ 2) = ∫ (x : Cf), V x * f x ^ 2
    congr 1; ext x; change _*(V x*((∏ i, wi (x i))*f x)^2) = _
    --> x : Fin 19 → Space  ⊢ (∏ i, (wi (x i))⁻¹ ^ 2) * (V x * ((∏ i, wi (x i)) * f x) ^ 2) = V x * f x ^ 2
    have : 0 < ∏ i, wi (x i) := prod_pos fun _ _ => wi_pos _
    rw [prod_pow, prod_inv_distrib]; /-> ⊢ (∏ x_1, wi (x x_1))⁻¹ ^ 2 * (V x * ((∏ i, wi (x i)) * f x) ^ 2) = V x * f x ^ 2 -/ field_simp
  obtain ⟨F,Fa,Fi⟩ := mk ψ hd.continuous hc
  --> F : BF;  Fa : ∀ (x : Cf), F x = (∏ i, wi (x i)) * ψ x
  --> Fi : ∀ (V : Cf → ℝ), ∫ (x : Fin 19 → Space), V x * F x ^ 2 ∂μN Space 19 = ∫ (x : Cf), V x * ψ x ^ 2
  have dc (v) : Continuous fun x => fderiv ℝ ψ x v := (hd.continuous_fderiv (by simp)).clm_apply continuous_const
  choose D Da Di using fun (j : Fin 19) (k : Fin 3) => mk _ (dc (Pi.single j (ek k))) (hc.fderiv_apply ℝ _)
  --> D : Fin 19 → Fin 3 → BF
  --> Da : ∀ (j : Fin 19) (k : Fin 3) (x : Cf), (D j k) x = (∏ i, wi (x i)) * (fderiv ℝ ψ x) (Pi.single j (ek k))
  --> Di : ∀ (j : Fin 19) (k : Fin 3) (V : Cf → ℝ), ∫ (x : Fin 19 → Space), V x * (D j k) x ^ 2 ∂μN Space 19 = ∫ (x : Cf), V x * (fderiv ℝ ψ x) (Pi.single j (ek k)) ^ 2
  have an (S : Finset (Fin 19)) (h : ∀ j ∈ S, ∀ k ∈ S, (j.val < 10 ↔ k.val < 10)) : Anti S F := fun j a k b e x => by
    --> S : Finset (Fin 19);  h : ∀ j ∈ S, ∀ k ∈ S, ↑j < 10 ↔ ↑k < 10;  j : Fin 19;  a : j ∈ S;  k : Fin 19
    --> b : k ∈ S;  e : j ≠ k;  x : Fin 19 → Space  ⊢ F (x ∘ ⇑(Equiv.swap j k)) = -F x
    rw [Fa, Fa, hp j k e (h j a k b), ← Equiv.prod_comp (Equiv.swap j k) fun i => wi (x i)]; /-> ⊢ (∏ i, wi ((x ∘ ⇑(Equiv.swap j k)) i)) * -ψ x = -((∏ i, wi (x ((Equiv.swap j k) i))) * ψ x) -/ simp
  have ig (v) : Integrable fun x => fderiv ℝ ψ x v^2 := ((dc v).pow 2).integrable_of_hasCompactSupport (by rw [sq]; /-> v : Cf  ⊢ HasCompactSupport ((fun x => (fderiv ℝ ψ x) v) * fun x => (fderiv ℝ ψ x) v) -/ exact (hc.fderiv_apply ℝ v).mul_left)
  have ke : kinetic states.mass ψ = fun x => (∑ j, ∑ k, fderiv ℝ ψ x (Pi.single j (ek k))^2)/2 := by ext x; /-> x : Fin 19 → Space  ⊢ kinetic states.mass ψ x = (∑ j, ∑ k, (fderiv ℝ ψ x) (Pi.single j (ek k)) ^ 2) / 2 -/ simp [kinetic, states, Particles.restrict, molecule, sum_div]
  refine ⟨⟨F, an _ (by simp +contextual [S0]), an _ (by simp [S0]; omega), by simpa [II_def, h1, ← sq] using Fi 1⟩, ∑ j, ∑ k, II (D j k*D j k), Fi, ?_, ?_, fun v R l r H => ?_⟩
  --> ⊢ Integrable (kinetic states.mass ψ) volume
  · rw [ke]; /-> ⊢ Integrable (fun x => (∑ j, ∑ k, (fderiv ℝ ψ x) (Pi.single j (ek k)) ^ 2) / 2) volume -/ exact (integrable_finset_sum _ fun _ _ => integrable_finset_sum _ fun _ _ => ig _).div_const _
  --> ⊢ ∫ (x : Fin 19 → Space), kinetic states.mass ψ x = (∑ j, ∑ k, II (D j k * D j k)) / 2
  · rw [ke, integral_div, integral_finset_sum _ fun _ _ => integrable_finset_sum _ fun _ _ => ig _]; congr 1
    --> ⊢ ∑ i, ∫ (a : Cf), ∑ i_1, (fderiv ℝ ψ a) (Pi.single i (ek i_1)) ^ 2 = ∑ j, ∑ k, II (D j k * D j k)
    refine sum_congr rfl fun j _ => ?_; rw [integral_finset_sum _ fun _ _ => ig _]
    --> j : Fin 19;  x✝ : j ∈ univ
    --> ⊢ ∑ i, ∫ (a : Cf), (fderiv ℝ ψ a) (Pi.single j (ek i)) ^ 2 = ∑ k, II (D j k * D j k)
    exact sum_congr rfl fun k _ => by simpa [II_def, ← sq] using (Di j k 1).symm
  --> v : Space →ᵇ ℝ;  R : Finset ℕ;  l r : ℕ → S1
  --> H : ∀ (φ : S1), HasCompactSupport ⇑φ → 0 ≤ ((kin φ) φ / 2 + ∫ (z : Space), v z * (φ z * φ z)) + ∑ a ∈ R, (ip (l a)) φ * (ip (r a)) φ
  --> ⊢ 0 ≤ (∑ j, ∑ k, II (D j k * D j k)) / 2 + II (XX v * ({ F := F, aS := ⋯, aT := ⋯, n1 := ⋯ }.F * { F := F, aS := ⋯, aT := ⋯, n1 := ⋯ }.F)) + ∑ a ∈ R, ({ F := F, aS := ⋯, aT := ⋯, n1 := ⋯ }.γ (l a)) (r a)
  simp only [ga_def, XX_def, sum_mul, map_sum]; rw [sum_comm (s := R), sum_div, ← sum_add_distrib, ← sum_add_distrib]
  --> ⊢ 0 ≤ ∑ x, ((∑ x_1, II (D x x_1 * D x x_1)) / 2 + II (lf x v * (F * F)) + ∑ x_1 ∈ R, II ((aa F x) (l x_1) * (aa F x) (r x_1)))
  refine sum_nonneg fun j _ => ?_
  --> j : Fin 19;  x✝ : j ∈ univ
  --> ⊢ 0 ≤ (∑ x, II (D j x * D j x)) / 2 + II (lf j v * (F * F)) + ∑ x ∈ R, II ((aa F j) (l x) * (aa F j) (r x))
  have : 0 ≤ II ((1/2:ℝ)•∑ k, EE j (D j k*D j k)+EE j (lf j v*(F*F))+∑ a ∈ R, aa F j (l a)*aa F j (r a)) := integral_nonneg fun x => by
    --> x : Fin 19 → Space
    --> ⊢ 0 x ≤ ((1 / 2) • ∑ k, (EE j) (D j k * D j k) + (EE j) (lf j v * (F * F)) + ∑ a ∈ R, (aa F j) (l a) * (aa F j) (r a)) x
    have cs : HasCompactSupport fun z => ψ (update x j z) := hc.comp_isClosedEmbedding (isClosedEmbedding_update x j)
    let f : S1 := cs.toSchwartzMap (hd.comp (contDiff_update _ x j))
    let c := ∏ i ∈ univ.erase j, wi (x i)
    have pe (z) : ∏ i, wi (update x j z i) = wi z*c := by
      rw [← mul_prod_erase _ _ (mem_univ j), update_self]; congr 1
      --> ⊢ ∏ x_1 ∈ univ.erase j, wi (update x j z x_1) = c
      exact prod_congr rfl fun i hi => by rw [update_of_ne (ne_of_mem_erase hi)]
    have f1 (z) : F (update x j z) = tr (c•f) z := by rw [Fa, pe, tr_ap, mul_assoc]; /-> ⊢ wi z * (c * ψ (update x j z)) = wi z * (c • f) z -/ rfl
    have f2 (k z) : D j k (update x j z) = tr (pd k (c•f)) z := by
      rw [Da, pe, tr_ap, mul_assoc, map_smul]; congr 2
      --> ⊢ (fderiv ℝ ψ (update x j z)) (Pi.single j (ek k)) = ((pd k) f) z
      refine (lder (hd.differentiable (by simp)) _ _).unique ((pd_der k f z).congr_of_eventuallyEq (.of_forall fun t => congrArg ψ ?_))
      --> t : ℝ  ⊢ update x j z + t • Pi.single j (ek k) = update x j (z + t • ek k)
      ext1 i; /-> i : Fin 19  ⊢ (update x j z + t • Pi.single j (ek k)) i = update x j (z + t • ek k) i -/ by_cases e : i = j <;> simp [e]
    refine (H (c•f) cs.mul_left).trans_eq ?_
    --> ⊢ ((kin (c • f)) (c • f) / 2 + ∫ (z : Space), v z * ((c • f) z * (c • f) z)) + ∑ a ∈ R, (ip (l a)) (c • f) * (ip (r a)) (c • f) = …
    generalize c•f = φ at *
    --> φ : S1;  f1 : ∀ (z : Space), F (update x j z) = (tr φ) z
    --> f2 : ∀ (k : Fin 3) (z : Space), (D j k) (update x j z) = (tr ((pd k) φ)) z
    --> ⊢ ((kin φ) φ / 2 + ∫ (z : Space), v z * (φ z * φ z)) + ∑ a ∈ R, (ip (l a)) φ * (ip (r a)) φ = …
    simp [EE_ap, ← aa_def, AA_ap, f1, f2, int_tr, kin_def, ← dt_tr, dt]; /-> ⊢ (∑ k, ∫ (z : Space), (tr ((pd k) φ)) z * (tr ((pd k) φ)) z ∂Wt.μ) / 2 = 2⁻¹ * ∑ x, ∫ (z : Space), (tr ((pd x) φ)) z * (tr ((pd x) φ)) z ∂Wt.μ -/ ring
  simp only [map_add, map_smul, map_sum, II_EE, smul_eq_mul] at this; /-> this : 0 ≤ 1 / 2 * ∑ x, II (D j x * D j x) + II (lf j v * (F * F)) + ∑ x ∈ R, II ((aa F j) (l x) * (aa F j) (r x)) -/ linarith
lemma ae_good (A : ℕ → Space) : ∀ᵐ x : Cf, (∀ i c, x i ≠ A c) ∧ ∀ i j, i ≠ j → x i ≠ x j := by
  simp only [Filter.eventually_and, ae_all_iff]
  --> ⊢ (∀ (i : Fin 19) (i_1 : ℕ), ∀ᵐ (a : Cf), a i ≠ A i_1) ∧ ∀ (i i_1 : Fin 19), i ≠ i_1 → ∀ᵐ (a : Cf), a i ≠ a i_1
  refine ⟨fun i c => Measure.ae_eval_ne (fun _ => volume) i _, fun i j e => ?_⟩
  --> i j : Fin 19;  e : i ≠ j  ⊢ ∀ᵐ (a : Cf), a i ≠ a j
  have := Measure.addHaar_submodule (volume : Measure Cf) (LinearMap.ker ((LinearMap.proj i : Cf →ₗ[ℝ] Space)-LinearMap.proj j)) fun h => by
    --> h : (LinearMap.proj i - LinearMap.proj j).ker = ⊤  ⊢ False
    have := (Submodule.eq_top_iff'.1 h) (Pi.single i (ek 0)); /-> this : Pi.single i (ek 0) ∈ (LinearMap.proj i - LinearMap.proj j).ker -/ simp [e.symm] at this
  --> this : volume ↑(LinearMap.proj i - LinearMap.proj j).ker = 0
  exact (measure_eq_zero_iff_ae_notMem.1 this).mono fun x hx => by simpa [sub_eq_zero] using hx
lemma lower_lim {ψ : Cf → ℝ} (h : states.IsState ψ) (ik : Integrable (kinetic states.mass ψ)) (L : ℝ) (L0 : L ≤ 0) (Vb : BF) (H : ℕ → BF) (H0 : ∀ n x, 0 ≤ H n x)
    (lim : ∀ᵐ x : Cf, ∃ y, Filter.Tendsto (fun n => H n x) .atTop (𝓝 y) ∧ Vb x-y ≤ states.potential x)
    (b : ∀ n, L ≤ (∫ x, kinetic states.mass ψ x)+∫ x, (Vb-H n) x*ψ x^2) : L ≤ states.energy ψ := by
  unfold Particles.energy
  --> ⊢ L ≤ ∫ (x : Fin 19 → Space), kinetic states.mass ψ x + states.potential x * ψ x ^ 2
  by_cases i : Integrable fun x => kinetic states.mass ψ x+states.potential x*ψ x^2
  swap; /-> i : ¬Integrable (fun x => kinetic states.mass ψ x + states.potential x * ψ x ^ 2) volume -/ rwa [integral_undef i]
  --> i : Integrable (fun x => kinetic states.mass ψ x + states.potential x * ψ x ^ 2) volume
  have iv : Integrable fun x => states.potential x*ψ x^2 := (i.sub ik).congr (.of_forall fun x => by simp)
  have ib (B : BF) : Integrable fun x => B x*ψ x^2 := (integrable_of_integral_eq_one h.2.2.2).bdd_mul B.continuous.aestronglyMeasurable (.of_forall B.norm_coe_le_norm)
  rw [integral_add ik iv]
  --> ⊢ L ≤ (∫ (a : Fin 19 → Space), kinetic states.mass ψ a) + ∫ (a : Fin 19 → Space), states.potential a * ψ a ^ 2
  have t := tendsto_integral_of_dominated_convergence (μ := volume) (F := fun n x => max (states.potential x*ψ x^2) ((Vb-H n) x*ψ x^2)) (f := fun x => states.potential x*ψ x^2) _ (fun n => (iv.sup (ib _)).1) (iv.abs.add (ib Vb).abs)
    (fun n => .of_forall fun x => by
      --> n : ℕ;  x : Fin 19 → Space
      --> ⊢ ‖max (states.potential x * ψ x ^ 2) ((Vb - H n) x * ψ x ^ 2)‖ ≤ ((fun a => |states.potential a * ψ a ^ 2|) + fun a => |Vb a * ψ a ^ 2|) x
      have := mul_nonneg (H0 n x) (sq_nonneg (ψ x))
      --> this : 0 ≤ (H n) x * ψ x ^ 2
      simp only [Pi.add_apply, norm_eq_abs, BoundedContinuousFunction.sub_apply, sub_mul]
      --> ⊢ |max (states.potential x * ψ x ^ 2) (Vb x * ψ x ^ 2 - (H n) x * ψ x ^ 2)| ≤ |states.potential x * ψ x ^ 2| + |Vb x * ψ x ^ 2|
      generalize states.potential x*ψ x^2 = a, Vb x*ψ x^2 = b, H n x*ψ x^2 = c at *; /-> a b c : ℝ;  this : 0 ≤ c  ⊢ |max a (b - c)| ≤ |a| + |b| -/ grind)
    (lim.mono fun x ⟨y,t,l⟩ => by
      --> x : Cf
      --> x✝ : ∃ y, Filter.Tendsto (fun n => (H n) x) Filter.atTop (𝓝 y) ∧ Vb x - y ≤ states.potential x;  y : ℝ
      --> t : Filter.Tendsto (fun n => (H n) x) Filter.atTop (𝓝 y);  l : Vb x - y ≤ states.potential x
      --> ⊢ Filter.Tendsto (fun n => max (states.potential x * ψ x ^ 2) ((Vb - H n) x * ψ x ^ 2)) Filter.atTop (𝓝 (states.potential x * ψ x ^ 2))
      have := (tendsto_const_nhds (x := states.potential x*ψ x^2)).max ((t.const_sub (Vb x)).mul_const (ψ x^2))
      --> this : Filter.Tendsto (fun b => max (states.potential x * ψ x ^ 2) ((Vb x - (H b) x) * ψ x ^ 2)) Filter.atTop (𝓝 (max (states.potential x * ψ x ^ 2) ((Vb x - y) * ψ x ^ 2)))
      rwa [max_eq_left (by gcongr)] at this)
  --> t : Filter.Tendsto (fun n => ∫ (a : Fin 19 → Space), max (states.potential a * ψ a ^ 2) ((Vb - H n) a * ψ a ^ 2)) Filter.atTop (𝓝 (∫ (a : Fin 19 → Space), states.potential a * ψ a ^ 2))
  refine ge_of_tendsto' (t.const_add _) fun n => (b n).trans (add_le_add le_rfl (integral_mono (ib _) (iv.sup (ib _)) fun x => le_max_right _ _))
section
open Function
lemma G.nuc {g : G} (p : 0 < g.a) (C : Space) : HI (fun x => g.f x*‖x-C‖⁻¹) (g.q*fe (1/g.a) (‖g.A-C‖^2)) := by
  let h : G := ⟨g.a,g.A-C,g.c⟩
  have : HI (fun x => h.f (x-C)*‖x-C‖⁻¹) _ := ⟨(G.igs (g := h) p).comp_sub_right C, (integral_sub_right_eq_self _ C).trans (G.nuc0 (g := h) p)⟩
  --> this : HI (fun x => h.f (x - C) * ‖x - C‖⁻¹) (h.q * fe (1 / h.a) (‖h.A‖ ^ 2))
  exact this.cg fun x => by simp [G.f, h]
lemma G.eri {g h : G} (p : 0 < g.a) (q : 0 < h.a) : HI (fun z : Space × Space => g.f z.1*h.f z.2*‖z.1-z.2‖⁻¹) (g.co h) := by
  wlog hc : g.c = 1 ∧ h.c = 1
  --> this : ∀ {g h : G}, 0 < g.a → 0 < h.a → g.c = 1 ∧ h.c = 1 → HI (fun z => g.f z.1 * h.f z.2 * ‖z.1 - z.2‖⁻¹) (g.co h)
  --> hc : ¬(g.c = 1 ∧ h.c = 1)
  · have := (this (g := ⟨g.a,g.A,1⟩) (h := ⟨h.a,h.A,1⟩) p q ⟨rfl,rfl⟩).mul (g.c*h.c)
    --> this : HI (fun x => g.c * h.c * ({ a := g.a, A := g.A, c := 1 }.f x.1 * { a := h.a, A := h.A, c := 1 }.f x.2 * ‖x.1 - x.2‖⁻¹)) (g.c * h.c * { a := g.a, A := g.A, c := 1 }.co { a := h.a, A := h.A, c := 1 })
    rw [show g.co h = g.c*h.c*G.co ⟨g.a,g.A,1⟩ ⟨h.a,h.A,1⟩ by simp only [G.co, G.q]; /-> ⊢ g.c * vol g.a * (h.c * vol h.a) * fe (1 / g.a + 1 / h.a) (‖g.A - h.A‖ ^ 2) = g.c * h.c * (1 * vol g.a * (1 * vol h.a) * fe (1 / g.a + 1 / h.a) (‖g.A - h.A‖ ^ 2)) -/ ring]
    --> ⊢ HI … (g.c * h.c * { a := g.a, A := g.A, c := 1 }.co { a := h.a, A := h.A, c := 1 })
    exact this.cg fun _ => by simp only [G.f]; /-> x✝ : Space × Space  ⊢ g.c * h.c * (1 * rexp (-g.a * ‖x✝.1 - g.A‖ ^ 2) * (1 * rexp (-h.a * ‖x✝.2 - h.A‖ ^ 2)) * ‖x✝.1 - x✝.2‖⁻¹) = g.c * rexp (-g.a * ‖x✝.1 - g.A‖ ^ 2) * (h.c * rexp (-h.a * ‖x✝.2 - h.A‖ ^ 2)) * ‖x✝.1 - x✝.2‖⁻¹ -/ ring
  --> hc : g.c = 1 ∧ h.c = 1
  let k : G := ⟨g.a*h.a/(g.a+h.a), g.A-h.A, vol (g.a+h.a)⟩
  have k0 : 0 < k.a := by simp only [k]; /-> ⊢ 0 < g.a * h.a / (g.a + h.a) -/ positivity
  let F := fun z : Space × Space => ‖z.1‖⁻¹*(g.f (z.1+z.2)*h.f z.2)
  have i (w) : HI (fun y => F (w,y)) (k.f w*‖w‖⁻¹) := by
    convert (G.hi2 (g := ⟨g.a,g.A-w,1⟩) (h := h) (add_pos p q)).mul ‖w‖⁻¹ using 1
    --> ⊢ (fun y => F (w, y)) = fun x => ‖w‖⁻¹ * ({ a := g.a, A := g.A - w, c := 1 }.f x * h.f x)
    · ext y; /-> y : Space  ⊢ F (w, y) = ‖w‖⁻¹ * ({ a := g.a, A := g.A - w, c := 1 }.f y * h.f y) -/ simp only [F, G.f, hc.1, show w+y-g.A = y-(g.A-w) by abel]
    --> ⊢ k.f w * ‖w‖⁻¹ = ‖w‖⁻¹ * { a := g.a, A := g.A - w, c := 1 }.ov h
    · simp only [G.ov, G.q, G.mu, G.f, k, hc.2, norm_sub_rev w, sub_right_comm g.A w]; /-> ⊢ vol (g.a + h.a) * rexp (-(g.a * h.a / (g.a + h.a)) * ‖g.A - h.A - w‖ ^ 2) * ‖w‖⁻¹ = ‖w‖⁻¹ * (1 * 1 * rexp (-(g.a * h.a / (g.a + h.a)) * ‖g.A - h.A - w‖ ^ 2) * vol (g.a + h.a)) -/ ring
  have F0 (z) : 0 ≤ F z := by simp only [F, G.f, hc]; /-> ⊢ 0 ≤ ‖z.1‖⁻¹ * (1 * rexp (-g.a * ‖z.1 + z.2 - g.A‖ ^ 2) * (1 * rexp (-h.a * ‖z.2 - h.A‖ ^ 2))) -/ positivity
  have iF : Integrable F (volume.prod volume) := (integrable_prod_iff (by exact ((measurable_fst.norm.inv).mul (by fun_prop : Continuous fun z : Space × Space => g.f (z.1+z.2)*h.f z.2).measurable).aestronglyMeasurable)).2 ⟨.of_forall fun w => (i w).1, by simp only [norm_of_nonneg (F0 _), fun w => (i w).2]; /-> ⊢ Integrable (fun x => k.f x * ‖x‖⁻¹) volume -/ exact G.igs k0⟩
  have m := measurePreserving_sub_prod (volume : Measure Space) volume
  --> m : MeasurePreserving (fun z => (z.1 - z.2, z.2)) (volume.prod volume) (volume.prod volume)
  have j := m.integrable_comp_of_integrable iF
  --> j : Integrable (F ∘ fun z => (z.1 - z.2, z.2)) (volume.prod volume)
  refine HI.cg (f := F ∘ fun z : Space × Space => (z.1-z.2,z.2)) ⟨j, ?_⟩ fun z => by simp only [comp_apply, F, sub_add_cancel]; /-> z : Space × Space  ⊢ ‖z.1 - z.2‖⁻¹ * (g.f z.1 * h.f z.2) = g.f z.1 * h.f z.2 * ‖z.1 - z.2‖⁻¹ -/ ring
  --> ⊢ ∫ (x : Space × Space), (F ∘ fun z => (z.1 - z.2, z.2)) x = g.co h
  have j := integral_map m.aemeasurable (f := F) (by rw [m.map_eq]; /-> ⊢ AEStronglyMeasurable F (volume.prod volume) -/ exact iF.1)
  --> j : ∫ (y : Space × Space), F y ∂Measure.map (fun z => (z.1 - z.2, z.2)) (volume.prod volume) = ∫ (x : Space × Space), F (x.1 - x.2, x.2) ∂volume.prod volume
  simp only [comp_apply]
  --> ⊢ ∫ (x : Space × Space), F (x.1 - x.2, x.2) = g.co h
  rw [Measure.volume_eq_prod, ← j, m.map_eq, integral_prod _ iF]; simp only [fun w => (i w).2]; rw [G.nuc0 k0, G.co]; refine congrArg₂ (·*fe · _) ?_ ?_
  --> ⊢ k.q = g.q * h.q
  · simp only [G.q, k, hc, vol, sqrt_div pi_pos.le, sqrt_div (mul_pos p q).le, sqrt_mul p.le]; /-> ⊢ π / (g.a + h.a) * (√π / √(g.a + h.a)) * (π / (g.a * h.a / (g.a + h.a)) * (√π / (√g.a * √h.a / √(g.a + h.a)))) = 1 * (π / g.a * (√π / √g.a)) * (1 * (π / h.a * (√π / √h.a))) -/ field_simp
  --> ⊢ 1 / k.a = 1 / g.a + 1 / h.a
  · simp only [k]; field_simp; /-> ⊢ g.a + h.a = h.a + g.a -/ ring
lemma hi_ip (f g : S1) : HI (fun z => f z*g z) (ip f g) := ⟨ig2 f g, (ip_def f g).symm⟩
lemma hi_pr {ι} [Fintype ι] {f : ι → Space → ℝ} {v : ι → ℝ} (h : ∀ i, HI (f i) (v i)) : HI (fun x : ι → Space => ∏ i, f i (x i)) (∏ i, v i) :=
  ⟨Integrable.fintype_prod fun i => (h i).1, (integral_fintype_prod_eq_prod f).trans (prod_congr rfl fun i _ => (h i).2)⟩
def oth (a b : Fin 19) : Finset (Fin 19) := {i | i ≠ a ∧ i ≠ b}
lemma oth1 (a) (f : Fin 19 → ℝ) : ∏ i, f i = f a*∏ i ∈ oth a a, f i := by rw [← mul_prod_erase _ _ (mem_univ a)]; congr 2; ext; /-> ⊢ a✝ ∈ univ.erase a ↔ a✝ ∈ oth a a -/ simp [oth]
lemma oth2 {a b} (e : a ≠ b) (f : Fin 19 → ℝ) : ∏ i, f i = f a*f b*∏ i ∈ oth a b, f i := by
  rw [oth1 a, ← mul_prod_erase _ _ (show b ∈ oth a a by simp [oth, e.symm]), mul_assoc]; congr 3; ext; /-> ⊢ a✝ ∈ (oth a a).erase b ↔ a✝ ∈ oth a b -/ simp [oth, and_comm]
section
variable {f : Fin 19 → Space → ℝ} {v : Fin 19 → ℝ} (h : ∀ i, HI (f i) (v i))
include h
lemma hi_1 (a) {g : Space → ℝ} {w} (k : HI g w) : HI (fun x : Cf => g (x a)*∏ i ∈ oth a a, f i (x i)) (w*∏ i ∈ oth a a, v i) := by
  have := hi_pr (f := update f a g) (v := update v a w) fun i => by by_cases e : i = a <;> simp [e, h, k]
  --> this : HI (fun x => ∏ i, update f a g i (x i)) (∏ i, update v a w i)
  have n (i) (h : i ∈ oth a a) : (i = a) = False := by simpa [oth] using h
  simpa +contextual only [oth1 a, update_apply, n, if_true, if_false] using this
lemma hi_2 {a b} (e : a ≠ b) {g : Space × Space → ℝ} {w} (k : HI g w) : HI (fun x : Cf => g (x a,x b)*∏ i ∈ oth a b, f i (x i)) (w*∏ i ∈ oth a b, v i) := by
  let q : Fin 2 ⊕ oth a b ≃ Fin 19 := .ofBijective (Sum.elim ![a,b] Subtype.val) ⟨by
    --> ⊢ Injective (Sum.elim ![a, b] Subtype.val)
    simp [Injective, Fin.forall_fin_two, oth]; grind, fun i => by simp [Fin.exists_fin_two, oth]; /-> i : Fin 19  ⊢ (a = i ∨ b = i) ∨ ¬i = a ∧ ¬i = b -/ grind⟩
  have m1 := (volume_measurePreserving_piCongrLeft (fun _ => Space) q).symm
  --> m1 : MeasurePreserving (⇑(MeasurableEquiv.piCongrLeft (fun x => Space) q).symm) volume volume
  have m2 := volume_measurePreserving_sumPiEquivProdPi (fun _ : Fin 2 ⊕ oth a b => Space)
  --> m2 : MeasurePreserving (⇑(MeasurableEquiv.sumPiEquivProdPi fun x => Space)) volume volume
  have m3 : MeasurePreserving ((MeasurableEquiv.finTwoArrow (α := Space)).prodCongr (.refl (oth a b → Space))) := (volume_preserving_finTwoArrow Space).prod (.id _)
  have m := (m1.trans m2).trans m3
  --> m : MeasurePreserving (⇑(((MeasurableEquiv.piCongrLeft (fun x => Space) q).symm.trans (MeasurableEquiv.sumPiEquivProdPi fun x => Space)).trans (MeasurableEquiv.finTwoArrow.prodCongr (MeasurableEquiv.refl (↥(oth a b) → Space))))) volume volume
  have p := hi_pr fun i : oth a b => h i
  --> p : HI (fun x => ∏ i, f (↑i) (x i)) (∏ i, v ↑i)
  simp only [← prod_coe_sort (oth a b)]; rw [← k.2, ← p.2, ← integral_prod_mul]
  --> ⊢ HI (fun x => g (x a, x b) * ∏ i, f (↑i) (x ↑i)) (∫ (z : (Space × Space) × (↥(oth a b) → Space)), g z.1 * ∏ i, f (↑i) (z.2 i) ∂volume.prod volume)
  exact ⟨m.integrable_comp_of_integrable (k.1.mul_prod p.1), m.integral_comp' fun z => g z.1*∏ i : oth a b, f i (z.2 i)⟩
end
def Pr (f : Fin 19 → S1) (x : Cf) := ∏ i, f i (x i)
lemma Pr_cd (f) : ContDiff ℝ (⊤:ℕ∞) (Pr f) := contDiff_prod fun i _ => (f i).smooth'.comp (contDiff_apply ℝ Space i)
def dN (ψ : Cf → ℝ) (a : Fin 19) (k : Fin 3) (x : Cf) := fderiv ℝ ψ x (Pi.single a (ek k))
lemma Pr_d (f a k x) : dN (Pr f) a k x = pd k (f a) (x a)*∏ i ∈ oth a a, f i (x i) := by
  refine (lder ((Pr_cd f).differentiable (by simp)) _ _).unique (((pd_der k (f a) (x a)).mul_const _).congr_of_eventuallyEq (.of_forall fun t => ?_))
  --> t : ℝ
  --> ⊢ (fun t => Pr f (x + t • Pi.single a (ek k))) t = (fun y => (f a) (x a + y • ek k) * ∏ i ∈ oth a a, (f i) (x i)) t
  simp only [Pr, oth1 a]; congr 1; /-> ⊢ (f a) ((x + t • Pi.single a (ek k)) a) = (f a) (x a + t • ek k) -/ simp
  --> ⊢ ∏ i ∈ oth a a, (f i) ((x + t • Pi.single a (ek k)) i) = ∏ i ∈ oth a a, (f i) (x i)
  exact prod_congr rfl fun i h => by simp [oth] at h; /-> i : Fin 19;  h : ¬i = a  ⊢ (f i) ((x + t • Pi.single a (ek k)) i) = (f i) (x i) -/ simp [h]
def kd (ψ φ : Cf → ℝ) (x : Cf) := ∑ a, 1/2*∑ k, dN ψ a k x*dN φ a k x
def mir (r : Space) : Space := !₂[r 0,r 1,-r 2]
lemma kin_kd (ψ) : kinetic states.mass ψ = kd ψ ψ := by
  ext x; simp only [kinetic, kd, mul_sum]; refine sc2 fun _ _ _ _ => ?_; change dN ψ _ _ x^2/(2*1) = _; /-> x : Fin 19 → Space;  x✝³ : Fin 19;  x✝² : x✝³ ∈ univ;  x✝¹ : Fin 3;  x✝ : x✝¹ ∈ univ  ⊢ dN ψ x✝³ x✝¹ x ^ 2 / (2 * 1) = 1 / 2 * (dN ψ x✝³ x✝¹ x * dN ψ x✝³ x✝¹ x) -/ ring
lemma allow_mul {ψ} (h : states.Allowed ψ) (c : ℝ → ℝ) : states.Allowed fun x => c (∑ i, ‖x i‖^2)*ψ x := by
  obtain ⟨a,b,d⟩ := h
  --> a : (molecule 19 10 nuclei).Allowed ψ;  b : PureSpin 10 ψ
  --> d : HasSign (fun r => !₂[r.ofLp 0, r.ofLp 1, -r.ofLp 2]) (-1) ψ
  have e (x : Cf) (i j) : ∑ k, ‖(x ∘ Equiv.swap i j) k‖^2 = ∑ k, ‖x k‖^2 := Equiv.sum_comp _ fun k => ‖x k‖^2
  refine ⟨fun i j n s x => ?_, fun j h x => ?_, fun x => ?_⟩
  --> i j : Fin 19;  n : i ≠ j;  s : ↑i < 10 ↔ ↑j < 10;  x : Fin 19 → Space
  --> ⊢ (fun x => c (∑ i, ‖x i‖ ^ 2) * ψ x) (x ∘ ⇑(Equiv.swap i j)) = -(fun x => c (∑ i, ‖x i‖ ^ 2) * ψ x) x
  · simp only [e, a i j n s, mul_neg]
  --> j : Fin 19;  h : 10 ≤ ↑j;  x : Fin 19 → Space
  --> ⊢ (fun x => c (∑ i, ‖x i‖ ^ 2) * ψ x) x = ∑ i with ↑i < 10, (fun x => c (∑ i, ‖x i‖ ^ 2) * ψ x) (x ∘ ⇑(Equiv.swap i j))
  · simp only [e, ← mul_sum, ← b j h]
  --> x : Fin 19 → Space
  --> ⊢ (fun x => c (∑ i, ‖x i‖ ^ 2) * ψ x) ((fun r => !₂[r.ofLp 0, r.ofLp 1, -r.ofLp 2]) ∘ x) = -1 * (fun x => c (∑ i, ‖x i‖ ^ 2) * ψ x) x
  · simp only [d x]; /-> ⊢ c (∑ x_1, ‖… x_1‖ ^ 2) * (-1 * ψ x) = -1 * (c (∑ i, ‖x i‖ ^ 2) * ψ x) -/ simp [nsq]
lemma cutoff {ψ : Cf → ℝ} (cd : ContDiff ℝ (⊤:ℕ∞) ψ) (al : states.Allowed ψ) {N E b} (hN : HI (fun x => ψ x^2) N) (ik : Integrable (kd ψ ψ)) (hE : HI (fun x => kd ψ ψ x+states.potential x*ψ x^2) E) (N0 : 0 < N) (lt : E/N < b) :
    ∃ φ, states.IsState φ ∧ states.energy φ < b := by
  let c : Cf → ℝ := fun x => smoothTransition (2-∑ i, ‖x i‖^2)
  have cc : ContDiff ℝ (⊤:ℕ∞) c := smoothTransition.contDiff.comp (contDiff_const.sub (ContDiff.sum fun i _ => (contDiff_apply ℝ Space i).norm_sq ℝ))
  have cs : HasCompactSupport c := .intro (isCompact_closedBall 0 2) fun x hx => smoothTransition.zero_of_nonpos (by
    --> x : Cf;  hx : x ∉ Metric.closedBall 0 2  ⊢ 2 - ∑ i, ‖x i‖ ^ 2 ≤ 0
    by_contra! h; apply hx; rw [mem_closedBall_zero_iff, pi_norm_le_iff_of_nonneg (by simp)]; intro i
    --> h : 0 < 2 - ∑ i, ‖x i‖ ^ 2;  i : Fin 19  ⊢ ‖x i‖ ≤ 2
    nlinarith [single_le_sum (f := fun i => ‖x i‖^2) (fun _ _ => sq_nonneg _) (mem_univ i)])
  have c0 : c 0 = 1 := smoothTransition.one_of_one_le (by simp)
  have c1 (x) : c x^2 ≤ 1 := pow_le_one₀ (smoothTransition.nonneg _) (smoothTransition.le_one _)
  have dc {f : Cf → ℝ} (h : ContDiff ℝ (⊤:ℕ∞) f) (a k) : Continuous (dN f a k) := (h.continuous_fderiv (by simp)).clm_apply continuous_const
  choose C hC using fun a k => (dc cc a k).bounded_above_of_compact_support (cs.fderiv_apply ℝ _)
  --> C : Fin 19 → Fin 3 → ℝ;  hC : ∀ (a : Fin 19) (k : Fin 3) (x : Cf), ‖dN c a k x‖ ≤ C a k
  have d1 := dc cc; have d2 := dc cd; have d3 := cc.continuous; have d4 := cd.continuous
  --> d1 : ∀ (a : Fin 19) (k : Fin 3), Continuous (dN c a k)
  --> d2 : ∀ (a : Fin 19) (k : Fin 3), Continuous (dN ψ a k);  d3 : Continuous c;  d4 : Continuous ψ
  let n (t : ℝ) (x : Cf) := c (t•x)^2*ψ x^2
  let e (t : ℝ) (x : Cf) := ∑ a, 1/2*∑ k, (t*dN c a k (t•x)*ψ x+c (t•x)*dN ψ a k x)^2+c (t•x)^2*(states.potential x*ψ x^2)
  have iv : Integrable fun x => states.potential x*ψ x^2 := (hE.1.sub ik).congr (.of_forall fun x => by simp)
  have nb (x) (y : ℝ) : ‖c x^2*y‖ ≤ ‖y‖ := by rw [norm_mul, norm_of_nonneg (sq_nonneg _)]; /-> ⊢ c x ^ 2 * ‖y‖ ≤ ‖y‖ -/ exact mul_le_of_le_one_left (norm_nonneg _) (c1 x)
  have tn : ContinuousAt (fun t => ∫ x, n t x) 0 := continuousAt_of_dominated (.of_forall fun t => Continuous.aestronglyMeasurable (by unfold n; fun_prop)) (.of_forall fun t => .of_forall fun x => nb _ _) hN.1.norm (.of_forall fun x => by unfold n; /-> x : Cf  ⊢ ContinuousAt (fun x_1 => c (x_1 • x) ^ 2 * ψ x ^ 2) 0 -/ fun_prop)
  have te : ContinuousAt (fun t => ∫ x, e t x) 0 := by
    refine continuousAt_of_dominated (bound := fun x => (∑ a, ∑ k, C a k^2)*ψ x^2+2*kd ψ ψ x+‖states.potential x*ψ x^2‖) (.of_forall fun t => (Continuous.aestronglyMeasurable (by fun_prop)).add ((Continuous.aestronglyMeasurable (by fun_prop)).mul iv.1)) ?_ (((hN.1.const_mul _).add (ik.const_mul 2)).add iv.norm) (.of_forall fun x => Continuous.continuousAt (by unfold e; /-> x : Cf  ⊢ Continuous fun x_1 => ∑ a, 1 / 2 * ∑ k, (x_1 * dN c a k (x_1 • x) * ψ x + c (x_1 • x) * dN ψ a k x) ^ 2 + c (x_1 • x) ^ 2 * (states.potential x * ψ x ^ 2) -/ fun_prop))
    --> ⊢ ∀ᶠ (x : ℝ) in 𝓝 0, ∀ᵐ (a : Cf), ‖e x a‖ ≤ (∑ a, ∑ k, C a k ^ 2) * ψ a ^ 2 + 2 * kd ψ ψ a + ‖states.potential a * ψ a ^ 2‖
    filter_upwards [eventually_abs_sub_lt (0:ℝ) one_pos] with t ht; refine .of_forall fun x => norm_add_le_of_le ?_ (nb _ _)
    --> t : ℝ;  ht : |t - 0| < 1;  x : Cf
    --> ⊢ ‖∑ a, 1 / 2 * ∑ k, (t * dN c a k (t • x) * ψ x + c (t • x) * dN ψ a k x) ^ 2‖ ≤ (∑ a, ∑ k, C a k ^ 2) * ψ x ^ 2 + 2 * kd ψ ψ x
    rw [norm_of_nonneg (by positivity)]; simp only [kd, sum_mul, mul_sum, ← sum_add_distrib]; gcongr with a _ k _
    --> a : Fin 19;  a✝¹ : a ∈ univ;  k : Fin 3;  a✝ : k ∈ univ
    --> ⊢ 1 / 2 * … ≤ C a k ^ 2 * ψ x ^ 2 + 2 * (1 / 2 * (dN ψ a k x * dN ψ a k x))
    have p : (t*dN c a k (t•x))^2 ≤ C a k^2 := by rw [← sq_abs, abs_mul]; gcongr; /-> ⊢ |t| * |dN c a k (t • x)| ≤ C a k -/ exact (mul_le_of_le_one_left (abs_nonneg _) (by simpa using ht.le)).trans (hC ..)
    linarith [sq_nonneg (t*dN c a k (t•x)*ψ x-c (t•x)*dN ψ a k x), mul_le_mul_of_nonneg_right p (sq_nonneg (ψ x)), mul_le_mul_of_nonneg_right (c1 (t•x)) (sq_nonneg (dN ψ a k x))]
  rw [ContinuousAt, show ∫ x, n 0 x = N by simpa [n, c0] using hN.2] at tn
  --> tn : Filter.Tendsto (fun t => ∫ (x : Cf), n t x) (𝓝 0) (𝓝 N)
  rw [ContinuousAt, show ∫ x, e 0 x = E by rw [← hE.2]; simp [e, c0, kd, sq]] at te
  --> te : Filter.Tendsto (fun t => ∫ (x : Cf), e t x) (𝓝 0) (𝓝 E)
  obtain ⟨t,t0,p,q⟩ := ((tn.eventually_const_lt N0).and ((te.div tn N0.ne').eventually_lt_const lt)).exists_gt
  --> t : ℝ;  t0 : 0 < t;  p : 0 < ∫ (x : Cf), n t x
  --> q : ((fun t => ∫ (x : Cf), e t x) / fun t => ∫ (x : Cf), n t x) t < b
  obtain ⟨r,hr⟩ : ∃ r, r^2 = (∫ x, n t x)⁻¹ := ⟨_, sq_sqrt (inv_pos.2 p).le⟩
  have fd : ContDiff ℝ (⊤:ℕ∞) fun x => r*c (t•x)*ψ x := (contDiff_const.mul (cc.comp (contDiff_const_smul t))).mul cd
  refine ⟨_, ⟨fd, (cs.comp_smul t0.ne').mul_left.mul_right, ?_, ?_⟩, lt_of_eq_of_lt ?_ q⟩
  --> ⊢ states.Allowed fun x => r * c (t • x) * ψ x
  · simpa [c, norm_smul, mul_pow, ← mul_sum] using allow_mul al fun s => r*smoothTransition (2-t^2*s)
  --> ⊢ ∫ (x : Fin 19 → Space), (r * c (t • x) * ψ x) ^ 2 = 1
  · simp only [mul_pow, mul_assoc, integral_const_mul, hr]; /-> ⊢ (∫ (x : Cf), n t x)⁻¹ * ∫ (a : Fin 19 → Space), c (t • a) ^ 2 * ψ a ^ 2 = 1 -/ exact inv_mul_cancel₀ p.ne'
  --> ⊢ (states.energy fun x => r * c (t • x) * ψ x) = ((fun t => ∫ (x : Cf), e t x) / fun t => ∫ (x : Cf), n t x) t
  have d (a k x) : dN (fun x => r*c (t•x)*ψ x) a k x = r*(t*dN c a k (t•x)*ψ x+c (t•x)*dN ψ a k x) := by
    have := ((((cc.differentiable (by simp)) (t•x)).hasFDerivAt.comp x ((hasFDerivAt_id x).const_smul t)).const_mul r).mul (cd.differentiable (by simp) x).hasFDerivAt
    --> this : HasFDerivAt ((fun y => r * (c ∘ HSMul.hSMul t) y) * ψ) ((r * (c ∘ HSMul.hSMul t) x) • fderiv ℝ ψ x + ψ x • r • fderiv ℝ c (t • x) ∘SL (t • ContinuousLinearMap.id ℝ Cf)) x
    refine (congr($(this.fderiv) (Pi.single a (ek k)))).trans ?_; simp [dN]; /-> ⊢ r * c (t • x) * (fderiv ℝ ψ x) (Pi.single a (ek k)) + ψ x * (r * (t * (fderiv ℝ c (t • x)) (Pi.single a (ek k)))) = r * (t * (fderiv ℝ c (t • x)) (Pi.single a (ek k)) * ψ x + c (t • x) * (fderiv ℝ ψ x) (Pi.single a (ek k))) -/ ring
  rw [Pi.div_apply, div_eq_inv_mul, ← hr, ← integral_const_mul, Particles.energy, kin_kd]; congr 1; ext x
  --> x : Fin 19 → Space
  --> ⊢ kd (fun x => r * c (t • x) * ψ x) (fun x => r * c (t • x) * ψ x) x + states.potential x * (r * c (t • x) * ψ x) ^ 2 = r ^ 2 * e t x
  simp only [kd, d, ← sq, mul_pow, ← mul_sum, e]; /-> ⊢ 1 / 2 * (r ^ 2 * ∑ i, ∑ i_1, (t * dN c i i_1 (t • x) * ψ x + c (t • x) * dN ψ i i_1 x) ^ 2) + states.potential x * (r ^ 2 * c (t • x) ^ 2 * ψ x ^ 2) = r ^ 2 * (1 / 2 * ∑ i, ∑ k, (t * dN c i k (t • x) * ψ x + c (t • x) * dN ψ i k x) ^ 2 + c (t • x) ^ 2 * (states.potential x * ψ x ^ 2)) -/ ring
abbrev PM := Equiv.Perm (Fin 19)
@[irreducible] def HH : Finset PM := {σ | ∀ i, (σ i).val/10 = i.val/10}
lemma mem_HH {σ} : σ ∈ HH ↔ ∀ i, (σ i).val/10 = i.val/10 := by unfold HH; /-> ⊢ σ ∈ {σ | ∀ (i : Fin 19), ↑(σ i) / 10 = ↑i / 10} ↔ ∀ (i : Fin 19), ↑(σ i) / 10 = ↑i / 10 -/ exact mem_filter_univ _
def sg (σ : PM) : ℝ := (Equiv.Perm.sign σ : ℤ)
lemma slater {σ} (hσ : σ ∈ HH) (s : Fin 19 → Prop) [DecidablePred s] (O : Fin 19 → Fin 19 → ℝ) (hO : ∀ i j, i.val/10 = j.val/10 → O i j = if i = j ∧ s i then 1 else 0) (a b) (X : Fin 19 → Fin 19 → ℝ) :
    ∑ τ ∈ HH, sg σ*sg τ*(X (τ a) (τ b)*∏ i ∈ oth a b, O (σ i) (τ i)) = if ∀ i, i ≠ σ a → i ≠ σ b → s i then X (σ a) (σ b)-(if σ a ≠ σ b ∧ (σ a).val/10 = (σ b).val/10 then X (σ b) (σ a) else 0) else 0 := by
  have h := mem_HH.1 hσ
  --> h : ∀ (i : Fin 19), ↑(σ i) / 10 = ↑i / 10
  have ss : sg σ*sg σ = 1 := by rcases Int.units_eq_one_or (Equiv.Perm.sign σ) with h|h <;> simp [sg, h]
  have k (τ : PM) : (∀ i ∈ oth a b, σ i = τ i) ↔ τ = σ ∨ τ = σ*Equiv.swap a b := by
    simp only [oth, mem_filter_univ, Equiv.ext_iff, Equiv.Perm.mul_apply, Equiv.swap_apply_def]
    --> ⊢ (∀ (i : Fin 19), i ≠ a ∧ i ≠ b → σ i = τ i) ↔ (∀ (x : Fin 19), τ x = σ x) ∨ ∀ (x : Fin 19), τ x = σ (if x = a then b else if x = b then a else x)
    refine ⟨fun h => ?_, by grind⟩
    --> h : ∀ (i : Fin 19), i ≠ a ∧ i ≠ b → σ i = τ i
    --> ⊢ (∀ (x : Fin 19), τ x = σ x) ∨ ∀ (x : Fin 19), τ x = σ (if x = a then b else if x = b then a else x)
    obtain ⟨i,hi⟩ := σ.surjective (τ a); obtain ⟨j,hj⟩ := σ.surjective (τ b)
    --> i : Fin 19;  hi : σ i = τ a;  j : Fin 19;  hj : σ j = τ b
    have h1 := h i; have h2 := h j; have := τ.injective (a₁ := i) (a₂ := a); have := τ.injective (a₁ := j) (a₂ := b); have := τ.injective (a₁ := a) (a₂ := b)
    --> h1 : i ≠ a ∧ i ≠ b → σ i = τ i;  h2 : j ≠ a ∧ j ≠ b → σ j = τ j;  this✝¹ : τ i = τ a → i = a
    --> this✝ : τ j = τ b → j = b;  this : τ a = τ b → a = b
    clear hO ss; by_cases i = a; left; grind; right; /-> h✝ : ¬i = a  ⊢ ∀ (x : Fin 19), τ x = σ (if x = a then b else if x = b then a else x) -/ grind
  have p (τ) (hτ : τ ∈ HH) : ∏ i ∈ oth a b, O (σ i) (τ i) = if (∀ i, i ≠ σ a → i ≠ σ b → s i) ∧ (τ = σ ∨ τ = σ*Equiv.swap a b) then 1 else 0 := by
    rw [prod_congr rfl fun i _ => hO _ _ ((h i).trans (mem_HH.1 hτ i).symm), prod_boole]; refine @if_congr _ _ _ (_) (_) _ _ _ _ ?_ rfl rfl
    --> ⊢ (∀ i ∈ oth a b, σ i = τ i ∧ s (σ i)) ↔ …
    rw [← k, σ.surjective.forall (p := fun i => i ≠ σ a → i ≠ σ b → s i)]; simp [oth]; clear k hO; /-> ⊢ (∀ (i : Fin 19), ¬i = a → ¬i = b → σ i = τ i ∧ s (σ i)) ↔ (∀ (x : Fin 19), ¬x = a → ¬x = b → s (σ x)) ∧ ∀ (i : Fin 19), ¬i = a → ¬i = b → σ i = τ i -/ grind
  rw [sum_congr rfl fun τ h => by rw [p τ h]]
  --> ⊢ ∑ τ ∈ HH, sg σ * sg τ * (X (τ a) (τ b) * if (∀ (i : Fin 19), i ≠ σ a → i ≠ σ b → s i) ∧ (τ = σ ∨ τ = σ * Equiv.swap a b) then 1 else 0) = …
  by_cases c : ∀ i, i ≠ σ a → i ≠ σ b → s i
  swap; /-> c : ¬∀ (i : Fin 19), i ≠ σ a → i ≠ σ b → s i -/ simp only [c, false_and, if_false, mul_zero, sum_const_zero]
  --> c : ∀ (i : Fin 19), i ≠ σ a → i ≠ σ b → s i
  rw [if_pos c]; simp only [eq_true c, true_and, mul_ite, mul_one, mul_zero]
  --> ⊢ (∑ x ∈ HH, if x = σ ∨ x = σ * Equiv.swap a b then sg σ * sg x * X (x a) (x b) else 0) = …
  by_cases e : a = b
  --> e : a = b
  · subst e; simp [← Equiv.Perm.one_def, hσ, ss]
  --> e : ¬a = b
  have m : σ*Equiv.swap a b ∈ HH ↔ (σ a).val/10 = (σ b).val/10 := by
    simp only [mem_HH, Equiv.Perm.mul_apply, h]; /-> ⊢ (∀ (i : Fin 19), ↑((Equiv.swap a b) i) / 10 = ↑i / 10) ↔ ↑a / 10 = ↑b / 10 -/ exact ⟨fun g => by simpa using g b, fun g i => by rw [Equiv.swap_apply_def]; /-> g : ↑a / 10 = ↑b / 10;  i : Fin 19  ⊢ ↑(if i = a then b else if i = b then a else i) / 10 = ↑i / 10 -/ split_ifs <;> simp [*, -c]⟩
  have o (τ : PM) (x : ℝ) : (if τ = σ ∨ τ = σ*Equiv.swap a b then x else 0) = (if τ = σ then x else 0)+if τ = σ*Equiv.swap a b then x else 0 := by by_cases g : τ = σ <;> simp [g, e]
  have : sg (σ*Equiv.swap a b) = -sg σ := by simp [sg, e]
  simp only [o, sum_add_distrib, sum_ite_eq', hσ, m, this]; simp [e, ss]; /-> ⊢ (X (σ a) (σ b) + if ↑(σ a) / 10 = ↑(σ b) / 10 then -X (σ b) (σ a) else 0) = X (σ a) (σ b) - if ↑(σ a) / 10 = ↑(σ b) / 10 then X (σ b) (σ a) else 0 -/ split_ifs <;> ring
def Sd (o : ℕ → S1) (x : Cf) := ∑ σ ∈ HH, sg σ*Pr (fun i => o ((σ i).val%10)) x
def SM (o : ℕ → S1) (x : Cf) : Matrix (Fin 19) (Fin 19) ℝ := .of fun i j => if i.val/10 = j.val/10 then o (i.val%10) (x j) else 0
lemma Sd_det (o x) : Sd o x = (SM o x).det := by
  rw [Matrix.det_apply', Sd, ← Fintype.sum_ite_mem]; refine sum_congr rfl fun σ _ => ?_
  --> σ : PM;  x✝ : σ ∈ univ
  --> ⊢ (if σ ∈ HH then sg σ * Pr (fun i => o (↑(σ i) % 10)) x else 0) = ↑↑(Equiv.Perm.sign σ) * ∏ i, SM o x (σ i) i
  simp only [SM, Matrix.of_apply, Fintype.prod_ite_zero, mem_HH, mul_ite, mul_zero, sg, Pr]
lemma Sd_allow (o : ℕ → S1) (s : ℕ → ℝ) (h : ∀ i < 10, ∀ x, o i (mir x) = s i*o i x) (s1 : ∀ i, s i^2 = 1) (s9 : s 9 = -1) : states.Allowed (Sd o) := by
  refine ⟨fun i j e g x => ?_, fun j hj x => ?_, fun x => ?_⟩
  --> i j : Fin 19;  e : i ≠ j;  g : ↑i < 10 ↔ ↑j < 10;  x : Fin 19 → Space
  --> ⊢ Sd o (x ∘ ⇑(Equiv.swap i j)) = -Sd o x
  · have : SM o (x ∘ Equiv.swap i j) = (SM o x).submatrix id (Equiv.swap i j) := by
      ext a b; have : (Equiv.swap i j b).val/10 = b.val/10 := by rw [Equiv.swap_apply_def]; /-> a b : Fin 19  ⊢ ↑(if b = i then j else if b = j then i else b) / 10 = ↑b / 10 -/ split_ifs <;> omega
      --> a b : Fin 19  ⊢ SM o (x ∘ ⇑(Equiv.swap i j)) a b = (SM o x).submatrix id (⇑(Equiv.swap i j)) a b
      simp [SM, this]
    rw [Sd_det, Sd_det, this, Matrix.det_permute']; /-> ⊢ ↑↑(Equiv.Perm.sign (Equiv.swap i j)) * (SM o x).det = -(SM o x).det -/ simp [e]
  --> j : Fin 19;  hj : 10 ≤ ↑j;  x : Fin 19 → Space
  --> ⊢ Sd o x = ∑ i with ↑i < 10, Sd o (x ∘ ⇑(Equiv.swap i j))
  · let u : Fin 10 → Fin 19 := Fin.castAdd 9
    let d : Fin 9 → Fin 19 := Fin.natAdd 10
    have ua (i) : (u i).val = i := rfl
    have da (i) : (d i).val = 10+i := rfl
    let A (x : Cf) : Matrix (Fin 10) (Fin 10) ℝ := .of fun i j => o i (x (u j))
    let B (x : Cf) : Matrix (Fin 9) (Fin 9) ℝ := .of fun i j => o i (x (d j))
    have b (x) : Sd o x = (A x).det*(B x).det := by
      rw [Sd_det, ← Matrix.det_submatrix_equiv_self (finSumFinEquiv (m := 10) (n := 9)), ← Matrix.det_fromBlocks_zero₂₁ _ 0]; refine congrArg Matrix.det ?_
      --> ⊢ (SM o x).submatrix ⇑finSumFinEquiv ⇑finSumFinEquiv = Matrix.fromBlocks (A x) 0 0 (B x)
      ext (i|i) (j|j)
      --> hj : 10 ≤ ↑j✝;  i j : Fin 10
      --> ⊢ (SM o x).submatrix (⇑finSumFinEquiv) (⇑finSumFinEquiv) (Sum.inl i) (Sum.inl j) = Matrix.fromBlocks (A x) 0 0 (B x) (Sum.inl i) (Sum.inl j)
      · exact (if_pos (show i.val/10 = j.val/10 by omega)).trans (congrArg (o · _) (show i.val%10 = i by omega))
      --> hj : 10 ≤ ↑j✝;  i : Fin 10;  j : Fin 9
      --> ⊢ (SM o x).submatrix (⇑finSumFinEquiv) (⇑finSumFinEquiv) (Sum.inl i) (Sum.inr j) = Matrix.fromBlocks (A x) 0 0 (B x) (Sum.inl i) (Sum.inr j)
      · exact if_neg (show ¬i.val/10 = (10+j.val)/10 by omega)
      --> hj : 10 ≤ ↑j✝;  i : Fin 9;  j : Fin 10
      --> ⊢ (SM o x).submatrix (⇑finSumFinEquiv) (⇑finSumFinEquiv) (Sum.inr i) (Sum.inl j) = Matrix.fromBlocks (A x) 0 0 (B x) (Sum.inr i) (Sum.inl j)
      · exact if_neg (show ¬(10+i.val)/10 = j.val/10 by omega)
      --> hj : 10 ≤ ↑j✝;  i j : Fin 9
      --> ⊢ (SM o x).submatrix (⇑finSumFinEquiv) (⇑finSumFinEquiv) (Sum.inr i) (Sum.inr j) = Matrix.fromBlocks (A x) 0 0 (B x) (Sum.inr i) (Sum.inr j)
      · exact (if_pos (show (10+i.val)/10 = (10+j.val)/10 by omega)).trans (congrArg (o · _) (show (10+i.val)%10 = i by omega))
    obtain ⟨j,rfl⟩ : ∃ k, d k = j := ⟨⟨j-10, by omega⟩, Fin.ext (by rw [da]; simp; /-> ⊢ 10 + (↑j - 10) = ↑j -/ omega)⟩
    --> ⊢ Sd o x = ∑ i with ↑i < 10, Sd o (x ∘ ⇑(Equiv.swap i (d j)))
    have ne (i j) : u i ≠ d j := fun h => by have := congrArg Fin.val h; rw [ua, da] at this; /-> hj : 10 ≤ ↑(d j✝);  i : Fin 10;  h : u i = d j;  this : ↑i = 10 + ↑j  ⊢ False -/ omega
    have ui : Injective u := Fin.castAdd_injective 10 9
    have di : Injective d := Fin.natAdd_injective 9 10
    have a1 (i) : (A (x ∘ Equiv.swap (u i) (d j))).det = (A x).cramer (fun r => o r (x (d j))) i := by
      rw [Matrix.cramer_apply]; refine congrArg Matrix.det ?_; ext r k; /-> r k : Fin 10  ⊢ A (x ∘ ⇑(Equiv.swap (u i) (d j))) r k = (A x).updateCol i (fun r => (o ↑r) (x (d j))) r k -/ by_cases e : k = i <;> simp [A, Equiv.swap_apply_def, e, ne, ui.eq_iff]
    have a2 (i) : (B (x ∘ Equiv.swap (u i) (d j))).det = (B x).cramer (fun r => o r (x (u i))) j := by
      rw [Matrix.cramer_apply]; refine congrArg Matrix.det ?_; ext r k; /-> r k : Fin 9  ⊢ B (x ∘ ⇑(Equiv.swap (u i) (d j))) r k = (B x).updateCol j (fun r => (o ↑r) (x (u i))) r k -/ by_cases e : k = j <;> simp [B, Equiv.swap_apply_def, e, (ne _ _).symm, di.eq_iff]
    rw [show ({i | i.val < 10} : Finset (Fin 19)) = univ.map ⟨u,ui⟩ by ext i; simp; exact ⟨fun h => ⟨⟨i,h⟩,rfl⟩, fun ⟨a,e⟩ => e ▸ a.2⟩, sum_map]
    --> ⊢ Sd o x = ∑ x_1, Sd o (x ∘ ⇑(Equiv.swap ({ toFun := u, inj' := ui } x_1) (d j)))
    simp only [Embedding.coeFn_mk, b, a1, a2]
    --> ⊢ (A x).det * (B x).det = ∑ x_1, (A x).cramer (fun r => (o ↑r) (x (d j))) x_1 * (B x).cramer (fun r => (o ↑r) (x (u x_1))) j
    have c : (A x).det•(fun r => B x r j) = ∑ i, (A x).cramer (fun r => o r (x (d j))) i•fun r : Fin 9 => o r (x (u i)) := by
      ext r; have := congrFun ((A x).mulVec_cramer fun r => o r (x (d j))) r.castSucc
      --> r : Fin 9
      --> this : (A x).mulVec ((A x).cramer fun r => (o ↑r) (x (d j))) r.castSucc = ((A x).det • fun r => (o ↑r) (x (d j))) r.castSucc
      --> ⊢ ((A x).det • fun r => B x r j) r = (∑ i, …) r
      rw [Finset.sum_apply]; refine this.symm.trans ?_; simp only [Matrix.mulVec, dotProduct, Pi.smul_apply, smul_eq_mul]; /-> ⊢ ∑ x_1, A x r.castSucc x_1 * (A x).cramer (fun r => (o ↑r) (x (d j))) x_1 = ∑ x_1, (A x).cramer (fun r => (o ↑r) (x (d j))) x_1 * (o ↑r) (x (u x_1)) -/ exact sum_congr rfl fun _ _ => by rw [mul_comm]; /-> x✝¹ : Fin 10;  x✝ : x✝¹ ∈ univ  ⊢ (A x).cramer (fun r => (o ↑r) (x (d j))) x✝¹ * A x r.castSucc x✝¹ = (A x).cramer (fun r => (o ↑r) (x (d j))) x✝¹ * (o ↑r) (x (u x✝¹)) -/ rfl
    have c := congr((B x).cramer $c j)
    --> c : (B x).cramer ((A x).det • fun r => B x r j) j = (B x).cramer (∑ i, …) j
    simpa only [map_smul, map_sum, Finset.sum_apply, Pi.smul_apply, smul_eq_mul, Matrix.cramer_apply _ (fun r => B x r j), Matrix.updateCol_eq_self] using c
  --> x : Fin 19 → Space  ⊢ Sd o ((fun r => !₂[r.ofLp 0, r.ofLp 1, -r.ofLp 2]) ∘ x) = -1 * Sd o x
  · have p : ∏ i : Fin 19, s (i.val%10) = -1 := by
      have := prod_eq_one (s := range 9) fun i _ => s1 i
      --> this : ∏ x ∈ range 9, s x ^ 2 = 1
      rw [← prod_range fun i => s (i%10)]; simp [prod_range_succ, s9] at this ⊢; /-> this : s 0 ^ 2 * s 1 ^ 2 * s 2 ^ 2 * s 3 ^ 2 * s 4 ^ 2 * s 5 ^ 2 * s 6 ^ 2 * s 7 ^ 2 * s 8 ^ 2 = 1  ⊢ s 0 * s 1 * s 2 * s 3 * s 4 * s 5 * s 6 * s 7 * s 8 * s 0 * s 1 * s 2 * s 3 * s 4 * s 5 * s 6 * s 7 * s 8 = 1 -/ linarith
    rw [Sd, Sd, mul_sum]; refine sum_congr rfl fun σ _ => ?_
    --> σ : PM;  x✝ : σ ∈ HH
    --> ⊢ sg σ * Pr (fun i => o (↑(σ i) % 10)) … = -1 * (sg σ * Pr (fun i => o (↑(σ i) % 10)) x)
    rw [mul_left_comm, ← p, ← Equiv.prod_comp σ, Pr, Pr, ← prod_mul_distrib]
    --> ⊢ sg σ * ∏ i, (o (↑(σ i) % 10)) (… i) = sg σ * ∏ x_1, s (↑(σ x_1) % 10) * (o (↑(σ x_1) % 10)) (x x_1)
    exact congrArg _ (prod_congr rfl fun i _ => h _ (by omega) _)
lemma allow_sum (R : Finset ℕ) (c : ℕ → ℝ) (f : ℕ → Cf → ℝ) (h : ∀ d ∈ R, states.Allowed (f d)) : states.Allowed fun x => ∑ d ∈ R, c d*f d x := by
  refine ⟨fun i j n s x => ?_, fun j g x => ?_, fun x => ?_⟩ <;> dsimp only
  --> i j : Fin 19;  n : i ≠ j;  s : ↑i < 10 ↔ ↑j < 10;  x : Fin 19 → Space
  --> ⊢ ∑ d ∈ R, c d * f d (x ∘ ⇑(Equiv.swap i j)) = -∑ d ∈ R, c d * f d x
  · rw [← sum_neg_distrib]; /-> ⊢ ∑ d ∈ R, c d * f d (x ∘ ⇑(Equiv.swap i j)) = ∑ x_1 ∈ R, -(c x_1 * f x_1 x) -/ exact sum_congr rfl fun d k => by rw [(h d k).1 i j n s]; /-> d : ℕ;  k : d ∈ R  ⊢ c d * -f d x = -(c d * f d x) -/ ring
  --> j : Fin 19;  g : 10 ≤ ↑j;  x : Fin 19 → Space
  --> ⊢ ∑ d ∈ R, c d * f d x = ∑ i with ↑i < 10, ∑ d ∈ R, c d * f d (x ∘ ⇑(Equiv.swap i j))
  · rw [sum_comm]; /-> ⊢ ∑ d ∈ R, c d * f d x = ∑ y ∈ R, ∑ x_1 with ↑x_1 < 10, c y * f y (x ∘ ⇑(Equiv.swap x_1 j)) -/ exact sum_congr rfl fun d k => by rw [(h d k).2.1 j g x, mul_sum]
  --> x : Fin 19 → Space
  --> ⊢ ∑ d ∈ R, c d * f d ((fun r => !₂[r.ofLp 0, r.ofLp 1, -r.ofLp 2]) ∘ x) = -1 * ∑ d ∈ R, c d * f d x
  · rw [mul_sum]; /-> ⊢ ∑ d ∈ R, c d * f d ((fun r => !₂[r.ofLp 0, r.ofLp 1, -r.ofLp 2]) ∘ x) = ∑ i ∈ R, -1 * (c i * f i x) -/ exact sum_congr rfl fun d k => by rw [(h d k).2.2]; /-> d : ℕ;  k : d ∈ R  ⊢ c d * (-1 * f d x) = -1 * (c d * f d x) -/ ring
end
def f_sz [H : Fact Facts] := H.out.1
def f_ub [H : Fact Facts] := H.out.2.1
def f_uc [H : Fact Facts] := H.out.2.2.1
def f_sa [H : Fact Facts] := H.out.2.2.2.1
def f_gp [H : Fact Facts] := H.out.2.2.2.2.1
def f_tb [H : Fact Facts] := H.out.2.2.2.2.2.1
def f_et [H : Fact Facts] := H.out.2.2.2.2.2.2.1
def f_ec [H : Fact Facts] := H.out.2.2.2.2.2.2.2.1

-- Left out here: 30 repetitive declarations (f_pp, f_kb, f_gr, …, f_up).
section
open Numerics hiding vol fe EE gk Pc
def mkG (f : ℕ → ℝ) : G := ⟨f 0, !₂[f 1,f 2,f 3], f 4⟩
lemma mk_mu (g h : ℕ → ℝ) : mkG (mu (g 0) (g 1) (g 2) (g 3) (g 4) (h 0) (h 1) (h 2) (h 3) (h 4)) = (mkG g).mu (mkG h) := by
  refine G.ext rfl ?_ ?_
  --> ⊢ (mkG (mu (g 0) (g 1) (g 2) (g 3) (g 4) (h 0) (h 1) (h 2) (h 3) (h 4))).A = ((mkG g).mu (mkG h)).A
  · ext i; /-> i : Fin 3  ⊢ ….ofLp i = ((mkG g).mu (mkG h)).A.ofLp i -/ fin_cases i <;> simp [mkG, mu, G.mu] <;> ring
  --> ⊢ (mkG (mu (g 0) (g 1) (g 2) (g 3) (g 4) (h 0) (h 1) (h 2) (h 3) (h 4))).c = ((mkG g).mu (mkG h)).c
  · simp [mkG, mu, G.mu, nsq]
lemma mk_ov (g h : ℕ → ℝ) : ov (g 0) (g 1) (g 2) (g 3) (g 4) (h 0) (h 1) (h 2) (h 3) (h 4) = (mkG g).ov (mkG h) := by
  simp only [G.ov, G.q, G.mu, nsq]; /-> ⊢ … = (mkG g).c * (mkG h).c * rexp (-((mkG g).a * (mkG h).a / ((mkG g).a + (mkG h).a)) * (((mkG g).A - (mkG h).A).ofLp 0 ^ 2 + ((mkG g).A - (mkG h).A).ofLp 1 ^ 2 + ((mkG g).A - (mkG h).A).ofLp 2 ^ 2)) * vol ((mkG g).a + (mkG h).a) -/ rfl
lemma mk_ki (g h : ℕ → ℝ) : ki (g 0) (g 1) (g 2) (g 3) (g 4) (h 0) (h 1) (h 2) (h 3) (h 4) = (mkG g).ki (mkG h) := by
  rw [G.ki, ← mk_ov, nsq]; /-> ⊢ … = ov (g 0) (g 1) (g 2) (g 3) (g 4) (h 0) (h 1) (h 2) (h 3) (h 4) * (2 * ((mkG g).a * (mkG h).a / ((mkG g).a + (mkG h).a)) * (3 - 2 * ((mkG g).a * (mkG h).a / ((mkG g).a + (mkG h).a)) * (((mkG g).A - (mkG h).A).ofLp 0 ^ 2 + ((mkG g).A - (mkG h).A).ofLp 1 ^ 2 + ((mkG g).A - (mkG h).A).ofLp 2 ^ 2))) -/ rfl
lemma fe_eq {s} (p : 0 < s) (r) : Numerics.fe s r = fe s r := by
  have k (c : ℝ) (t) : Ph r (c*t) = c*Ph (r*c^2) t := by
    have := intervalIntegral.mul_integral_comp_mul_left (f := fun u => exp (-r*u^2)) (a := 0) (b := t) (c := c)
    --> this : c * ∫ (x : ℝ) in 0..t, rexp (-r * (c * x) ^ 2) = ∫ (x : ℝ) in c * 0..c * t, rexp (-r * x ^ 2)
    rw [mul_zero] at this; rw [Ph, ← this, Ph]; /-> this : c * ∫ (x : ℝ) in 0..t, rexp (-r * (c * x) ^ 2) = ∫ (x : ℝ) in 0..c * t, rexp (-r * x ^ 2)  ⊢ c * ∫ (x : ℝ) in 0..t, rexp (-r * (c * x) ^ 2) = c * ∫ (u : ℝ) in 0..t, rexp (-(r * c ^ 2) * u ^ 2) -/ simp [mul_pow, mul_assoc]
  unfold Numerics.fe fe; split_ifs with h
  --> h : r < 123e-7 * s  ⊢ 2 / √π * boys 0 (r / s) / √s = 2 / √π * Ph r (√s)⁻¹
  · rw [← mul_one (√s)⁻¹, k, inv_pow, sq_sqrt p.le]; simp only [boys, Ph, mul_zero, pow_zero, one_mul, div_eq_mul_inv]; /-> ⊢ (2 * (√π)⁻¹ * ∫ (t : ℝ) in 0..1, rexp (-(r * s⁻¹) * t ^ 2)) * (√s)⁻¹ = 2 * (√π)⁻¹ * ((√s)⁻¹ * ∫ (u : ℝ) in 0..1, rexp (-(r * s⁻¹) * u ^ 2)) -/ ring
  --> h : ¬r < 123e-7 * s  ⊢ erf √(r / s) / √r = 2 / √π * Ph r (√s)⁻¹
  · have q : 0 < r := by linarith
    rw [show (√s)⁻¹ = (√r)⁻¹*√(r/s) by rw [sqrt_div q.le]; field_simp, k, inv_pow, sq_sqrt q.le, mul_inv_cancel₀ q.ne']; simp only [erf, Ph, neg_one_mul]; ring
def cgf (g : ℕ → ℝ) := cg (g 0) (g 1) (g 2) (g 3) (g 4)
def cof (g h : ℕ → ℝ) := co (g 0) (g 1) (g 2) (g 3) (g 4) (h 0) (h 1) (h 2) (h 3) (h 4)
lemma mk_co (g h : ℕ → ℝ) (p : 0 < g 0) (q : 0 < h 0) : cof (cgf g) (cgf h) = (mkG g).co (mkG h) := by
  rw [G.co, ← fe_eq (by simp only [mkG]; positivity), nsq]; /-> ⊢ cof (cgf g) (cgf h) = (mkG g).q * (mkG h).q * Numerics.fe (1 / (mkG g).a + 1 / (mkG h).a) (((mkG g).A - (mkG h).A).ofLp 0 ^ 2 + ((mkG g).A - (mkG h).A).ofLp 1 ^ 2 + ((mkG g).A - (mkG h).A).ofLp 2 ^ 2) -/ rfl
def gf (g : ℕ → ℝ) := gs (mkG g)
lemma gf_ip (g h : ℕ → ℝ) (p : 0 < g 0) (q : 0 < h 0) : ov (g 0) (g 1) (g 2) (g 3) (g 4) (h 0) (h 1) (h 2) (h 3) (h 4) = ip (gf g) (gf h) := (mk_ov g h).trans (ip_gs p q).symm
lemma gf_ki (g h : ℕ → ℝ) (p : 0 < g 0) (q : 0 < h 0) : ki (g 0) (g 1) (g 2) (g 3) (g 4) (h 0) (h 1) (h 2) (h 3) (h 4) = kin (gf g) (gf h) := (mk_ki g h).trans (kin_gs p q).symm
lemma gf_co (g h : ℕ → ℝ) (p : 0 < g 0) (q : 0 < h 0) : cof (cgf g) (cgf h)/p4 = Cb (gf g) (gf h) := by rw [mk_co g h p q]; /-> ⊢ (mkG g).co (mkG h) / p4 = (Cb (gf g)) (gf h) -/ exact (Cb_gs p q).symm
def muf (g h : ℕ → ℝ) := mu (g 0) (g 1) (g 2) (g 3) (g 4) (h 0) (h 1) (h 2) (h 3) (h 4)
lemma gf_mu (g h : ℕ → ℝ) (p : 0 < g 0) (q : 0 < h 0) : gf (muf g h) = sm (gf g) (gf h) := by rw [gf, muf, mk_mu]; /-> ⊢ gs ((mkG g).mu (mkG h)) = (sm (gf g)) (gf h) -/ exact (sm_gs p q).symm
lemma gf_ap (g : ℕ → ℝ) (p : 0 < g 0) (x) : gf g x = (mkG g).f x := gs_ap p x
lemma gf_mua (g h : ℕ → ℝ) (p : 0 < g 0+h 0) (x) : gf (muf g h) x = (mkG g).f x*(mkG h).f x := by rw [gf_ap _ p, muf, mk_mu, G.mu_f p]
def Ce (c : ℕ) : Space := !₂[CE c 0, CE c 1, CE c 2]
lemma mk_rg (c a b) : mkG (rg c a b) = ⟨a,Ce c,b⟩ := rfl
@[congr] lemma sr {A} [AddCommMonoid A] {n : ℕ} {f g : ℕ → A} (h : ∀ i, i < n → f i = g i) : ∑ i ∈ range n, f i = ∑ i ∈ range n, g i := sum_congr rfl fun i hi => h i (mem_range.1 hi)
lemma sl {n : ℕ} {f g : ℕ → ℝ} (h : ∀ i, i < n → f i ≤ g i) : ∑ i ∈ range n, f i ≤ ∑ i ∈ range n, g i := sum_le_sum fun i hi => h i (mem_range.1 hi)
def Dd (n : ℕ) (c f : ℕ → ℝ) := ∑ i ∈ range n, c i*f i
lemma Dd_def (n) (c f : ℕ → ℝ) : ∑ i ∈ range n, c i*f i = Dd n c f := rfl
@[congr] lemma dr {n : ℕ} {c f g : ℕ → ℝ} (h : ∀ i, i < n → f i = g i) : Dd n c f = Dd n c g := sr fun i hi => by rw [h i hi]
section
variable (n m : ℕ) (c d f g : ℕ → ℝ) (a : ℝ)
lemma Dd_sym : Dd n c f = Dd n f c := sr fun _ _ => mul_comm ..
lemma Dd_add : Dd n c (fun i => f i+g i) = Dd n c f+Dd n c g := by simp [Dd, mul_add, sum_add_distrib]
lemma Dd_sub : Dd n c (fun i => f i-g i) = Dd n c f-Dd n c g := by simp [Dd, mul_sub]
lemma Dd_mul : Dd n c (fun i => a*f i) = a*Dd n c f := by simp [Dd, mul_sum, mul_left_comm]
lemma Dd_mur : Dd n c (fun i => f i*a) = Dd n c f*a := by simp [Dd, sum_mul, mul_assoc]
lemma Dd_zero : Dd n c (fun _ => 0) = 0 := by simp [Dd]
lemma Dd_if (P : Prop) [Decidable P] : Dd n c (fun i => if P then f i else g i) = if P then Dd n c f else Dd n c g := by split_ifs <;> rfl
lemma Dd_sum (A : ℕ → ℕ → ℝ) : Dd n c (fun i => ∑ j ∈ range m, A i j) = ∑ j ∈ range m, Dd n c (fun i => A i j) := by simp only [Dd, mul_sum]; exact sum_comm
lemma Dd_comm (A : ℕ → ℕ → ℝ) : Dd n c (fun i => Dd m d (A i)) = Dd m d fun j => Dd n c fun i => A i j := (Dd_sum ..).trans (sr fun _ _ => Dd_mul ..)
end
macro "dlin" l:(Lean.Parser.Tactic.location)? : tactic => `(tactic| simp only [Dd_add, Dd_sub, Dd_mul, Dd_mur, Dd_zero, Dd_if, Dd_sum] $(l)?)
lemma s_pad {n m : ℕ} (h : m ≤ n) (f : ℕ → ℝ) : ∑ i ∈ range n, (if i < m then f i else 0) = ∑ i ∈ range m, f i := by rw [← sum_filter]; congr 1; ext; simp; omega
lemma s_scat {A} [AddCommMonoid A] {n m : ℕ} {ix : ℕ → ℕ} (h : ∀ s < m, ix s < n) (f : ℕ → ℕ → A) : ∑ i ∈ range n, ∑ s ∈ range m, (if ix s = i then f i s else 0) = ∑ s ∈ range m, f (ix s) s := by
  rw [sum_comm]; /-> ⊢ (∑ y ∈ range m, ∑ x ∈ range n, if ix y = x then f x y else 0) = ∑ s ∈ range m, f (ix s) s -/ exact sr fun s hs => by rw [sum_ite_eq]; /-> s : ℕ;  hs : s < m  ⊢ (if ix s ∈ range n then f (ix s) s else 0) = f (ix s) s -/ simp [h s hs]
lemma s_blk {A} [AddCommMonoid A] (n m : ℕ) (f : ℕ → A) : ∑ i ∈ range (n*m), f i = ∑ b ∈ range n, ∑ i ∈ range m, f (b*m+i) := by
  induction n with
  | zero => simp
  | succ n h => rw [Nat.succ_mul, sum_range_add, h, sum_range_succ]
def vec (n : ℕ) (c : ℕ → ℝ) (f : ℕ → S1) : S1 := ∑ i ∈ range n, c i•f i
lemma vec_ap (n c f x) : vec n c f x = Dd n c fun i => f i x := by simp [vec, Dd]
lemma vR (L : S1 →ₗ[ℝ] ℝ) (n c f) : L (vec n c f) = Dd n c fun i => L (f i) := by simp [vec, Dd]
lemma vL (B : S1 →ₗ[ℝ] S1 →ₗ[ℝ] ℝ) (n c f g) : B (vec n c f) g = Dd n c fun i => B (f i) g := vR (B.flip g) ..
lemma vB (B : S1 →ₗ[ℝ] S1 →ₗ[ℝ] ℝ) (n m c d f g) : B (vec n c f) (vec m d g) = Dd n c fun i => Dd m d fun j => B (f i) (g j) := by rw [vL]; /-> ⊢ (Dd n c fun i => (B (f i)) (vec m d g)) = Dd n c fun i => Dd m d fun j => (B (f i)) (g j) -/ simp only [vR]
lemma vB' {B : S1 →ₗ[ℝ] S1 →ₗ[ℝ] ℝ} {n m c d f g} {A : ℕ → ℕ → ℝ} (h : ∀ i < n, ∀ j < m, A i j = B (f i) (g j)) : (Dd n c fun i => Dd m d (A i)) = B (vec n c f) (vec m d g) := by
  rw [vB]; /-> ⊢ (Dd n c fun i => Dd m d (A i)) = Dd n c fun i => Dd m d fun j => (B (f i)) (g j) -/ exact dr fun i hi => dr (h i hi)
lemma vS (g n c f) : sm g (vec n c f) = vec n c fun i => sm g (f i) := by simp [vec]
lemma vS' (g n c f) : sm (vec n c f) g = vec n c fun i => sm (f i) g := by simp [vec]
lemma vec_vec (n m c f) (A : ℕ → ℕ → ℝ) : vec n (fun p => Dd m c (A · p)) f = vec m c fun i => vec n (A i) f := by
  simp only [vec, Dd, sum_smul, smul_sum, mul_smul]; /-> ⊢ ∑ i ∈ range n, ∑ i_1 ∈ range m, c i_1 • A i_1 i • f i = ∑ i ∈ range m, ∑ x ∈ range n, c i • A i x • f x -/ exact sum_comm
lemma vec_scat {n m : ℕ} {ix : ℕ → ℕ} (h : ∀ s < m, ix s < n) (c : ℕ → ℝ) (f) : vec n (fun i => ∑ s ∈ range m, if ix s = i then c s else 0) f = vec m c fun s => f (ix s) := by
  simp only [vec, sum_smul, ite_smul, zero_smul]; /-> ⊢ (∑ i ∈ range n, ∑ i_1 ∈ range m, if ix i_1 = i then c i_1 • f i else 0) = ∑ i ∈ range m, c i • f (ix i) -/ exact s_scat h _
lemma psd_D {n A} (h : psd n A) (x) : 0 ≤ Dd n x fun i => Dd n x (A i) := (h x).trans_eq (sr fun i _ => by simp only [Dd, mul_sum]; exact sr fun j _ => by ring)
lemma Dd_del {n i : ℕ} (h : i < n) (x) (a : ℝ) : Dd n x (fun j => if i = j then a else 0) = a*x i := by simp [Dd, h, mul_comm]
lemma psd_sur {n} {A : ℕ → ℕ → ℝ} {e : ℝ} (h : psd n fun i j => A i j-if i = j then e else 0) (e0 : 0 < e) (b : ℕ → ℝ) : ∃ x, ∀ i < n, Dd n x (A i) = b i := by
  let ex (x : Fin n → ℝ) (i : ℕ) := if h : i < n then x ⟨i,h⟩ else 0
  let B : Matrix (Fin n) (Fin n) ℝ := .of fun i j => A i j
  have k (x) (i : Fin n) : Dd n (ex x) (A i) = B.mulVecLin x i := by simp [Dd, sum_range, ex, B, Matrix.mulVec, dotProduct, mul_comm]
  obtain ⟨x,hx⟩ := LinearMap.surjective_of_injective (f := B.mulVecLin) ((injective_iff_map_eq_zero _).2 fun x hx => by
    --> x : Fin n → ℝ;  hx : B.mulVecLin x = 0  ⊢ x = 0
    have := psd_D h (ex x)
    --> this : 0 ≤ Dd n (ex x) fun i => Dd n (ex x) fun j => A i j - if i = j then e else 0
    rw [dr (g := fun i => -e*ex x i) fun i hi => by rw [Dd_sub, Dd_del hi, k x ⟨i,hi⟩, hx]; simp, Dd_mul] at this
    --> this : 0 ≤ -e * Dd n (ex x) (ex x)
    have q : Dd n (ex x) (ex x) = x ⬝ᵥ x := by simp [Dd, sum_range, ex, dotProduct]
    exact dotProduct_self_eq_zero.1 (le_antisymm (by nlinarith) (sum_nonneg fun _ _ => mul_self_nonneg _))) (b ·)
  --> x : Fin n → ℝ;  hx : B.mulVecLin x = fun x => b ↑x
  exact ⟨ex x, fun i hi => by rw [k x ⟨i,hi⟩, hx]⟩
lemma psd_one {n} {A : ℕ → ℕ → ℝ} (h : psd n fun i j => (if i = j then 1 else 0)-A i j) (x) : (Dd n x fun i => Dd n x (A i)) ≤ Dd n x x := by
  simpa +contextual only [Dd_sub, Dd_del, one_mul, sub_nonneg] using psd_D h x
def χ (i : ℕ) := gf (Ub i)
def ff (n : ℕ) := gf (Ff n)
def Vs := vec NV vv fun j => χ (M+j)
lemma ltU {p} (h : p < M) : p < NU := Nat.lt_add_right _ h
lemma ltR {p} (h : p < NR) : M+p < NU := Nat.add_lt_add_left h _
lemma ltE {p} (h : p < NF) : p < NE := Nat.lt_add_right _ h
lemma ltA {p} (h : p < NA) : NF+p < NE := Nat.add_lt_add_left h _
variable [Fact Facts]
lemma ltM {p} (h : p < NX) : p < M := h.trans_le f_sz.1
lemma ltV {p} (h : p < NV) : M+p < NU := ltR (h.trans_le f_sz.2)
lemma u0 {i} (h : i < NU) : 0 < Ub i 0 := (f_ub i h).1
lemma SU_eq {i p} (h : i < NU) (k : p < M) : SU i p = ip (χ i) (χ p) := gf_ip _ _ (u0 h) (u0 (ltU k))
lemma ga0 {p} (h : p < NG) : 0 < ga p := (f_sa _ (f_gp p h).1).1
lemma et0 {i} (h : i < NE) : 0 < Et i 0 := by linarith [(f_et i h).2, (f_gp _ (f_et i h).1).2.2.2.2]
lemma ff0 {i} (h : i < NE) : 0 < Ff i 0 := by
  have := ga0 (f_et i h).1; have := et0 h
  --> this✝ : 0 < ga (ep i);  this : 0 < Et i 0
  change 0 < 2*ga (ep i)*Et i 0/(2*ga (ep i)+Et i 0); positivity
def zf (n a : ℕ) := sm (ff n) (vec NX (zl n a) χ)
def ζ (p : ℕ) := ∑ n ∈ range NF, vec 18 (zr n · p) (zf n)
end
section
open Numerics hiding vol fe EE gk Pc
def mix (t : ℝ) (f : ℕ → ℝ) := (1-t)*f 0+t*f 1
section
variable (t a : ℝ) (f g : ℕ → ℝ)
lemma mix_add : mix t (fun s => f s+g s) = mix t f+mix t g := by unfold mix; /-> ⊢ (1 - t) * (fun s => f s + g s) 0 + t * (fun s => f s + g s) 1 = (1 - t) * f 0 + t * f 1 + ((1 - t) * g 0 + t * g 1) -/ ring
lemma mix_c : mix t (fun _ => a) = a := by unfold mix; ring
lemma mix_mul : mix t (fun s => a*f s) = a*mix t f := by unfold mix; ring
lemma mix_mur : mix t (fun s => f s*a) = mix t f*a := by unfold mix; /-> ⊢ (1 - t) * (fun s => f s * a) 0 + t * (fun s => f s * a) 1 = ((1 - t) * f 0 + t * f 1) * a -/ ring
lemma mix_if (P : Prop) [Decidable P] : mix t (fun s => if P then f s else g s) = if P then mix t f else mix t g := by split_ifs <;> rfl
lemma mix_sum (n) (A : ℕ → ℕ → ℝ) : mix t (fun s => ∑ j ∈ range n, A s j) = ∑ j ∈ range n, mix t (A · j) := by simp only [mix, sum_add_distrib, mul_sum]
end
macro "mlin" l:(Lean.Parser.Tactic.location)? : tactic => `(tactic| simp only [mix_c, mix_add, mix_mul, mix_mur, mix_if, mix_sum] $(l)?)
abbrev I01 (t : ℝ) := 0 ≤ t ∧ t ≤ 1
lemma mix_le {t} (h : I01 t) {f g : ℕ → ℝ} (k : ∀ s < 2, f s ≤ g s) : mix t f ≤ mix t g :=
  add_le_add (mul_le_mul_of_nonneg_left (k 0 (by simp)) (by linarith [h.2])) (mul_le_mul_of_nonneg_left (k 1 (by simp)) h.1)
lemma cell (b : ℕ → ℝ) (x : ℝ) (n : ℕ) : ∃ i ≤ n, (i ≠ 0 → b (i-1) ≤ x) ∧ (i ≠ n → x < b i) := by
  induction n with
  --> ⊢ ∃ i ≤ 0, (i ≠ 0 → b (i - 1) ≤ x) ∧ (i ≠ 0 → x < b i)
  | zero => simp
  | succ n h =>
    --> h : ∃ i ≤ n, (i ≠ 0 → b (i - 1) ≤ x) ∧ (i ≠ n → x < b i)
    --> ⊢ ∃ i ≤ n + 1, (i ≠ 0 → b (i - 1) ≤ x) ∧ (i ≠ n + 1 → x < b i)
    obtain ⟨i,a,c,d⟩ := h
    --> i : ℕ;  a : i ≤ n;  c : i ≠ 0 → b (i - 1) ≤ x;  d : i ≠ n → x < b i
    by_cases e : b n ≤ x
    --> e : b n ≤ x
    · exact ⟨n+1, by simpa⟩
    --> e : ¬b n ≤ x
    · exact ⟨i, by omega, c, by grind⟩
lemma seg {l u x : ℝ} (a : l ≤ x) (b : x < u) : ∃ t, I01 t ∧ x = (1-t)*l+t*u := by
  have : 0 < u-l := by linarith
  exact ⟨(x-l)/(u-l), ⟨div_nonneg (by linarith) this.le, (div_le_one this).2 (by linarith)⟩, by field_simp; /-> ⊢ x * (u - l) = l * (u - l - (x - l)) + (x - l) * u -/ ring⟩
lemma exp_tg (x y : ℝ) : exp y*(x-y+1) ≤ exp x := by grw [add_one_le_exp, ← exp_add]; /-> ⊢ rexp (y + (x - y)) ≤ rexp x -/ simp
lemma exp_cv {t} (h : I01 t) (x y : ℝ) : exp ((1-t)*x+t*y) ≤ (1-t)*exp x+t*exp y := convexOn_exp.2 trivial trivial (by linarith [h.2]) h.1 (by ring)
lemma inv_tg {r u : ℝ} (a : 0 < r) (b : 0 < u) : (3*u^2-r^2)/(2*u^3) ≤ 1/r := by
  field_simp; nlinarith [show 0 ≤ (r-u)^2*(r+2*u) by positivity]
lemma axis (k : ℕ) (x : ℝ) : ∃ i < an k+1, ∃ t, I01 t ∧ ∀ b, dl k i b^2 ≤ (x-b)^2 ∧ ∀ a, 0 ≤ a → mix t (cl k i a b) ≤ exp (-a*(x-b)^2) ∧ exp (-a*(x-b)^2) ≤ mix t (cu k i a b) := by
  obtain ⟨i,hi,l,u⟩ := cell (ax k) x (an k)
  --> i : ℕ;  hi : i ≤ an k;  l : i ≠ 0 → ax k (i - 1) ≤ x;  u : i ≠ an k → x < ax k i
  obtain ⟨t,ht,e⟩ : ∃ t, I01 t ∧ (i ≠ 0 → i ≠ an k → x = (1-t)*ax k (i-1)+t*ax k i) := by
    by_cases h : i ≠ 0 ∧ i ≠ an k
    --> h : i ≠ 0 ∧ i ≠ an k
    · obtain ⟨t,a,b⟩ := seg (l h.1) (u h.2); /-> t : ℝ;  a : I01 t;  b : x = (1 - t) * ax k (i - 1) + t * ax k i -/ exact ⟨t,a,fun _ _ => b⟩
    --> h : ¬(i ≠ 0 ∧ i ≠ an k)
    · exact ⟨0, by simp [I01], by tauto⟩
  refine ⟨i, by omega, t, ht, fun b => ?_⟩
  --> b : ℝ
  have d : dl k i b^2 ≤ (x-b)^2 := by
    rw [← sq_abs (x-b)]; refine pow_le_pow_left₀ (le_max_left ..) ?_ 2
    --> ⊢ max 0 (max (if i = 0 then 0 else ax k (i - 1) - b) (if i = an k then 0 else b - ax k i)) ≤ |x - b|
    clear e; grind
  refine ⟨d, fun a a0 => ⟨?_,?_⟩⟩
  --> a : ℝ;  a0 : 0 ≤ a  ⊢ mix t (cl k i a b) ≤ rexp (-a * (x - b) ^ 2)
  · unfold cl; rw [mix_if]; split_ifs with h
    swap; rw [mix_c]; /-> h : ¬(i ≠ 0 ∧ i ≠ an k ∧ |a * ((ax k (i - 1) + ax k i) / 2 - b) * (ax k i - ax k (i - 1))| < 1)  ⊢ 0 ≤ rexp (-a * (x - b) ^ 2) -/ positivity
    --> h : i ≠ 0 ∧ i ≠ an k ∧ |a * ((ax k (i - 1) + ax k i) / 2 - b) * (ax k i - ax k (i - 1))| < 1
    --> ⊢ (mix t fun s => tg (ax k (i - 1)) (ax k i) a b (ax k (i - 1 + s))) ≤ rexp (-a * (x - b) ^ 2)
    simp only [mix, add_zero, show i-1+1 = i by omega, tg]
    --> ⊢ (1 - t) * (rexp (-a * (((ax k (i - 1) + ax k i) / 2 - b) ^ 2 + (ax k i - ax k (i - 1)) ^ 2 / 4)) * (1 - 2 * a * ((ax k (i - 1) + ax k i) / 2 - b) * (ax k (i - 1) - (ax k (i - 1) + ax k i) / 2))) + t * (rexp (-a * (((ax k (i - 1) + ax k i) / 2 - b) ^ 2 + (ax k i - ax k (i - 1)) ^ 2 / 4)) * (1 - 2 * a * ((ax k (i - 1) + ax k i) / 2 - b) * (ax k i - (ax k (i - 1) + ax k i) / 2))) ≤ rexp (-a * (x - b) ^ 2)
    have e := e h.1 h.2.1
    --> e : x = (1 - t) * ax k (i - 1) + t * ax k i
    generalize ax k (i-1) = L, ax k i = U at *
    --> L U : ℝ;  l : i ≠ 0 → L ≤ x;  u : i ≠ an k → x < U;  e✝ : i ≠ 0 → i ≠ an k → x = (1 - t) * L + t * U
    --> h : i ≠ 0 ∧ i ≠ an k ∧ |a * ((L + U) / 2 - b) * (U - L)| < 1;  e : x = (1 - t) * L + t * U
    --> ⊢ (1 - t) * (rexp (-a * (((L + U) / 2 - b) ^ 2 + (U - L) ^ 2 / 4)) * (1 - 2 * a * ((L + U) / 2 - b) * (L - (L + U) / 2))) + t * (rexp (-a * (((L + U) / 2 - b) ^ 2 + (U - L) ^ 2 / 4)) * (1 - 2 * a * ((L + U) / 2 - b) * (U - (L + U) / 2))) ≤ rexp (-a * (x - b) ^ 2)
    refine le_trans (le_of_eq ?_) ((exp_tg (-a*(((L+U)/2-b)^2+(U-L)^2/4)-2*a*((L+U)/2-b)*(x-(L+U)/2)) (-a*(((L+U)/2-b)^2+(U-L)^2/4))).trans (exp_le_exp.2 ?_))
    --> ⊢ … = rexp (-a * (((L + U) / 2 - b) ^ 2 + (U - L) ^ 2 / 4)) * (-a * (((L + U) / 2 - b) ^ 2 + (U - L) ^ 2 / 4) - 2 * a * ((L + U) / 2 - b) * (x - (L + U) / 2) - -a * (((L + U) / 2 - b) ^ 2 + (U - L) ^ 2 / 4) + 1)
    · rw [e]; /-> ⊢ … = … * (… - 2 * a * ((L + U) / 2 - b) * ((1 - t) * L + t * U - (L + U) / 2) - … + 1) -/ ring
    --> ⊢ -a * … - 2 * a * ((L + U) / 2 - b) * (x - (L + U) / 2) ≤ -a * (x - b) ^ 2
    · linarith [mul_nonneg a0 (mul_nonneg (sub_nonneg.2 (l h.1)) (sub_nonneg.2 (u h.2.1).le))]
  --> a : ℝ;  a0 : 0 ≤ a  ⊢ rexp (-a * (x - b) ^ 2) ≤ mix t (cu k i a b)
  · unfold cu; rw [mix_if]; split_ifs with h
    swap; rw [mix_c, exp_le_exp]; /-> h : ¬(i ≠ 0 ∧ i ≠ an k ∧ a * (ax k i - ax k (i - 1)) ^ 2 < 1)  ⊢ -a * (x - b) ^ 2 ≤ -a * dl k i b ^ 2 -/ nlinarith
    --> h : i ≠ 0 ∧ i ≠ an k ∧ a * (ax k i - ax k (i - 1)) ^ 2 < 1
    --> ⊢ rexp (-a * (x - b) ^ 2) ≤ mix t fun s => rexp (a * ((ax k i - ax k (i - 1)) ^ 2 / 4 - (ax k (i - 1 + s) - b) ^ 2))
    simp only [mix, add_zero, show i-1+1 = i by omega]
    --> ⊢ rexp (-a * (x - b) ^ 2) ≤ (1 - t) * rexp (a * ((ax k i - ax k (i - 1)) ^ 2 / 4 - (ax k (i - 1) - b) ^ 2)) + t * rexp (a * ((ax k i - ax k (i - 1)) ^ 2 / 4 - (ax k i - b) ^ 2))
    refine le_trans (exp_le_exp.2 ?_) (exp_cv ht _ _); rw [e h.1 h.2.1]
    --> ⊢ -a * ((1 - t) * ax k (i - 1) + t * ax k i - b) ^ 2 ≤ (1 - t) * … + t * …
    linarith [mul_nonneg a0 (sq_nonneg ((t-1/2)*(ax k i-ax k (i-1))))]
def GP (p : ℕ) : Pc := ⟨ga p, sc (Numerics.gk p), gq p 0, gq p 1, gq p 2, Ce (gc p)⟩
def PP (c k : ℕ) : Pc := ⟨sa (pk c k), sc (pk c k), pq c k 0, pq c k 1, pq c k 2, Ce c⟩
def wsum (x y : Space) := ∑ k ∈ range 19, sc k*_root_.gk (sa k) x y
lemma ZN_b (c) : 0 ≤ ZN c ∧ ZN c ≤ 7 := by unfold ZN; /-> ⊢ (0 ≤ if c = 0 then 7 else if c = 1 then 6 else if c < 4 then 3 else 0) ∧ (if c = 0 then 7 else if c = 1 then 6 else if c < 4 then 3 else 0) ≤ 7 -/ split_ifs <;> norm_num
variable [Fact Facts]
lemma radial {r : ℝ} (r0 : 0 ≤ r) : ∃ i < NI+1, ∃ t, I01 t ∧ (∀ a c, 0 ≤ a → mix t (lo a c i) ≤ c*exp (-a*r^2)) ∧ (0 < r → mix t (li i) ≤ 1/r ∧ ∀ z, 0 ≤ z ∧ z ≤ 7 → mix t (lz z i) ≤ 0.000005/r^2-z/r) := by
  obtain ⟨g0,n0,g1,gp⟩ := f_gr
  --> g0 : gr 0 = 0;  n0 : 0 < NI;  g1 : 7 * gr 1 ≤ 5e-6;  gp : ∀ i < NI, 0 < gr (i + 1)
  obtain ⟨i,hi,l,u⟩ := cell (fun i => gr (i+1)) r NI
  --> i : ℕ;  hi : i ≤ NI;  l : i ≠ 0 → gr (i - 1 + 1) ≤ r;  u : i ≠ NI → r < gr (i + 1)
  have l : gr i ≤ r := by cases i with | zero => rwa [g0] | succ i => exact l (by simp)
  have p (h : i ≠ 0) : 0 < gr i := by cases i with | zero => simp at h | succ i => exact gp i hi
  have p0 : 0 ≤ gr i := by by_cases h : i = 0; rw [h,g0]; /-> h : ¬i = 0 -/ exact (p h).le
  refine ⟨i, by omega, ?_⟩
  --> ⊢ ∃ t, I01 t ∧ (∀ (a c : ℝ), 0 ≤ a → mix t (lo a c i) ≤ c * rexp (-a * r ^ 2)) ∧ (0 < r → mix t (li i) ≤ 1 / r ∧ ∀ (z : ℝ), 0 ≤ z ∧ z ≤ 7 → mix t (lz z i) ≤ 5e-6 / r ^ 2 - z / r)
  unfold lo li lz
  by_cases e : i = NI
  --> e : i = NI  ⊢ (long)
  · have := p (by omega)
    --> this : 0 < gr i  ⊢ (long)
    simp only [if_pos e, mix_c]
    --> ⊢ ∃ t, I01 t ∧ (∀ (a c : ℝ), 0 ≤ a → (if a ≤ 0 then c else min c 0 * rexp (-a * gr i ^ 2)) ≤ c * rexp (-a * r ^ 2)) ∧ (0 < r → 0 ≤ 1 / r ∧ ∀ (z : ℝ), 0 ≤ z ∧ z ≤ 7 → -z / gr i ≤ 5e-6 / r ^ 2 - z / r)
    refine ⟨0, by simp [I01], fun a c a0 => ?_, fun _ => ⟨by positivity, fun z ⟨z0,_⟩ => ?_⟩⟩
    --> a c : ℝ;  a0 : 0 ≤ a  ⊢ (if a ≤ 0 then c else min c 0 * rexp (-a * gr i ^ 2)) ≤ c * rexp (-a * r ^ 2)
    · split_ifs with h; /-> h : a ≤ 0  ⊢ c ≤ c * rexp (-a * r ^ 2) -/ simp [le_antisymm h a0]
      --> h : ¬a ≤ 0  ⊢ min c 0 * rexp (-a * gr i ^ 2) ≤ c * rexp (-a * r ^ 2)
      refine le_trans (mul_le_mul_of_nonpos_left ?_ (min_le_right ..)) (mul_le_mul_of_nonneg_right (min_le_left ..) (exp_pos _).le)
      --> ⊢ rexp (-a * r ^ 2) ≤ rexp (-a * gr i ^ 2)
      simp only [neg_mul]; /-> ⊢ rexp (-(a * r ^ 2)) ≤ rexp (-(a * gr i ^ 2)) -/ gcongr
    --> x✝¹ : 0 < r;  z : ℝ;  x✝ : 0 ≤ z ∧ z ≤ 7;  z0 : 0 ≤ z;  right✝ : z ≤ 7
    --> ⊢ -z / gr i ≤ 5e-6 / r ^ 2 - z / r
    · linarith [show z/r ≤ z/gr i by gcongr, show 0 ≤ 0.000005/r^2 by positivity, neg_div (gr i) z]
  --> e : ¬i = NI  ⊢ (long)
  have u : r < gr (i+1) := u e
  have u0 := r0.trans_lt u
  --> u0 : 0 < gr (i + 1)  ⊢ (long)
  obtain ⟨t,ht,q⟩ := seg (show gr i^2 ≤ r^2 by gcongr) (show r^2 < gr (i+1)^2 by gcongr)
  --> t : ℝ;  ht : I01 t;  q : r ^ 2 = (1 - t) * gr i ^ 2 + t * gr (i + 1) ^ 2  ⊢ (long)
  simp only [if_neg e, mix_if, mix_c, mix_mul]
  refine ⟨t,ht,fun a c a0 => ?_, fun r1 => ⟨le_trans (le_of_eq ?_) (inv_tg r1 u0), fun z ⟨z0,z7⟩ => ?_⟩⟩
  --> a c : ℝ;  a0 : 0 ≤ a
  --> ⊢ (if c < 0 then c * mix t fun s => rexp (-a * gr (i + s) ^ 2) else c * rexp (-a * ((gr i ^ 2 + gr (i + 1) ^ 2) / 2)) * mix t fun s => 1 - a * (gr (i + s) ^ 2 - (gr i ^ 2 + gr (i + 1) ^ 2) / 2)) ≤ c * rexp (-a * r ^ 2)
  · split_ifs with h
    --> h : c < 0  ⊢ (c * mix t fun s => rexp (-a * gr (i + s) ^ 2)) ≤ c * rexp (-a * r ^ 2)
    · refine mul_le_mul_of_nonpos_left (le_trans (exp_le_exp.2 ?_) (exp_cv ht _ _)) h.le; rw [q, add_zero]; /-> ⊢ -a * ((1 - t) * gr i ^ 2 + t * gr (i + 1) ^ 2) ≤ (1 - t) * (-a * gr i ^ 2) + t * (-a * gr (i + 1) ^ 2) -/ linarith
    --> h : ¬c < 0  ⊢ (… * …) ≤ c * rexp (-a * r ^ 2)
    · rw [mul_assoc]; refine mul_le_mul_of_nonneg_left (le_trans (le_of_eq ?_) (exp_tg _ (-a*((gr i^2+gr (i+1)^2)/2)))) (not_lt.1 h)
      --> ⊢ (… * …) = rexp (-a * ((gr i ^ 2 + gr (i + 1) ^ 2) / 2)) * (-a * r ^ 2 - -a * ((gr i ^ 2 + gr (i + 1) ^ 2) / 2) + 1)
      simp only [mix, q, add_zero]; /-> ⊢ … * ((1 - t) * (1 - a * (gr i ^ 2 - (gr i ^ 2 + gr (i + 1) ^ 2) / 2)) + t * (1 - a * (gr (i + 1) ^ 2 - (gr i ^ 2 + gr (i + 1) ^ 2) / 2))) = … * (-a * ((1 - t) * gr i ^ 2 + t * gr (i + 1) ^ 2) - … + 1) -/ ring
  --> r1 : 0 < r
  --> ⊢ (mix t fun s => (3 * gr (i + 1) ^ 2 - gr (i + s) ^ 2) / (2 * gr (i + 1) ^ 3)) = (3 * gr (i + 1) ^ 2 - r ^ 2) / (2 * gr (i + 1) ^ 3)
  · simp only [mix, q, add_zero]; /-> ⊢ (1 - t) * ((3 * gr (i + 1) ^ 2 - gr i ^ 2) / (2 * gr (i + 1) ^ 3)) + t * ((3 * gr (i + 1) ^ 2 - gr (i + 1) ^ 2) / (2 * gr (i + 1) ^ 3)) = (3 * gr (i + 1) ^ 2 - ((1 - t) * gr i ^ 2 + t * gr (i + 1) ^ 2)) / (2 * gr (i + 1) ^ 3) -/ ring
  --> r1 : 0 < r;  z : ℝ;  x✝ : 0 ≤ z ∧ z ≤ 7;  z0 : 0 ≤ z;  z7 : z ≤ 7
  --> ⊢ (if i = 0 then (5e-6 / gr 1 - z) / gr 1 else mix t fun s => 5e-6 / gr (i + 1) ^ 2 - z / gr (i + s)) ≤ 5e-6 / r ^ 2 - z / r
  split_ifs with h
  --> h : i = 0  ⊢ (5e-6 / gr 1 - z) / gr 1 ≤ 5e-6 / r ^ 2 - z / r
  · subst h; rw [zero_add] at u u0
    --> hi : 0 ≤ NI;  l✝ : 0 ≠ 0 → gr (0 - 1 + 1) ≤ r;  u✝ : 0 ≠ NI → r < gr (0 + 1);  l : gr 0 ≤ r
    --> p : 0 ≠ 0 → 0 < gr 0;  p0 : 0 ≤ gr 0;  e : ¬0 = NI;  u : r < gr 1;  u0 : 0 < gr 1
    --> q : r ^ 2 = (1 - t) * gr 0 ^ 2 + t * gr (0 + 1) ^ 2
    have : z ≤ 0.000005/r := by rw [le_div_iff₀ r1]; /-> ⊢ z * r ≤ 5e-6 -/ nlinarith
    calc _ ≤ (0.000005/r-z)/r := by gcongr
      _ = _ := by ring
  --> h : ¬i = 0  ⊢ (mix t fun s => 5e-6 / gr (i + 1) ^ 2 - z / gr (i + s)) ≤ 5e-6 / r ^ 2 - z / r
  have k := mix_le ht (f := fun s => (3*r^2-gr (i+s)^2)/(2*r^3)) (g := fun s => 1/gr (i+s)) fun s hs => inv_tg (by interval_cases s; exacts [p h, u0]) r1
  --> k : (mix t fun s => (3 * r ^ 2 - gr (i + s) ^ 2) / (2 * r ^ 3)) ≤ mix t fun s => 1 / gr (i + s)
  rw [show mix t (fun s => (3*r^2-gr (i+s)^2)/(2*r^3)) = 1/r by simp only [mix, add_zero]; field_simp; linarith] at k
  --> k : 1 / r ≤ mix t fun s => 1 / gr (i + s)
  have k := mul_le_mul_of_nonneg_left k z0
  --> k : z * (1 / r) ≤ z * mix t fun s => 1 / gr (i + s)
  have : 0.000005/gr (i+1)^2 ≤ 0.000005/r^2 := by gcongr
  simp only [mix, div_eq_mul_inv] at k this ⊢; /-> k : z * (1 * r⁻¹) ≤ z * ((1 - t) * (1 * (gr (i + 0))⁻¹) + t * (1 * (gr (i + 1))⁻¹));  this : 5e-6 * (gr (i + 1) ^ 2)⁻¹ ≤ 5e-6 * (r ^ 2)⁻¹  ⊢ (1 - t) * (5e-6 * (gr (i + 1) ^ 2)⁻¹ - z * (gr (i + 0))⁻¹) + t * (5e-6 * (gr (i + 1) ^ 2)⁻¹ - z * (gr (i + 1))⁻¹) ≤ 5e-6 * (r ^ 2)⁻¹ - z * r⁻¹ -/ linarith
lemma wsum_le {x y} (h : x ≠ y) : wsum x y ≤ 1/‖x-y‖+0.00000001 := by
  obtain ⟨i,hi,t,ht,a,b⟩ := radial (norm_nonneg (x-y))
  --> i : ℕ;  hi : i < NI + 1;  t : ℝ;  ht : I01 t
  --> a : ∀ (a c : ℝ), 0 ≤ a → mix t (lo a c i) ≤ c * rexp (-a * ‖x - y‖ ^ 2)
  --> b : 0 < ‖x - y‖ → mix t (li i) ≤ 1 / ‖x - y‖ ∧ ∀ (z : ℝ), 0 ≤ z ∧ z ≤ 7 → mix t (lz z i) ≤ 5e-6 / ‖x - y‖ ^ 2 - z / ‖x - y‖
  have k := mix_le ht (f_ee i hi); mlin at k
  --> k : 0 ≤ 1e-8 + mix t (li i) + ∑ j ∈ range 19, mix t fun x => lo (sa j) (-sc j) i x
  have := sl fun k hk => a (sa k) (-sc k) (f_sa k hk).1.le
  --> this : ∑ i_1 ∈ range 19, mix t (lo (sa i_1) (-sc i_1) i) ≤ ∑ i ∈ range 19, -sc i * rexp (-sa i * ‖x - y‖ ^ 2)
  simp only [neg_mul (sc _), sum_neg_distrib] at this
  --> this : ∑ i_1 ∈ range 19, mix t (lo (sa i_1) (-sc i_1) i) ≤ -∑ x_1 ∈ range 19, sc x_1 * rexp (-sa x_1 * ‖x - y‖ ^ 2)
  unfold wsum _root_.gk; /-> ⊢ ∑ k ∈ range 19, sc k * rexp (-sa k * ‖x - y‖ ^ 2) ≤ 1 / ‖x - y‖ + 1e-8 -/ linarith [(b (norm_sub_pos_iff.2 h)).1]
lemma GP_ok {p} (h : p < NG) : (GP p).ok := let ⟨a,_,b,c,d⟩ := f_gp p h; ⟨(f_sa _ a).1,(f_sa _ a).2,b,c,d⟩
lemma PP_ok {c k} (h : c < 4) (g : k < 5) : (PP c k).ok := let ⟨a,b,c,d,_⟩ := f_pp c h k g; ⟨(f_sa _ a).1,(f_sa _ a).2,b,c,d⟩
def selfp (p : ℕ) (x : Space) := gC p*∑ j ∈ range 11, (mkG (Sf p j)).f x
lemma self_le {p} (h : p < NG) (x) : (GP p).W x x ≤ selfp p x := by
  refine (GP_ok h).self (range 11) (fun j => ⟨tb p j 0, Ce (gc p), tb p j 1⟩) (fun j hj => f_tb p h j (mem_range.1 hj)) (fun z => ?_) x
  --> z : Space  ⊢ 1 / (GP p).P z ≤ ∑ j ∈ range 11, { a := tb p j 0, A := Ce (gc p), c := tb p j 1 }.f z
  obtain ⟨i,hi,t,ht,a,-⟩ := radial (norm_nonneg (z-Ce (gc p)))
  --> i : ℕ;  hi : i < NI + 1;  t : ℝ;  ht : I01 t
  --> a : ∀ (a c : ℝ), 0 ≤ a → mix t (lo a c i) ≤ c * rexp (-a * ‖z - Ce (gc p)‖ ^ 2)
  have k := mix_le ht fun s hs => f_th i hi s hs p h; mlin at k
  --> k : 0 ≤ ∑ i_1 ∈ range 11, (mix t (lo (tb p i_1 0 + gq p 2) (tb p i_1 1 * gq p 0) i) + mix t (lo (tb p i_1 0) (tb p i_1 1 * gq p 1) i)) + mix t (lo (gq p 2) (-1) i)
  have b : 0 ≤ gq p 2 := (GP_ok h).β
  have k := k.trans (add_le_add (sl fun j hj => add_le_add (a _ _ (add_nonneg (f_tb p h j hj) b)) (a _ _ (f_tb p h j hj))) (a _ _ b))
  --> k : 0 ≤ ∑ i ∈ range 11, (tb p i 1 * gq p 0 * rexp (-(tb p i 0 + gq p 2) * ‖z - Ce (gc p)‖ ^ 2) + tb p i 1 * gq p 1 * rexp (-tb p i 0 * ‖z - Ce (gc p)‖ ^ 2)) + -1 * rexp (-gq p 2 * ‖z - Ce (gc p)‖ ^ 2)
  rw [div_le_iff₀ ((GP_ok h).P z), ← sub_nonneg]; simp only [G.f, Pc.P, GP]
  --> ⊢ 0 ≤ (∑ j ∈ range 11, tb p j 1 * rexp (-tb p j 0 * ‖z - Ce (gc p)‖ ^ 2)) * (gq p 0 + gq p 1 * rexp (gq p 2 * ‖z - Ce (gc p)‖ ^ 2)) - 1
  generalize ‖z-Ce (gc p)‖^2 = s at k ⊢
  --> s : ℝ
  --> k : 0 ≤ ∑ i ∈ range 11, (tb p i 1 * gq p 0 * rexp (-(tb p i 0 + gq p 2) * s) + tb p i 1 * gq p 1 * rexp (-tb p i 0 * s)) + -1 * rexp (-gq p 2 * s)
  --> ⊢ 0 ≤ (∑ j ∈ range 11, tb p j 1 * rexp (-tb p j 0 * s)) * (gq p 0 + gq p 1 * rexp (gq p 2 * s)) - 1
  refine (mul_nonneg k (exp_pos (gq p 2*s)).le).trans_eq ?_
  --> ⊢ (∑ i ∈ range 11, (tb p i 1 * gq p 0 * rexp (-(tb p i 0 + gq p 2) * s) + tb p i 1 * gq p 1 * rexp (-tb p i 0 * s)) + -1 * rexp (-gq p 2 * s)) * rexp (gq p 2 * s) = …
  rw [add_mul, sum_mul, sum_mul, sub_eq_add_neg]; congr 1
  --> ⊢ ∑ i ∈ range 11, … * rexp (gq p 2 * s) = ∑ i ∈ range 11, tb p i 1 * rexp (-tb p i 0 * s) * …
  · refine sr fun j _ => ?_; simp only [neg_mul, add_mul, exp_neg, exp_add]; /-> j : ℕ;  x✝ : j < 11  ⊢ tb p j 1 * gq p 0 * (rexp (tb p j 0 * s) * rexp (gq p 2 * s))⁻¹ * rexp (gq p 2 * s) + tb p j 1 * gq p 1 * (rexp (tb p j 0 * s))⁻¹ * rexp (gq p 2 * s) = tb p j 1 * (rexp (tb p j 0 * s))⁻¹ * … -/ field_simp
  --> ⊢ -1 * rexp (-gq p 2 * s) * rexp (gq p 2 * s) = -1
  · simp [exp_neg]
lemma W_le (x y) : ∑ p ∈ range NG, (GP p).W x y+∑ c ∈ range 4, ∑ l ∈ range 5, (PP c l).W x y ≤ wsum x y := by
  refine le_trans (le_of_eq ?_) (sl fun k hk => W_sum ({p ∈ range NG | Numerics.gk p = k}.disjSum {q ∈ range 4 ×ˢ range 5 | pk q.1 q.2 = k}) (Sum.elim GP fun q => PP q.1 q.2) (f_sa k hk).1 (f_sa k hk).2 ?_ (fun z => ?_) x y)
  --> ⊢ … = ∑ i ∈ range 19, ∑ i ∈ {p ∈ range NG | Numerics.gk p = i}.disjSum ({q ∈ range 4 ×ˢ range 5 | pk q.1 q.2 = i}), (Sum.elim GP (fun q => PP q.1 q.2) i).W x y
  · simp only [sum_disjSum, sum_filter, sum_product, Sum.elim_inl, Sum.elim_inr, sum_add_distrib]
    --> ⊢ … = (∑ x_1 ∈ range 19, ∑ a ∈ range NG, if Numerics.gk a = x_1 then (GP a).W x y else 0) + ∑ x_1 ∈ range 19, ∑ i ∈ range 4, ∑ i_1 ∈ range 5, if pk i i_1 = x_1 then (PP i i_1).W x y else 0
    rw [s_scat fun p h => (f_gp p h).1, sum_comm (s := range 19)]; congr 1
    --> ⊢ … = ∑ y_1 ∈ range 4, ∑ x_1 ∈ range 19, ∑ i ∈ range 5, if pk y_1 i = x_1 then (PP y_1 i).W x y else 0
    exact sr fun c hc => by rw [s_scat fun l h => (f_pp c hc l h).1]
  --> k : ℕ;  hk : k < 19
  --> ⊢ ∀ i ∈ {p ∈ range NG | Numerics.gk p = k}.disjSum ({q ∈ range 4 ×ˢ range 5 | pk q.1 q.2 = k}), (Sum.elim GP (fun q => PP q.1 q.2) i).ok ∧ (Sum.elim GP (fun q => PP q.1 q.2) i).a = sa k ∧ (Sum.elim GP (fun q => PP q.1 q.2) i).c = sc k
  · rintro (p|⟨c,l⟩) h <;> simp at h <;> obtain ⟨h,rfl⟩ := h
    --> p : ℕ;  h : p < NG;  hk : Numerics.gk p < 19
    --> ⊢ (Sum.elim GP (fun q => PP q.1 q.2) (Sum.inl p)).ok ∧ (Sum.elim GP (fun q => PP q.1 q.2) (Sum.inl p)).a = sa (Numerics.gk p) ∧ (Sum.elim GP (fun q => PP q.1 q.2) (Sum.inl p)).c = sc (Numerics.gk p)
    exacts [⟨GP_ok h,rfl,rfl⟩, ⟨PP_ok h.1 h.2,rfl,rfl⟩]
  --> k : ℕ;  hk : k < 19;  z : Space
  --> ⊢ ∑ i ∈ {p ∈ range NG | Numerics.gk p = k}.disjSum ({q ∈ range 4 ×ˢ range 5 | pk q.1 q.2 = k}), 1 / (Sum.elim GP (fun q => PP q.1 q.2) i).P z ≤ 1
  obtain ⟨i,hi,_,_,a⟩ := axis 0 (z 0); obtain ⟨j,hj,_,_,b⟩ := axis 1 (z 1)
  --> i : ℕ;  hi : i < an 0 + 1;  w✝¹ : ℝ;  left✝¹ : I01 w✝¹
  --> a : ∀ (b : ℝ), dl 0 i b ^ 2 ≤ (z.ofLp 0 - b) ^ 2 ∧ ∀ (a : ℝ), 0 ≤ a → mix w✝¹ (cl 0 i a b) ≤ rexp (-a * (z.ofLp 0 - b) ^ 2) ∧ rexp (-a * (z.ofLp 0 - b) ^ 2) ≤ mix w✝¹ (cu 0 i a b)
  --> j : ℕ;  hj : j < an 1 + 1;  w✝ : ℝ;  left✝ : I01 w✝
  --> b : ∀ (b : ℝ), dl 1 j b ^ 2 ≤ (z.ofLp 1 - b) ^ 2 ∧ ∀ (a : ℝ), 0 ≤ a → mix w✝ (cl 1 j a b) ≤ rexp (-a * (z.ofLp 1 - b) ^ 2) ∧ rexp (-a * (z.ofLp 1 - b) ^ 2) ≤ mix w✝ (cu 1 j a b)
  have m {p : Pc} (h : p.ok) : 1/p.P z ≤ 1/(p.p0+p.p1*exp (p.β*(dl 0 i (p.A 0)^2+dl 1 j (p.A 1)^2))) := by
    obtain ⟨_,_,_,_,_⟩ := h; unfold Pc.P; gcongr; simp only [nsq, PiLp.sub_apply]; /-> a✝ : 0 < p.a;  c✝ : 0 < p.c;  p0✝ : 0 < p.p0;  p1✝ : 0 ≤ p.p1;  β✝ : 0 ≤ p.β  ⊢ dl 0 i (p.A.ofLp 0) ^ 2 + dl 1 j (p.A.ofLp 1) ^ 2 ≤ (z.ofLp 0 - p.A.ofLp 0) ^ 2 + (z.ofLp 1 - p.A.ofLp 1) ^ 2 + (z.ofLp 2 - p.A.ofLp 2) ^ 2 -/ linarith [(a (p.A 0)).1, (b (p.A 1)).1, sq_nonneg (z 2-p.A 2)]
  simp only [sum_disjSum, sum_filter, sum_product]
  --> ⊢ ((∑ a ∈ range NG, if Numerics.gk a = k then 1 / (Sum.elim GP (fun q => PP q.1 q.2) (Sum.inl a)).P z else 0) + ∑ i ∈ range 4, ∑ i_1 ∈ range 5, if pk i i_1 = k then 1 / (Sum.elim GP (fun q => PP q.1 q.2) (Sum.inr (i, i_1))).P z else 0) ≤ 1
  refine le_trans (add_le_add (sl fun p h => ?_) (sl fun c h => sl fun l g => ?_)) (f_ts i hi j hj k hk) <;> split_ifs
  --> p : ℕ;  h : p < NG;  h✝ : Numerics.gk p = k
  --> ⊢ 1 / (Sum.elim GP (fun q => PP q.1 q.2) (Sum.inl p)).P z ≤ 1 / (gq p 0 + gq p 1 * rexp (gq p 2 * (dl 0 i (CE (gc p) 0) ^ 2 + dl 1 j (CE (gc p) 1) ^ 2)))
  exacts [m (GP_ok h), le_rfl, m (PP_ok h g), le_rfl]
def κs (c : ℕ) := gs ⟨kb c, Ce c, ke c⟩
lemma κs_ap {c} (h : c < 4) (x) : κs c x = ke c*exp (-kb c*‖x-Ce c‖^2) := gs_ap (f_kb c h).1 x
lemma Sf0 {p j} (h : p < NG) (g : j < 11) : 0 ≤ Sf p j 0 := by
  have := ga0 h; have := f_tb p h j g; change 0 ≤ 4*ga p*tb p j 0/(4*ga p+tb p j 0); /-> this✝ : 0 < ga p;  this : 0 ≤ tb p j 0 -/ positivity
lemma V_le {x : Space} (h : ∀ c, x ≠ Ce c) : ∑ c ∈ range 8, k0 c+Vs x ≤ ∑ c ∈ range 4, (0.000005/‖x-Ce c‖^2-ZN c/‖x-Ce c‖-κs c x^2/2)+∑ j ∈ range NA, al j*ff (NF+j) x-1/2*∑ p ∈ range NG, selfp p x := by
  have k (c) (hc : c < 8) : k0 c ≤ (if c < 4 then 0.000005/‖x-Ce c‖^2-ZN c/‖x-Ce c‖-κs c x^2/2 else 0)+∑ j ∈ range NA, (if ec (NF+j) = c then al j*ff (NF+j) x else 0)+∑ p ∈ range NG, (if gc p = c then -(1/2)*selfp p x else 0)+∑ j ∈ range NV, (if uc (M+j) = c then -(vv j*χ (M+j) x) else 0) := by
    obtain ⟨i,hi,t,ht,a,b⟩ := radial (norm_nonneg (x-Ce c))
    --> i : ℕ;  hi : i < NI + 1;  t : ℝ;  ht : I01 t
    --> a : ∀ (a c_1 : ℝ), 0 ≤ a → mix t (lo a c_1 i) ≤ c_1 * rexp (-a * ‖x - Ce c‖ ^ 2)
    --> b : 0 < ‖x - Ce c‖ → mix t (li i) ≤ 1 / ‖x - Ce c‖ ∧ ∀ (z : ℝ), 0 ≤ z ∧ z ≤ 7 → mix t (lz z i) ≤ 5e-6 / ‖x - Ce c‖ ^ 2 - z / ‖x - Ce c‖
    have k := mix_le ht fun s hs => f_vr i hi s hs c hc; mlin at k
    refine k.trans (add_le_add (add_le_add (add_le_add ?_ (sl fun j hj => ?_)) (sl fun p hp => ?_)) (sl fun j hj => ?_)) <;> split_ifs with e <;> try exact le_refl (0:ℝ)
    --> e : c < 4  ⊢ mix t (lz (ZN c) i) + mix t (lo (2 * kb c) (-(ke c ^ 2 / 2)) i) ≤ …
    · refine (add_le_add ((b (norm_sub_pos_iff.2 (h c))).2 _ (ZN_b c)) (a _ _ (by linarith [(f_kb c e).1]))).trans_eq ?_
      --> ⊢ … + -(ke c ^ 2 / 2) * rexp (-(2 * kb c) * ‖x - Ce c‖ ^ 2) = 5e-6 / ‖x - Ce c‖ ^ 2 - ZN c / ‖x - Ce c‖ - (κs c) x ^ 2 / 2
      rw [κs_ap e, mul_pow, ← exp_nat_mul]; push_cast; /-> ⊢ … = … - ke c ^ 2 * rexp (2 * (-kb c * ‖x - Ce c‖ ^ 2)) / 2 -/ ring_nf
    --> j : ℕ;  hj : j < NA;  e : ec (NF + j) = c
    --> ⊢ mix t (lo (Ff (NF + j) 0) (al j * Ff (NF + j) 4) i) ≤ al j * (ff (NF + j)) x
    · refine (a _ _ (ff0 (ltA hj)).le).trans_eq ?_
      --> ⊢ al j * Ff (NF + j) 4 * rexp (-Ff (NF + j) 0 * ‖x - Ce c‖ ^ 2) = al j * (ff (NF + j)) x
      have : (mkG (Ff (NF+j))).A = Ce c := by simp [mkG, Ff, cv, Et, e, hc, rg, Ce]
      rw [ff, gf_ap _ (ff0 (ltA hj)), G.f, this, mul_assoc]; /-> ⊢ al j * (Ff (NF + j) 4 * …) = al j * ((mkG (Ff (NF + j))).c * rexp (-(mkG (Ff (NF + j))).a * ‖x - Ce c‖ ^ 2)) -/ rfl
    --> p : ℕ;  hp : p < NG;  e : gc p = c
    --> ⊢ (∑ j ∈ range 11, mix t fun x => lo (Sf p j 0) (-(gC p / 2) * Sf p j 4) i x) ≤ -(1 / 2) * selfp p x
    · simp only [selfp, mul_sum]; refine sl fun j hj => (a _ _ (Sf0 hp hj)).trans_eq ?_
      --> j : ℕ;  hj : j < 11
      --> ⊢ -(gC p / 2) * Sf p j 4 * rexp (-Sf p j 0 * ‖x - Ce c‖ ^ 2) = -(1 / 2) * (gC p * (mkG (Sf p j)).f x)
      rw [← e, show mkG (Sf p j) = ⟨Sf p j 0, Ce (gc p), Sf p j 4⟩ from rfl, G.f]; /-> ⊢ -(gC p / 2) * Sf p j 4 * rexp (-Sf p j 0 * ‖x - Ce (gc p)‖ ^ 2) = -(1 / 2) * (gC p * ({ a := Sf p j 0, A := Ce (gc p), c := Sf p j 4 }.c * rexp (-{ a := Sf p j 0, A := Ce (gc p), c := Sf p j 4 }.a * ‖x - { a := Sf p j 0, A := Ce (gc p), c := Sf p j 4 }.A‖ ^ 2))) -/ ring
    --> j : ℕ;  hj : j < NV;  e : uc (M + j) = c
    --> ⊢ mix t (lo (Ub (M + j) 0) (-vv j * Ub (M + j) 4) i) ≤ -(vv j * (χ (M + j)) x)
    · refine (a _ _ (u0 (ltV hj)).le).trans_eq ?_
      --> ⊢ -vv j * Ub (M + j) 4 * rexp (-Ub (M + j) 0 * ‖x - Ce c‖ ^ 2) = -(vv j * (χ (M + j)) x)
      have : (mkG (Ub (M+j))).A = Ce c := by simp [mkG, Ub, e, hc, rg, Ce]
      rw [χ, gf_ap _ (u0 (ltV hj)), G.f, this, mkG]; /-> ⊢ … = -(vv j * ({ a := Ub (M + j) 0, A := !₂[Ub (M + j) 1, Ub (M + j) 2, Ub (M + j) 3], c := Ub (M + j) 4 }.c * rexp (-{ a := Ub (M + j) 0, A := !₂[Ub (M + j) 1, Ub (M + j) 2, Ub (M + j) 3], c := Ub (M + j) 4 }.a * ‖x - Ce c‖ ^ 2))) -/ ring
  have k := sl k; simp only [sum_add_distrib] at k
  --> k : ∑ i ∈ range 8, k0 i ≤ (((∑ x_1 ∈ range 8, if x_1 < 4 then 5e-6 / ‖x - Ce x_1‖ ^ 2 - ZN x_1 / ‖x - Ce x_1‖ - (κs x_1) x ^ 2 / 2 else 0) + ∑ x_1 ∈ range 8, ∑ j ∈ range NA, if ec (NF + j) = x_1 then al j * (ff (NF + j)) x else 0) + ∑ x_1 ∈ range 8, ∑ p ∈ range NG, if gc p = x_1 then -(1 / 2) * selfp p x else 0) + ∑ x_1 ∈ range 8, ∑ j ∈ range NV, if uc (M + j) = x_1 then -(vv j * (χ (M + j)) x) else 0
  rw [s_pad (by norm_num), s_scat f_ec, s_scat fun p h => (f_gp p h).2.1, s_scat fun j h => (f_uc j h).1, ← mul_sum, sum_neg_distrib] at k
  --> k : ∑ i ∈ range 8, k0 i ≤ ∑ i ∈ range 4, (5e-6 / ‖x - Ce i‖ ^ 2 - ZN i / ‖x - Ce i‖ - (κs i) x ^ 2 / 2) + ∑ s ∈ range NA, al s * (ff (NF + s)) x + -(1 / 2) * ∑ i ∈ range NG, selfp i x + -∑ x_1 ∈ range NV, vv x_1 * (χ (M + x_1)) x
  rw [Vs, vec_ap, Dd]; /-> ⊢ ∑ c ∈ range 8, k0 c + ∑ i ∈ range NV, vv i * (χ (M + i)) x ≤ … -/ linarith
lemma dm_eq (l j : ℕ) (h : j < NR) : (l*NR+j)/NR = l ∧ (l*NR+j)%NR = j := (Nat.div_mod_unique (by omega)).2 ⟨by ring, h⟩
lemma z_all {n} {P : ℕ → Prop} [DecidablePred P] (h : ∑ l ∈ range n, (if P l then 0 else 1) = 0) (l) (k : l < n) : P l := by
  simpa using sum_eq_zero_iff.1 h l (mem_range.2 k)
lemma g_r1 (i) (a : i < an 0+2) (k) (b : k < an 1+2) (l) (c : l < an 2+2) : ((∑ j ∈ range NR, TU 0 0 i j*TU 0 1 k j*TU 0 2 l j : ℕ) : ℝ) ≤ par 2*9007199254740992 := by
  have h := f_r1 i a k b; unfold RA at h
  --> h : (have xy := fun j => TU 0 0 i j * TU 0 1 k j; ∑ l ∈ range (an 2 + 2), if ↑(∑ j ∈ range NR, xy j * ZU (l * NR + j)) ≤ par 2 * 9007199254740992 then 0 else 1) = 0
  simpa +contextual only [ZU, dm_eq] using z_all h l c
lemma g_r2 (i) (a : i < an 0+2) (k) (b : k < an 1+2) (l) (c : l < an 2+2) : ((∑ j ∈ range NV, TU 1 0 i j*TU 1 1 k j*TU 1 2 l j : ℕ) : ℝ) ≤ (par 0-0.05)*9007199254740992+(∑ j ∈ range NR, TL 0 i j*TL 1 k j*TL 2 l j : ℕ) := by
  have h := f_r2 i a k b; unfold RB at h
  --> h : (have xy := fun j => TL 0 i j * TL 1 k j; ∑ l ∈ range (an 2 + 2), if ↑(∑ j ∈ range NV, TU 1 0 i j * TU 1 1 k j * TU 1 2 l j) ≤ (par 0 - 5e-2) * 9007199254740992 + ↑(∑ j ∈ range NR, xy j * ZL (l * NR + j)) then 0 else 1) = 0
  simpa +contextual only [ZL, dm_eq] using z_all h l c
lemma rough_pt (x : Space) : ∑ j ∈ range NR, pw j/(2*Ub (M+j) 0)*χ (M+j) x ≤ par 2 ∧ 0 ≤ par 0-0.05+Vs x+∑ j ∈ range NR, pw j*χ (M+j) x := by
  choose i hi t ht h using fun k : ℕ => axis k (x (Fin.ofNat 3 k))
  --> i : ℕ → ℕ;  hi : ∀ (k : ℕ), i k < an k + 1;  t : ℕ → ℝ;  ht : ∀ (k : ℕ), I01 (t k)
  --> h : ∀ (k : ℕ) (b : ℝ), dl k (i k) b ^ 2 ≤ (x.ofLp (Fin.ofNat 3 k) - b) ^ 2 ∧ ∀ (a : ℝ), 0 ≤ a → mix (t k) (cl k (i k) a b) ≤ rexp (-a * (x.ofLp (Fin.ofNat 3 k) - b) ^ 2) ∧ rexp (-a * (x.ofLp (Fin.ofNat 3 k) - b) ^ 2) ≤ mix (t k) (cu k (i k) a b)
  let g (w k j : ℕ) := sf w k j*exp (-Ub (M+j) 0*(x (Fin.ofNat 3 k)-Ub (M+j) (k+1))^2)
  have s0 (w k) {j} (hj : j < NR) : 0 ≤ sf w k j := by
    have := f_pw j hj; obtain ⟨_,_⟩ := f_ub _ (ltR hj); unfold sf Numerics.rw; /-> this : 0 ≤ pw j;  left✝ : 0 < Ub (M + j) 0;  right✝ : 0 < Ub (M + j) 4  ⊢ 0 ≤ if k = 0 then (if w = 0 then pw j / (2 * Ub (M + j) 0) else if w = 1 then max (-rc j) 0 else max (rc j) 0) * Ub (M + j) 4 * 131072 else 262144 -/ positivity
  have g0 (w k) {j} (hj : j < NR) : 0 ≤ g w k j := mul_nonneg (s0 w k hj) (exp_pos _).le
  have ge (w) {j} (hj : j < NR) : g w 0 j*g w 1 j*g w 2 j = 9007199254740992*(Numerics.rw w j*χ (M+j) x) := by
    rw [χ, gf_ap _ (u0 (ltR hj)), G.f, nsq]; simp only [g, mul_add, exp_add]; simp [sf, mkG]; generalize rexp _ = a; generalize rexp _ = b; generalize rexp _ = c; /-> a b c : ℝ  ⊢ rw w j * Ub (M + j) 4 * 131072 * a * (262144 * b) * (262144 * c) = 9007199254740992 * (rw w j * (Ub (M + j) 4 * (a * b * c))) -/ ring
  have m3 {a b c d e f : ℝ} (_ : 0 ≤ a ∧ a ≤ d) (_ : 0 ≤ b ∧ b ≤ e) (_ : 0 ≤ c ∧ c ≤ f) : a*b*c ≤ d*e*f := by
    casesm* _ ∧ _; have : 0 ≤ d := by linarith
    --> left✝² : 0 ≤ a;  right✝² : a ≤ d;  left✝¹ : 0 ≤ b;  right✝¹ : b ≤ e;  left✝ : 0 ≤ c;  right✝ : c ≤ f
    have : 0 ≤ e := by linarith
    gcongr
  have U (w) (hw : w < 2) (j) (hj : j < NR) :=
    have q (k) (hk : k < 3) : 0 ≤ g w k j ∧ g w k j ≤ mix (t k) fun s => TU w k (i k+s) j := ⟨g0 w k hj, le_trans (by rw [mix_mul]; exact mul_le_mul_of_nonneg_left ((h k _).2 _ (u0 (ltR hj)).le).2 (s0 w k hj)) (mix_le (ht k) (f_tu j hj w hw k hk _ (hi k)))⟩
    (ge w hj).ge.trans (m3 (q 0 (by simp)) (q 1 (by simp)) (q 2 (by simp)))
  --> U : ∀ w < 2, ∀ j < NR, 9007199254740992 * (rw w j * (χ (M + j)) x) ≤ ((mix (t 0) fun s => ↑(TU w 0 (i 0 + s) j)) * mix (t 1) fun s => ↑(TU w 1 (i 1 + s) j)) * mix (t 2) fun s => ↑(TU w 2 (i 2 + s) j)
  have L (j) (hj : j < NR) :=
    have q (k) (hk : k < 3) : (0 ≤ mix (t k) fun s => TL k (i k+s) j) ∧ mix (t k) (fun s => TL k (i k+s) j) ≤ g 2 k j := ⟨(mix_c _ 0).ge.trans (mix_le (ht k) fun _ _ => Nat.cast_nonneg _), le_trans (mix_le (ht k) (f_tl j hj k hk _ (hi k))) (by rw [mix_mul]; /-> j : ℕ;  hj : j < NR;  k : ℕ;  hk : k < 3  ⊢ sf 2 k j * mix (t k) (cl k (i k) (Ub (M + j) 0) (Ub (M + j) (k + 1))) ≤ g 2 k j -/ exact mul_le_mul_of_nonneg_left ((h k _).2 _ (u0 (ltR hj)).le).1 (s0 2 k hj))⟩
    (m3 (q 0 (by simp)) (q 1 (by simp)) (q 2 (by simp))).trans (ge 2 hj).le
  --> L : ∀ j < NR, (((mix (t 0) fun s => ↑(TL 0 (i 0 + s) j)) * mix (t 1) fun s => ↑(TL 1 (i 1 + s) j)) * mix (t 2) fun s => ↑(TL 2 (i 2 + s) j)) ≤ 9007199254740992 * (rw 2 j * (χ (M + j)) x)
  have lt (k) {s} (hs : s < 2) : i k+s < an k+2 := by have := hi k; /-> this : i k < an k + 1 -/ omega
  have r1 := mix_le (ht 0) fun _ a => mix_le (ht 1) fun _ b => mix_le (ht 2) fun _ c => g_r1 _ (lt 0 a) _ (lt 1 b) _ (lt 2 c)
  --> r1 : (mix (t 0) fun x => mix (t 1) fun x_1 => mix (t 2) fun x_2 => ↑(∑ j ∈ range NR, TU 0 0 (i 0 + x) j * TU 0 1 (i 1 + x_1) j * TU 0 2 (i 2 + x_2) j)) ≤ mix (t 0) fun x => mix (t 1) fun x => mix (t 2) fun x => par 2 * 9007199254740992
  have r2 := mix_le (ht 0) fun _ a => mix_le (ht 1) fun _ b => mix_le (ht 2) fun _ c => g_r2 _ (lt 0 a) _ (lt 1 b) _ (lt 2 c)
  --> r2 : (mix (t 0) fun x => mix (t 1) fun x_1 => mix (t 2) fun x_2 => ↑(∑ j ∈ range NV, TU 1 0 (i 0 + x) j * TU 1 1 (i 1 + x_1) j * TU 1 2 (i 2 + x_2) j)) ≤ mix (t 0) fun x => mix (t 1) fun x_1 => mix (t 2) fun x_2 => (par 0 - 5e-2) * 9007199254740992 + ↑(∑ j ∈ range NR, TL 0 (i 0 + x) j * TL 1 (i 1 + x_1) j * TL 2 (i 2 + x_2) j)
  simp only [Nat.cast_sum, Nat.cast_mul] at r1 r2; mlin at r1 r2
  --> r1 : (∑ i_1 ∈ range NR, ((mix (t 0) fun s => ↑(TU 0 0 (i 0 + s) i_1)) * mix (t 1) fun s => ↑(TU 0 1 (i 1 + s) i_1)) * mix (t 2) fun s => ↑(TU 0 2 (i 2 + s) i_1)) ≤ par 2 * 9007199254740992
  --> r2 : (∑ i_1 ∈ range NV, ((mix (t 0) fun s => ↑(TU 1 0 (i 0 + s) i_1)) * mix (t 1) fun s => ↑(TU 1 1 (i 1 + s) i_1)) * mix (t 2) fun s => ↑(TU 1 2 (i 2 + s) i_1)) ≤ (par 0 - 5e-2) * 9007199254740992 + ∑ i_1 ∈ range NR, ((mix (t 0) fun s => ↑(TL 0 (i 0 + s) i_1)) * mix (t 1) fun s => ↑(TL 1 (i 1 + s) i_1)) * mix (t 2) fun s => ↑(TL 2 (i 2 + s) i_1)
  have a := (sl (U 0 (by simp))).trans r1
  --> a : ∑ i ∈ range NR, 9007199254740992 * (rw 0 i * (χ (M + i)) x) ≤ par 2 * 9007199254740992
  have b := ((sl fun j (hj : j < NV) => U 1 (by simp) j (hj.trans_le f_sz.2)).trans r2).trans (add_le_add le_rfl (sl L))
  --> b : ∑ i ∈ range NV, 9007199254740992 * (rw 1 i * (χ (M + i)) x) ≤ (par 0 - 5e-2) * 9007199254740992 + ∑ i ∈ range NR, 9007199254740992 * (rw 2 i * (χ (M + i)) x)
  simp only [← mul_sum] at a b
  --> a : 9007199254740992 * ∑ i ∈ range NR, rw 0 i * (χ (M + i)) x ≤ par 2 * 9007199254740992
  --> b : 9007199254740992 * ∑ i ∈ range NV, rw 1 i * (χ (M + i)) x ≤ (par 0 - 5e-2) * 9007199254740992 + 9007199254740992 * ∑ i ∈ range NR, rw 2 i * (χ (M + i)) x
  have e : ∑ j ∈ range NR, Numerics.rw 2 j*χ (M+j) x = ∑ j ∈ range NV, Numerics.rw 1 j*χ (M+j) x+Vs x+∑ j ∈ range NR, pw j*χ (M+j) x := by
    rw [Vs, vec_ap, Dd, ← sum_add_distrib, ← s_pad f_sz.2, ← sum_add_distrib]
    --> ⊢ … = ∑ x_1 ∈ range NR, ((if x_1 < NV then rw 1 x_1 * (χ (M + x_1)) x + vv x_1 * (χ (M + x_1)) x else 0) + pw x_1 * (χ (M + x_1)) x)
    refine sr fun j hj => ?_; have := f_pw j hj
    --> j : ℕ;  hj : j < NR;  this : 0 ≤ pw j
    --> ⊢ rw 2 j * (χ (M + j)) x = (if j < NV then rw 1 j * (χ (M + j)) x + vv j * (χ (M + j)) x else 0) + pw j * (χ (M + j)) x
    by_cases h : j < NV <;> simp only [h, if_true, if_false, zero_add, ← add_mul] <;> congr 1 <;> simp [Numerics.rw, rc, h] <;> grind
  constructor
  --> ⊢ ∑ j ∈ range NR, pw j / (2 * Ub (M + j) 0) * (χ (M + j)) x ≤ par 2
  · simp only [Numerics.rw, if_true] at a; /-> a : 9007199254740992 * ∑ i ∈ range NR, pw i / (2 * Ub (M + i) 0) * (χ (M + i)) x ≤ par 2 * 9007199254740992 -/ linarith
  --> ⊢ 0 ≤ par 0 - 5e-2 + Vs x + ∑ j ∈ range NR, pw j * (χ (M + j)) x
  · linarith
lemma rough (r : S1) : 0.05*ip r r ≤ par 2*kin r r+ip (sm Vs r) r+par 0*ip r r+∑ j ∈ range NR, pw j/(Ub (M+j) 4*Numerics.vol (Ub (M+j) 0))*ip (χ (M+j)) r^2 := by
  have a := I1_mono (f := 0) (g := (par 0-0.05)•sm r r+sm (sm Vs r) r+∑ j ∈ range NR, pw j•sm (sm (χ (M+j)) r) r) fun x => by
    --> x : Space
    --> ⊢ 0 x ≤ ((par 0 - 5e-2) • (sm r) r + (sm ((sm Vs) r)) r + ∑ j ∈ range NR, pw j • (sm ((sm (χ (M + j))) r)) r) x
    refine (mul_nonneg (rough_pt x).2 (mul_self_nonneg (r x))).trans_eq ?_; /-> ⊢ (par 0 - 5e-2 + Vs x + ∑ j ∈ range NR, pw j * (χ (M + j)) x) * (r x * r x) = … -/ simp [add_mul, sum_mul, mul_assoc]
  --> a : I1 0 ≤ I1 ((par 0 - 5e-2) • (sm r) r + (sm ((sm Vs) r)) r + ∑ j ∈ range NR, pw j • (sm ((sm (χ (M + j))) r)) r)
  have b (f : S1) := I1_mono (f := ∑ j ∈ range NR, (pw j/(2*Ub (M+j) 0))•sm (sm (χ (M+j)) f) f) (g := par 2•sm f f) fun x => by
    --> f : S1;  x : Space
    --> ⊢ (∑ j ∈ range NR, (pw j / (2 * Ub (M + j) 0)) • (sm ((sm (χ (M + j))) f)) f) x ≤ (par 2 • (sm f) f) x
    simpa [sum_mul, mul_assoc] using mul_le_mul_of_nonneg_right (rough_pt x).1 (mul_self_nonneg (f x))
  --> b : ∀ (f : S1), I1 (∑ j ∈ range NR, (pw j / (2 * Ub (M + j) 0)) • (sm ((sm (χ (M + j))) f)) f) ≤ I1 (par 2 • (sm f) f)
  simp only [map_zero, map_add, map_sum, map_smul, ip_I, smul_eq_mul] at a b
  --> a : 0 ≤ (par 0 - 5e-2) * (ip r) r + (ip ((sm Vs) r)) r + ∑ x ∈ range NR, pw x * (ip ((sm (χ (M + x))) r)) r
  --> b : ∀ (f : S1), ∑ x ∈ range NR, pw x / (2 * Ub (M + x) 0) * (ip ((sm (χ (M + x))) f)) f ≤ par 2 * (ip f) f
  have b := sum_le_sum fun k (_ : k ∈ univ) => b (pd k r)
  --> b : ∑ i, ∑ x ∈ range NR, pw x / (2 * Ub (M + x) 0) * (ip ((sm (χ (M + x))) ((pd i) r))) ((pd i) r) ≤ ∑ i, par 2 * (ip ((pd i) r)) ((pd i) r)
  rw [sum_comm, ← mul_sum, ← kin_def] at b
  --> b : ∑ y ∈ range NR, ∑ x, pw y / (2 * Ub (M + y) 0) * (ip ((sm (χ (M + y))) ((pd x) r))) ((pd x) r) ≤ par 2 * (kin r) r
  have c (j) (hj : j < NR) : pw j*ip (sm (χ (M+j)) r) r ≤ pw j/(Ub (M+j) 4*Numerics.vol (Ub (M+j) 0))*ip (χ (M+j)) r^2+∑ k, pw j/(2*Ub (M+j) 0)*ip (sm (χ (M+j)) (pd k r)) (pd k r) := by
    refine (mul_le_mul_of_nonneg_left (poin (g := mkG (Ub (M+j))) (u0 (ltR hj)) (f_ub _ (ltR hj)).2 r) (f_pw j hj)).trans_eq ?_
    --> ⊢ pw j * ((ip (gs (mkG (Ub (M + j))))) r ^ 2 / (mkG (Ub (M + j))).q + 1 / (2 * (mkG (Ub (M + j))).a) * ∑ k, (ip ((sm (gs (mkG (Ub (M + j))))) ((pd k) r))) ((pd k) r)) = …
    simp only [← mul_sum, χ, gf, mkG, G.q, show Numerics.vol = vol from rfl]; ring
  have c := sl c; rw [sum_add_distrib] at c; /-> c : ∑ i ∈ range NR, pw i * (ip ((sm (χ (M + i))) r)) r ≤ ∑ x ∈ range NR, pw x / (Ub (M + x) 4 * Numerics.vol (Ub (M + x) 0)) * (ip (χ (M + x))) r ^ 2 + ∑ x ∈ range NR, ∑ k, pw x / (2 * Ub (M + x) 0) * (ip ((sm (χ (M + x))) ((pd k) r))) ((pd k) r) -/ linarith
end
section
open Numerics hiding vol fe EE gk Pc
abbrev Qf (n : ℕ) (c : ℕ → ℝ) (A : ℕ → ℕ → ℝ) := Dd n c fun p => Dd n c fun q => A p q
macro "blin" l:(Lean.Parser.Tactic.location)? : tactic => `(tactic| simp only [map_add, map_sub, map_neg, map_smul, LinearMap.add_apply, LinearMap.sub_apply, LinearMap.neg_apply, LinearMap.smul_apply, smul_eq_mul] $(l)?)
lemma resid (n ns : ℕ) (l : ℕ → S1) (c : ℕ → ℝ) (ix : ℕ → ℕ) (F A : ℕ → ℕ → ℝ) {t : ℝ} (t0 : 0 < t) (hi : ∀ s < ns, ix s < NU) (r : S1)
    (hA : ∀ p < n, ∀ q < n, A p q = Cb (l p) (l q)+Dd ns (F · p) fun s => Dd ns (F · q) (fun u => Cb (χ (ix s)) (χ (ix u)))-2*Cb (χ (ix s)) (l q)) :
    2*Dd NU (fun i => ip (χ i) r) (fun i => Dd n c fun p => ∑ s ∈ range ns, if ix s = i then F s p else 0) ≤ 2*ip (vec n c l) r+1/t*Qf n c A+t*kin r r := by
  let w := fun p => vec ns (F · p) fun s => χ (ix s)
  have a : Dd NU (fun i => ip (χ i) r) (fun i => Dd n c fun p => ∑ s ∈ range ns, if ix s = i then F s p else 0) = ip (vec n c w) r := by
    rw [Dd_comm, vL]; /-> ⊢ (Dd n c fun j => Dd NU (fun i => (ip (χ i)) r) fun i => ∑ s ∈ range ns, if ix s = i then F s j else 0) = Dd n c fun i => (ip (w i)) r -/ exact dr fun p _ => by rw [Dd_sym, ← vL, vec_scat hi]
  have b : Qf n c A = Cb (vec n c l) (vec n c l)+(Cb (vec n c w) (vec n c w)-2*Cb (vec n c w) (vec n c l)) := by
    rw [vB, vB, vB]; simp only [← Dd_mul, ← Dd_sub, ← Dd_add]
    --> ⊢ Qf n c A = Dd n c fun i => Dd n c fun i_1 => (Cb (l i)) (l i_1) + ((Cb (w i)) (w i_1) - 2 * (Cb (w i)) (l i_1))
    exact dr fun p hp => dr fun q hq => by rw [hA p hp q hq, vB, vL, Dd_sub, Dd_mul]
  have k := Cb_dual (vec n c w-vec n c l) (t•r); blin at k
  --> k : 2 * (t * ((ip (vec n c w)) r - (ip (vec n c l)) r)) ≤ (Cb (vec n c w)) (vec n c w) - (Cb (vec n c l)) (vec n c w) - ((Cb (vec n c w)) (vec n c l) - (Cb (vec n c l)) (vec n c l)) + t * (t * (kin r) r)
  rw [a, b]; rw [Cb_comm (vec n c l) (vec n c w)] at k; field_simp; /-> k : … ≤ (Cb (vec n c w)) (vec n c w) - (Cb (vec n c w)) (vec n c l) - … + t * (t * (kin r) r)  ⊢ 2 * (ip (vec n c w)) r * t ≤ 2 * (ip (vec n c l)) r * t + ((Cb (vec n c l)) (vec n c l) + ((Cb (vec n c w)) (vec n c w) - 2 * (Cb (vec n c w)) (vec n c l))) + t ^ 2 * (kin r) r -/ linarith
variable [Fact Facts]
lemma Dm_eq {i j} (h : i < NU) (k : j < NU) : Dm i j = Cb (χ i) (χ j) := gf_co (Ub i) (Ub j) (u0 h) (u0 k)
lemma Km_eq {i j} (h : i < M) (k : j < M) : Km i j = kin (χ i) (χ j) := gf_ki (Ub i) (Ub j) (u0 (ltU h)) (u0 (ltU k))
lemma Vp_eq {j p} (h : j < NV) (k : p < M) : 0 < Vp j p 0 ∧ gf (Vp j p) = sm (χ (M+j)) (χ p) := ⟨add_pos (u0 (ltV h)) (u0 (ltU k)), gf_mu _ _ (u0 (ltV h)) (u0 (ltU k))⟩
lemma Zp_eq {j p} (h : j < NF) (k : p < NX) : 0 < Zp j p 0 ∧ gf (Zp j p) = sm (ff j) (χ p) := ⟨add_pos (ff0 (ltE h)) (u0 (ltU (ltM k))), gf_mu _ _ (ff0 (ltE h)) (u0 (ltU (ltM k)))⟩
lemma mxm {α} {f g : ℕ → ℕ → α} {n} (s : ∀ p q, g p q = g q p) (h : ∀ p < n, ∀ q < n, q ≤ p → f p q = g p q) {p q} (a : p < n) (b : q < n) : f (max p q) (min p q) = g p q := by
  rcases le_total p q with e|e <;> simp [e, h, a, b, s q p]
lemma resV (c : ℕ → ℝ) (r : S1) : 2*Dd NU (fun i => ip (χ i) r) (fun i => Dd M c (FV i)) ≤ 2*ip (sm Vs (vec M c χ)) r+Qf M c VR+(∑ b ∈ range VB, tv b)*kin r r := by
  let l (b p : ℕ) : S1 := ∑ j ∈ range NV, if vb j = b then vv j•gf (Vp j p) else 0
  have x (b q) (hq : q < M) (g : ℕ → ℝ) (g0 : 0 < g 0) : (∑ j ∈ range NV, if vb j = b then vv j*cof (cgf g) (cgf (Vp j q)) else 0)/p4 = Cb (gf g) (l b q) := by
    rw [sum_div, map_sum]; refine sr fun j hj => ?_; /-> j : ℕ;  hj : j < NV  ⊢ (if vb j = b then vv j * cof (cgf g) (cgf (Vp j q)) else 0) / p4 = (Cb (gf g)) (if vb j = b then vv j • gf (Vp j q) else 0) -/ split_ifs <;> simp [mul_div_assoc, gf_co _ _ g0 (Vp_eq hj hq).1]
  have k := sl fun b hb => resid M VS (l b) c (vi b) (vF b) (fun p q => VG b (max p q) (min p q)+∑ s ∈ range VS, vF b s p*VX b q s) (f_vi b hb).1 (f_vi b hb).2 r fun p hp q hq => by
    --> b : ℕ;  hb : b < VB;  p : ℕ;  hp : p < M;  q : ℕ;  hq : q < M
    --> ⊢ VG b (max p q) (min p q) + ∑ s ∈ range VS, vF b s p * VX b q s = (Cb (l b p)) (l b q) + Dd VS (fun x => vF b x p) fun s => (Dd VS (fun x => vF b x q) fun u => (Cb (χ (vi b s))) (χ (vi b u))) - 2 * (Cb (χ (vi b s))) (l b q)
    have v := (f_vi b hb).2
    --> v : ∀ s < VS, vi b s < NU
    refine congrArg₂ _ (mxm (g := fun p q => Cb (l b p) (l b q)) (fun _ _ => Cb_comm ..) (fun p hp q hq e => ?_) hp hq) (dr fun s hs => congrArg₂ (·-2*·) (dr fun t ht => Dm_eq (v s hs) (v t ht)) (x b q hq _ (u0 (v s hs))))
    --> hp✝ : p✝ < M;  hq✝ : q✝ < M;  e : q ≤ p  ⊢ VG b p q = (Cb (l b p)) (l b q)
    rw [VG, if_pos e, sum_div, map_sum Cb, LinearMap.sum_apply]; refine sr fun j hj => ?_
    --> j : ℕ;  hj : j < NV
    --> ⊢ (if vb j = b then vv j * ∑ j_1 ∈ range NV, if vb j_1 = b then vv j_1 * co (Vc p j 0) (Vc p j 1) (Vc p j 2) (Vc p j 3) (Vc p j 4) (Vc q j_1 0) (Vc q j_1 1) (Vc q j_1 2) (Vc q j_1 3) (Vc q j_1 4) else 0 else 0) / p4 = (Cb (if vb j = b then vv j • gf (Vp j p) else 0)) (l b q)
    split_ifs; swap; /-> h✝ : ¬vb j = b  ⊢ 0 / p4 = (Cb 0) (l b q) -/ simp
    --> h✝ : vb j = b  ⊢ (vv j * …) / p4 = (Cb (vv j • gf (Vp j p))) (l b q)
    blin; rw [mul_div_assoc, ← x b q hq _ (Vp_eq hj hp).1]; /-> ⊢ vv j * ((∑ j_1 ∈ range NV, …) / p4) = vv j * ((∑ j_1 ∈ range NV, if vb j_1 = b then vv j_1 * cof (cgf (Vp j p)) (cgf (Vp j_1 q)) else 0) / p4) -/ rfl
  --> k : (∑ i ∈ range VB, 2 * Dd NU (fun i => (ip (χ i)) r) fun i_1 => Dd M c fun p => ∑ s ∈ range VS, if vi i s = i_1 then vF i s p else 0) ≤ ∑ i ∈ range VB, ((2 * (ip (vec M c (l i))) r + 1 / tv i * Qf M c fun p q => VG i (max p q) (min p q) + ∑ s ∈ range VS, vF i s p * VX i q s) + tv i * (kin r) r)
  have e : sm Vs (vec M c χ) = ∑ b ∈ range VB, vec M c (l b) := by
    rw [vS]; unfold vec; rw [sum_comm]; refine sr fun p hp => ?_
    --> p : ℕ;  hp : p < M  ⊢ c p • (fun i => (sm Vs) (χ i)) p = ∑ x ∈ range VB, c p • l x p
    rw [← smul_sum, s_scat fun j h => (f_uc j h).2]; dsimp only; rw [Vs, vS']; congr 1; /-> ⊢ (vec NV vv fun i => (sm (χ (M + i))) (χ p)) = ∑ s ∈ range NV, vv s • gf (Vp s p) -/ exact sr fun j hj => by rw [(Vp_eq hj hp).2]
  unfold FV VR; simp only [Qf, Dd_sum _ VB, Dd_mul, e, map_sum, LinearMap.sum_apply]
  --> ⊢ (2 * ∑ j ∈ range VB, Dd NU (fun i => (ip (χ i)) r) fun i => Dd M c fun i_1 => ∑ s ∈ range VS, if vi j s = i then vF j s i_1 else 0) ≤ (2 * ∑ d ∈ range VB, (ip (vec M c (l d))) r + ∑ i ∈ range VB, 1 / tv i * Dd M c fun i_1 => Dd M c fun i_2 => VG i (max i_1 i_2) (min i_1 i_2) + ∑ s ∈ range VS, vF i s i_1 * VX i i_2 s) + (∑ b ∈ range VB, tv b) * (kin r) r
  simpa only [sum_add_distrib, ← mul_sum, ← sum_mul] using k
lemma zf_eq {n} (h : n < NF) (a) : zf n a = vec NX (zl n a) fun p => gf (Zp n p) := by rw [zf, vS]; /-> ⊢ (vec NX (zl n a) fun i => (sm (ff n)) (χ i)) = vec NX (zl n a) fun p => gf (Zp n p) -/ exact sr fun p hp => by simp only [(Zp_eq h hp).2]
lemma resZ (c : ℕ → ℝ) (r : S1) : 2*Dd NU (fun i => ip (χ i) r) (fun i => Dd NX c (FZ i)) ≤ 2*ip (vec NX c ζ) r+Qf NX c ZR+(∑ b ∈ range NB, tz b)*kin r r := by
  let l (b p : ℕ) : S1 := ∑ n ∈ range BS, vec 18 (zr (b*BS+n) · p) (zf (b*BS+n))
  have k := sl fun b hb => resid NX NS (l b) c (zi b) (zF b) (fun p q => ∑ n ∈ range BS, ∑ a ∈ range 18, zr (b*BS+n) a p*H3 b q n a+∑ s ∈ range NS, zF b s p*ZX b q s) (f_zi b hb).1 (f_zi b hb).2 r fun p hp q hq => by
    --> b : ℕ;  hb : b < NB;  p : ℕ;  hp : p < NX;  q : ℕ;  hq : q < NX
    --> ⊢ ∑ n ∈ range BS, ∑ a ∈ range 18, zr (b * BS + n) a p * H3 b q n a + ∑ s ∈ range NS, zF b s p * ZX b q s = (Cb (l b p)) (l b q) + Dd NS (fun x => zF b x p) fun s => (Dd NS (fun x => zF b x q) fun u => (Cb (χ (zi b s))) (χ (zi b u))) - 2 * (Cb (χ (zi b s))) (l b q)
    have v := (f_zi b hb).2
    --> v : ∀ s < NS, zi b s < NU
    have lt {n} (h : n < BS) : b*BS+n < NF := by unfold NF; /-> ⊢ b * BS + n < NB * BS -/ nlinarith
    have h2 {n o} (hn : n < BS) (ho : o < BS) (e : o ≤ n) (a c) : H2 b n o a c = Cb (zf (b*BS+n) a) (zf (b*BS+o) c) := by
      rw [zf_eq (lt hn), zf_eq (lt ho), H2]; simp only [H1, EZ, if_pos e, sum_div, mul_div_assoc]
      exact vB' fun p hp q hq => gf_co (Zp _ p) (Zp _ q) (Zp_eq (lt hn) hp).1 (Zp_eq (lt ho) hq).1
    refine congrArg₂ _ ?_ (dr fun s hs => congrArg₂ (·-2*·) (dr fun t ht => Dm_eq (v s hs) (v t ht)) ?_)
    --> ⊢ ∑ n ∈ range BS, ∑ a ∈ range 18, zr (b * BS + n) a p * H3 b q n a = (Cb (l b p)) (l b q)
    · rw [map_sum Cb, LinearMap.sum_apply]; refine sr fun n hn => ?_; rw [vL]; refine dr fun a _ => ?_
      --> n : ℕ;  hn : n < BS;  a : ℕ;  x✝ : a < 18  ⊢ H3 b q n a = (Cb (zf (b * BS + n) a)) (l b q)
      rw [map_sum]; refine sr fun o ho => ?_; rw [vR]; refine dr fun c _ => ?_
      --> o : ℕ;  ho : o < BS;  c : ℕ;  x✝ : c < 18
      --> ⊢ (if o ≤ n then H2 b n o a c else H2 b o n c a) = (Cb (zf (b * BS + n) a)) (zf (b * BS + o) c)
      split_ifs with e; exact h2 hn ho e a c; /-> e : ¬o ≤ n  ⊢ H2 b o n c a = (Cb (zf (b * BS + n) a)) (zf (b * BS + o) c) -/ rw [h2 ho hn (by omega), Cb_comm]
    --> s : ℕ;  hs : s < NS
    --> ⊢ ∑ n ∈ range BS, ∑ a ∈ range 18, zr (b * BS + n) a q * C2 b s n a = (Cb (χ (zi b s))) (l b q)
    · rw [map_sum]; refine sr fun n hn => ?_; rw [vR]; refine dr fun a _ => ?_
      --> n : ℕ;  hn : n < BS;  a : ℕ;  x✝ : a < 18  ⊢ C2 b s n a = (Cb (χ (zi b s))) (zf (b * BS + n) a)
      rw [zf_eq (lt hn), vR]; /-> ⊢ C2 b s n a = Dd NX (zl (b * BS + n) a) fun i => (Cb (χ (zi b s))) (gf (Zp (b * BS + n) i)) -/ exact dr fun p hp => gf_co (Ub _) (Zp _ p) (u0 (v s hs)) (Zp_eq (lt hn) hp).1
  --> k : (∑ i ∈ range NB, 2 * Dd NU (fun i => (ip (χ i)) r) fun i_1 => Dd NX c fun p => ∑ s ∈ range NS, if zi i s = i_1 then zF i s p else 0) ≤ ∑ i ∈ range NB, ((2 * (ip (vec NX c (l i))) r + 1 / tz i * Qf NX c fun p q => ∑ n ∈ range BS, ∑ a ∈ range 18, zr (i * BS + n) a p * H3 i q n a + ∑ s ∈ range NS, zF i s p * ZX i q s) + tz i * (kin r) r)
  have e : vec NX c ζ = ∑ b ∈ range NB, vec NX c (l b) := by
    unfold vec; rw [sum_comm]; refine sr fun p hp => ?_; /-> p : ℕ;  hp : p < NX  ⊢ c p • ζ p = ∑ x ∈ range NB, c p • l x p -/ rw [← smul_sum, ζ, NF, s_blk]
  unfold FZ ZR; simp only [Qf, Dd_sum _ NB, Dd_mul, e, map_sum, LinearMap.sum_apply]
  --> ⊢ (2 * ∑ j ∈ range NB, Dd NU (fun i => (ip (χ i)) r) fun i => Dd NX c fun i_1 => ∑ s ∈ range NS, if zi j s = i then zF j s i_1 else 0) ≤ (2 * ∑ d ∈ range NB, (ip (vec NX c (l d))) r + ∑ i ∈ range NB, 1 / tz i * Dd NX c fun i_1 => Dd NX c fun i_2 => ∑ n ∈ range BS, ∑ a ∈ range 18, zr (i * BS + n) a i_1 * H3 i i_2 n a + ∑ s ∈ range NS, zF i s i_1 * ZX i i_2 s) + (∑ b ∈ range NB, tz b) * (kin r) r
  simpa only [sum_add_distrib, ← mul_sum, ← sum_mul] using k
lemma Zt_eq {q} (h : q < M) (p) : Zt p q = ip (χ q) (ζ p) := by
  rw [ζ, map_sum]; refine sr fun n hn => ?_; rw [vR]; refine dr fun a _ => ?_
  --> n : ℕ;  hn : n < NF;  a : ℕ;  x✝ : a < 18  ⊢ O2 q n a = (ip (χ q)) (zf n a)
  rw [zf_eq hn, vR]; /-> ⊢ O2 q n a = Dd NX (zl n a) fun i => (ip (χ q)) (gf (Zp n i)) -/ exact dr fun p hp => gf_ip (Ub _) (Zp _ p) (u0 (ltU h)) (Zp_eq hn hp).1
lemma bessel (r : S1) : ∑ k ∈ range 80, ip (vec M (bk k) χ) r*ip (vec M (bk k) χ) r ≤ ip r r := by
  let b := fun k => vec M (bk k) χ
  let x := fun k => ip (b k) r
  have h := psd_one f_bk x
  --> h : (Dd 80 x fun i => Dd 80 x fun j => ∑ p ∈ range M, bk i p * Sb j p) ≤ Dd 80 x x
  rw [vB' (B := ip) (f := b) (g := b) fun k _ l _ => by exact vB' fun p hp q hq => SU_eq (ltU hp) hq] at h
  --> h : (ip (vec 80 x b)) (vec 80 x b) ≤ Dd 80 x x
  have k := ip_nn (r-vec 80 x b); blin at k; rw [ip_comm r (vec ..), vL _ _ _ _ r] at k
  --> k : 0 ≤ ((ip r) r - Dd 80 x fun i => (ip (b i)) r) - ((Dd 80 x fun i => (ip (b i)) r) - (ip (vec 80 x b)) (vec 80 x b))
  change Dd 80 x x ≤ _; /-> ⊢ Dd 80 x x ≤ (ip r) r -/ linarith
lemma Dt_le (r : S1) (d) (o : ∀ p < M, kin (χ p) r = 0) (h : ∀ i < NU, Dd NU d (Dt i) = ip (χ i) r) : Qf NU d Dt ≤ kin r r := by
  let g := fun i => vec M (Gk · i) χ
  have a : Qf NU d Dt = ip (vec NU d χ) r := by rw [vL]; /-> ⊢ Qf NU d Dt = Dd NU d fun i => (ip (χ i)) r -/ exact dr h
  have b : Qf NU d D0 ≤ Qf NU d Dt := by
    unfold Qf Dt; dlin; rw [Dd_comm NU NU d d fun p q => D0 q p]
    --> ⊢ (Dd NU d fun p => Dd NU d fun q => D0 p q) ≤ 1 / 2 * ((Dd NU d fun i => Dd NU d (D0 i)) + Dd NU d fun j => Dd NU d fun i => D0 j i) + Dd NU d fun i => Dd NU d fun i_1 => if i = i_1 then 1e-9 * Dm i i else 0
    have : 0 ≤ Dd NU d fun p => Dd NU d fun q => if p = q then 0.000000001*Dm p p else 0 := sum_nonneg fun p hp => by
      --> p : ℕ;  hp : p ∈ range NU
      --> ⊢ 0 ≤ d p * (fun p => Dd NU d fun q => if p = q then 1e-9 * Dm p p else 0) p
      rw [mem_range] at hp; dsimp only; rw [Dd_del hp, Dm_eq hp hp]; /-> hp : p < NU  ⊢ 0 ≤ d p * (1e-9 * (Cb (χ p)) (χ p) * d p) -/ nlinarith [mul_nonneg (Cb_nn (χ p)) (sq_nonneg (d p))]
    linarith
  have c : Qf NU d D0 = Cb (vec NU d χ) (vec NU d χ)+(kin (vec NU d g) (vec NU d g)-2*ip (vec NU d g) (vec NU d χ)) := by
    rw [vB, vB, vB]; simp only [← Dd_mul, ← Dd_sub, ← Dd_add]
    --> ⊢ Qf NU d D0 = Dd NU d fun i => Dd NU d fun i_1 => (Cb (χ i)) (χ i_1) + ((kin (g i)) (g i_1) - 2 * (ip (g i)) (χ i_1))
    refine dr fun i hi => dr fun j hj => congrArg₂ _ (Dm_eq hi hj) ?_
    --> i : ℕ;  hi : i < NU;  j : ℕ;  hj : j < NU
    --> ⊢ ∑ p ∈ range M, Gk p i * GX j p = (kin (g i)) (g j) - 2 * (ip (g i)) (χ j)
    rw [vB, vL, ← Dd_mul, ← Dd_sub]
    --> ⊢ ∑ p ∈ range M, Gk p i * GX j p = Dd M (fun x => Gk x i) fun i => (Dd M (fun x => Gk x j) fun j => (kin (χ i)) (χ j)) - 2 * (ip (χ i)) (χ j)
    exact dr fun p hp => congrArg₂ (·-2*·) (dr fun q hq => Km_eq hp hq) ((SU_eq hj hp).trans (ip_comm ..))
  have z : kin (vec NU d g) r = 0 := by simp +contextual only [vL, g, o, Dd_zero]
  have k := Cb_dual (vec NU d χ) (r+vec NU d g); blin at k
  --> k : 2 * ((ip (vec NU d χ)) r + (ip (vec NU d χ)) (vec NU d g)) ≤ (Cb (vec NU d χ)) (vec NU d χ) + ((kin r) r + (kin (vec NU d g)) r + ((kin r) (vec NU d g) + (kin (vec NU d g)) (vec NU d g)))
  linarith [kin_comm r (vec NU d g), ip_comm (vec NU d g) (vec NU d χ)]
lemma Dd_spl (n m : ℕ) (c f g : ℕ → ℝ) : Dd (n+m) c (fun i => if i < n then f i else g i) = Dd n c f+Dd m (fun i => c (n+i)) fun i => g (n+i) := by
  rw [Dd, sum_range_add]; /-> ⊢ ((∑ x ∈ range n, c x * if x < n then f x else g x) + ∑ x ∈ range m, c (n + x) * if n + x < n then f (n + x) else g (n + x)) = … -/ congr 1 <;> exact sr fun i h => by simp [h]
lemma Dd_pad {n m} (h : m ≤ n) (c f : ℕ → ℝ) : Dd n c (fun i => if i < m then f i else 0) = Dd m c f := by simp only [Dd, mul_ite, mul_zero, s_pad h]
lemma final (c d m k u e : ℕ → ℝ) (hm : ∀ i < NU, Dd NU d (Wm · i) = m i) (hk : ∀ p < M, Dd NU d (Ke · p) = k p) (hu : ∀ p < M, Dd M c (SU p)+m p = u p) (he : ∀ p, Dd NU d (Ee · p) = e p) :
    0 ≤ Qf M c Am+2*0.49992*Dd M c k+Qf M u Ku+2*Dd M c (fun p => Dd NX u (Zt · p))+2*Dd NU m (fun i => Dd M c (FV i))+2*Dd NU m (fun i => Dd NX u (FZ i))+2*par 0*Dd M c m
      +0.05*∑ l ∈ range 80, Dd M (bk l) m*Dd M (bk l) m-∑ j ∈ range NR, pw j/(Ub (M+j) 4*Numerics.vol (Ub (M+j) 0))*m (M+j)^2+par 1*(Qf NU d Dt+Dd M e k) := by
  let z := fun j => if j < M then c j else d (j-M)
  have sp (f g : ℕ → ℝ) : Dd NZ z (fun j => if j < M then f j else g j) = Dd M c f+Dd NU d fun j => g (M+j) := by
    rw [NZ, Dd_spl]; /-> ⊢ (Dd M z f + Dd NU (fun i => z (M + i)) fun i => g (M + i)) = Dd M c f + Dd NU d fun j => g (M + j) -/ congr 1 <;> exact sr fun i h => by simp [z, h]
  have a1 (i) (h : i < NU) : Dd NZ z (Mz · i) = m i := by simp [Mz, sp, Dd_zero, hm i h]
  have a1' (i) (h : i < M) := a1 i (ltU h)
  --> a1' : ∀ i < M, (Dd NZ z fun x => Mz x i) = m i
  have a2 (i) (h : i < M) : Dd NZ z (Kz · i) = k i := by simp [Kz, sp, Dd_zero, hk i h]
  have a3 (i) (h : i < M) : Dd NZ z (Uz · i) = u i := by simp [Uz, Dd_add, sp, Dd_zero, a1' i h, hu i h]
  have mv {n} {A : ℕ → ℕ → ℝ} {v : ℕ → ℝ} (h : ∀ i < n, Dd NZ z (A · i) = v i) (b : ℕ → ℝ) : Dd NZ z (fun j => ∑ q ∈ range n, b q*A j q) = Dd n b v := (Dd_comm ..).trans (dr h)
  have a3' (i) (h : i < NX) := a3 i (ltM h)
  --> a3' : ∀ i < NX, (Dd NZ z fun x => Uz x i) = u i
  have a4 (i) : Dd NZ z (KU · i) = Dd M u (Ku i) := (mv a3 _).trans (Dd_sym ..)
  have a5 (i) : Dd NZ z (Bz · i) = Dd M (bk i) m := mv a1' _
  have a6 (i) (h : i < M) : Dd NZ z (Cz · i) = c i := by simp [Dd, Cz, NZ, Nat.lt_add_right _ h, z, h]
  have a7 (i) (h : i < NU) : Dd NZ z (Rm · i) = 2*Dd M c (FV i)+2*Dd NX u (FZ i)+if i < M then Dd M u (Ku i)+2*par 0*c i+0.05*∑ l ∈ range 80, bk l i*Dd M (bk l) m else -(pw (i-M)/(Ub i 4*Numerics.vol (Ub i 0)))*m i := by
    simp only [Rm, Dd_add, Dd_mul, mv a3', sp, Dd_zero, add_zero, Dd_sym NX u]; dlin; simp +contextual only [a4, a5, a6, a1 i h]
  have a8 (p) (h : p < M) : Dd NZ z (Rc · p) = Dd M c (Am p)+2*0.49992*k p+∑ q ∈ range M, SU q p*Dd M u (Ku q)+2*Dd NX u (Zt · p) := by
    simp only [Rc, Dd_add, Dd_mul, mv a3', sp, Dd_zero, add_zero, Dd_sym NX u, a2 p h]; dlin; /-> ⊢ (Dd M c (Am p) + 2 * 0.49992 * k p + ∑ i ∈ range M, SU i p * Dd NZ z fun i_1 => KU i_1 i) + 2 * Dd NX (fun q => Zt q p) u = … + 2 * Dd NX (fun q => Zt q p) u -/ simp only [a4]
  have a9 : Dd NU d (fun i => Dd NZ z (Rd i)) = Dd NU m (fun i => Dd NZ z (Rm · i))+par 1*(Qf NU d Dt+Dd M e k) := by
    unfold Rd; simp only [Dd_add, Dd_mul, sp, Nat.add_sub_cancel_left]; dlin; simp +contextual only [hm, he, hk, zero_add]; /-> ⊢ (∑ i ∈ range NU, m i * Dd NZ z fun i_1 => Rm i_1 i) + par 1 * ((Dd NU d fun i => Dd NU d (Dt i)) + ∑ i ∈ range M, e i * k i) = … -/ rfl
  have h := psd_D f_fin z
  --> h : 0 ≤ Dd NZ z fun i => Dd NZ z fun j => if i < M then Rc j i else Rd (i - M) j
  simp only [Dd_if] at h; rw [sp] at h; simp only [Nat.add_sub_cancel_left] at h
  --> h : 0 ≤ (Dd M c fun i => Dd NZ z fun i_1 => Rc i_1 i) + Dd NU d fun i => Dd NZ z fun i_1 => Rd i i_1
  rw [a9, dr a7, dr a8] at h; simp only [Dd_add, Dd_mul, show ∀ c f g, Dd NU c _ = _ from Dd_spl M NR, Nat.add_sub_cancel_left, Dd_sum, Dd_mur, Dd_sym M m c, Dd_sym M m (bk _)] at h
  have b1 : Qf M u Ku = ∑ q ∈ range M, Dd M c (SU q)*Dd M u (Ku q)+Dd M m fun q => Dd M u (Ku q) := by
    rw [Dd.eq_1 M m, ← sum_add_distrib]; /-> ⊢ Qf M u Ku = ∑ x ∈ range M, (Dd M c (SU x) * Dd M u (Ku x) + m x * Dd M u (Ku x)) -/ exact sr fun q hq => by rw [← hu q hq, add_mul]
  have b2 : Dd NR (fun j => m (M+j)) (fun j => -(pw j/(Ub (M+j) 4*Numerics.vol (Ub (M+j) 0)))*m (M+j)) = -∑ j ∈ range NR, pw j/(Ub (M+j) 4*Numerics.vol (Ub (M+j) 0))*m (M+j)^2 := by
    rw [← sum_neg_distrib]; /-> ⊢ … = ∑ x ∈ range NR, -(pw x / (Ub (M + x) 4 * Numerics.vol (Ub (M + x) 0)) * m (M + x) ^ 2) -/ exact sr fun _ _ => by ring
  unfold Qf at *; linarith
lemma onebody (φ : S1) : 0 ≤ 0.49992*kin φ φ+ip (sm Vs φ) φ+par 0*ip φ φ+Qf M (fun p => ip (χ p) φ) KT+2*Dd NX (fun p => ip (χ p) φ) fun p => ip (ζ p) φ := by
  obtain ⟨c0,h0⟩ := psd_sur f_kp (by norm_num) fun p => kin (χ p) φ
  --> c0 : ℕ → ℝ;  h0 : ∀ i < M, Dd M c0 (Km i) = (kin (χ i)) φ
  obtain ⟨r0,e0⟩ : ∃ r, r = φ-vec M c0 χ := ⟨_,rfl⟩
  have o (p) (h : p < M) : kin (χ p) r0 = 0 := by rw [e0, map_sub, vR, ← h0 p h, sub_eq_zero]; /-> ⊢ Dd M c0 (Km p) = Dd M c0 fun i => (kin (χ p)) (χ i) -/ exact dr fun q => Km_eq h
  obtain ⟨d,hd⟩ := psd_sur f_dp (by norm_num) fun i => ip (χ i) r0
  --> d : ℕ → ℝ;  hd : ∀ i < NU, Dd NU d (Dt i) = (ip (χ i)) r0
  have b1 := Dt_le r0 d o hd
  --> b1 : Qf NU d Dt ≤ (kin r0) r0
  obtain ⟨e,he⟩ : ∃ e : ℕ → ℝ, ∀ p, Dd NU d (Ee · p) = e p := ⟨_,fun _ => rfl⟩
  obtain ⟨r,hr⟩ : ∃ r, r = r0+vec M e χ := ⟨_,rfl⟩
  obtain ⟨c,hc⟩ : ∃ c, φ = vec M c χ+r := ⟨c0-e, by simp [hr, e0, vec, sub_smul]⟩
  have oe : kin (vec M e χ) r0 = 0 := by rw [vL, dr o, Dd_zero]
  have b2 : kin r r = kin r0 r0+kin (vec M e χ) r := by rw [hr]; blin; /-> ⊢ (kin r0) r0 + (kin (vec M e χ)) r0 + ((kin r0) (vec M e χ) + (kin (vec M e χ)) (vec M e χ)) = (kin r0) r0 + ((kin (vec M e χ)) r0 + (kin (vec M e χ)) (vec M e χ)) -/ linarith [kin_comm r0 (vec M e χ)]
  have h := final c d (fun i => ip (χ i) r) (fun i => kin (χ i) r) (fun i => ip (χ i) φ) e
    (fun i h => by
      --> i : ℕ;  h : i < NU  ⊢ (Dd NU d fun x => Wm x i) = (ip (χ i)) r
      unfold Wm; dlin; rw [hr, map_add, vR, ← hd i h]; congr 1
      --> ⊢ (Dd NU d fun i_1 => Dt i_1 i) = Dd NU d (Dt i)
      · exact dr fun j _ => by by_cases e : i = j; rw [e]; /-> he : ∀ (p : ℕ), (Dd NU d fun x => Ee x p) = e✝ p;  hr : r = r0 + vec M e✝ χ;  oe : (kin (vec M e✝ χ)) r0 = 0;  b2 : (kin r) r = (kin r0) r0 + (kin (vec M e✝ χ)) r;  j : ℕ;  x✝ : j < NU;  e : ¬i = j  ⊢ Dt j i = Dt i j -/ simp only [Dt, if_neg e, if_neg (Ne.symm e), add_comm]
      --> ⊢ (∑ i_1 ∈ range M, SU i i_1 * Dd NU d fun i => Ee i i_1) = Dd M e fun i_1 => (ip (χ i)) (χ i_1)
      · exact sr fun p hp => by rw [he, SU_eq h hp, mul_comm])
    (fun i h => by unfold Ke; dlin; rw [hr, map_add, vR, o i h, zero_add]; /-> i : ℕ;  h : i < M  ⊢ (∑ i_1 ∈ range M, Km i i_1 * Dd NU d fun i => Ee i i_1) = Dd M e fun i_1 => (kin (χ i)) (χ i_1) -/ exact sr fun p hp => by rw [he, Km_eq h hp, mul_comm])
    (fun i h => by rw [hc, map_add, vR, dr fun p => SU_eq (ltU h)]) he
  generalize (fun i => ip (χ i) φ) = u at h ⊢
  --> u : ℕ → ℝ  ⊢ 0 ≤ … + Qf M u KT + 2 * Dd NX u fun p => (ip (ζ p)) φ
  have c1 : Qf M c Am = 0.49992*kin (vec M c χ) (vec M c χ)+ip (sm Vs (vec M c χ)) (vec M c χ)+par 0*ip (vec M c χ) (vec M c χ)-Qf M c VR := by
    rw [vS, vB, vB, vB]; simp only [Qf, ← Dd_mul, ← Dd_sub, ← Dd_add]
    --> ⊢ (Dd M c fun p => Dd M c fun q => Am p q) = Dd M c fun i => Dd M c fun i_1 => 0.49992 * (kin (χ i)) (χ i_1) + (ip ((sm Vs) (χ i))) (χ i_1) + par 0 * (ip (χ i)) (χ i_1) - VR i i_1
    refine dr fun p hp => dr fun q hq => ?_
    --> p : ℕ;  hp : p < M;  q : ℕ;  hq : q < M
    --> ⊢ Am p q = 0.49992 * (kin (χ p)) (χ q) + (ip ((sm Vs) (χ p))) (χ q) + par 0 * (ip (χ p)) (χ q) - VR p q
    rw [Am, Km_eq hp hq, SU_eq (ltU hp) hq, mxm (f := Vm) (g := fun p q => ip (sm Vs (χ p)) (χ q)) (fun _ _ => ip_sm ..) (fun p hp q hq e => ?_) hp hq]
    --> he : ∀ (p : ℕ), (Dd NU d fun x => Ee x p) = e✝ p;  hr : r = r0 + vec M e✝ χ
    --> oe : (kin (vec M e✝ χ)) r0 = 0;  b2 : (kin r) r = (kin r0) r0 + (kin (vec M e✝ χ)) r;  hp✝ : p✝ < M
    --> hq✝ : q✝ < M;  e : q ≤ p  ⊢ Vm p q = (ip ((sm Vs) (χ p))) (χ q)
    rw [Vm, if_pos e, Vs, vS', vL]; /-> ⊢ ∑ j ∈ range NV, vv j * ov (Vp j p 0) (Vp j p 1) (Vp j p 2) (Vp j p 3) (Vp j p 4) (Ub q 0) (Ub q 1) (Ub q 2) (Ub q 3) (Ub q 4) = Dd NV vv fun i => (ip ((sm (χ (M + i))) (χ p))) (χ q) -/ exact dr fun j hj => by rw [← (Vp_eq hj hp).2]; /-> j : ℕ;  hj : j < NV  ⊢ … = (ip (gf (Vp j p))) (χ q) -/ exact gf_ip _ _ (Vp_eq hj hp).1 (u0 (ltU hq))
  have c2 : Qf M u Ku = Qf M u KT-Qf NX u ZR := by simp only [Qf, Ku, Dd_sub, ite_and, Dd_if, Dd_zero, Dd_pad f_sz.1]
  rw [c1, c2, vB' (B := ip) (A := fun p q => Zt q p) (f := χ) (g := ζ) fun p hp q _ => Zt_eq hp q] at h
  have v := resV c r; have z := resZ u r
  --> v : (2 * Dd NU (fun i => (ip (χ i)) r) fun i => Dd M c (FV i)) ≤ 2 * (ip ((sm Vs) (vec M c χ))) r + Qf M c VR + (∑ b ∈ range VB, tv b) * (kin r) r
  --> z : (2 * Dd NU (fun i => (ip (χ i)) r) fun i => Dd NX u (FZ i)) ≤ 2 * (ip (vec NX u ζ)) r + Qf NX u ZR + (∑ b ∈ range NB, tz b) * (kin r) r
  generalize Dd NU (fun i => ip (χ i) r) = D at h v z
  --> D : (ℕ → ℝ) → ℝ;  v : (2 * D fun i => Dd M c (FV i)) ≤ …
  --> z : (2 * D fun i => Dd NX u (FZ i)) ≤ 2 * (ip (vec NX u ζ)) r + Qf NX u ZR + (∑ b ∈ range NB, tz b) * (kin r) r
  simp only [← vL] at h ⊢
  --> ⊢ 0 ≤ 0.49992 * (kin φ) φ + (ip ((sm Vs) φ)) φ + par 0 * (ip φ) φ + Qf M u KT + 2 * (ip (vec NX u ζ)) φ
  have t := mul_le_mul_of_nonneg_right f_tt.2 (kin_nn r)
  --> t : (par 1 + par 2 + ∑ b ∈ range VB, tv b + ∑ b ∈ range NB, tz b) * (kin r) r ≤ 0.49992 * (kin r) r
  have b1 := mul_le_mul_of_nonneg_left b1 f_tt.1
  --> b1 : par 1 * Qf NU d Dt ≤ par 1 * (kin r0) r0
  have b2 := congrArg (par 1*·) b2
  --> b2 : par 1 * (kin r) r = par 1 * ((kin r0) r0 + (kin (vec M e χ)) r)
  rw [hc]; generalize vec M c χ = f at *; blin
  --> f : S1;  hc : φ = f + r
  --> c1 : Qf M c Am = 0.49992 * (kin f) f + (ip ((sm Vs) f)) f + par 0 * (ip f) f - Qf M c VR
  --> v : (2 * D fun i => Dd M c (FV i)) ≤ 2 * (ip ((sm Vs) f)) r + Qf M c VR + (∑ b ∈ range VB, tv b) * (kin r) r
  --> ⊢ 0 ≤ 0.49992 * ((kin f) f + (kin r) f + ((kin f) r + (kin r) r)) + ((ip ((sm Vs) f)) f + (ip ((sm Vs) r)) f + ((ip ((sm Vs) f)) r + (ip ((sm Vs) r)) r)) + par 0 * ((ip f) f + (ip r) f + ((ip f) r + (ip r) r)) + Qf M u KT + 2 * ((ip (vec NX u ζ)) f + (ip (vec NX u ζ)) r)
  rw [kin_comm r f, ip_comm r f, ip_sm Vs r f]
  --> ⊢ 0 ≤ 0.49992 * ((kin f) f + (kin f) r + ((kin f) r + (kin r) r)) + ((ip ((sm Vs) f)) f + (ip ((sm Vs) f)) r + …) + par 0 * ((ip f) f + (ip f) r + ((ip f) r + (ip r) r)) + Qf M u KT + …
  linarith [rough r, bessel r, ip_comm f (vec NX u ζ)]
end
section
open Numerics hiding vol fe EE gk Pc
lemma q4_eq {b} (b0 : 0 ≤ b) (n m k l : ℕ) (c d e f : ℕ → ℝ) (g h : ℕ → ℕ → ℝ) (g0 : ∀ p, p < n ∨ p < m → 0 < g p 0) (h0 : ∀ p, p < k ∨ p < l → 0 < h p 0) :
    ∑ p ∈ range n, ∑ q ∈ range m, c p*d q*∑ r ∈ range k, ∑ s ∈ range l, e r*f s*q4 b (g p 0) (g p 1) (g p 2) (g p 3) (g p 4) (g q 0) (g q 1) (g q 2) (g q 3) (g q 4) (h r 0) (h r 1) (h r 2) (h r 3) (h r 4) (h s 0) (h s 1) (h s 2) (h s 3) (h s 4)
    = I6 b (sm (vec n c fun p => gf (g p)) (vec m d fun p => gf (g p))) (sm (vec k e fun p => gf (h p)) (vec l f fun p => gf (h p))) := by
  simp only [mul_assoc, ← mul_sum]
  --> ⊢ ∑ i ∈ range n, c i * ∑ i_1 ∈ range m, d i_1 * ∑ i_2 ∈ range k, e i_2 * ∑ i_3 ∈ range l, f i_3 * q4 b (g i 0) (g i 1) (g i 2) (g i 3) (g i 4) (g i_1 0) (g i_1 1) (g i_1 2) (g i_1 3) (g i_1 4) (h i_2 0) (h i_2 1) (h i_2 2) (h i_2 3) (h i_2 4) (h i_3 0) (h i_3 1) (h i_3 2) (h i_3 3) (h i_3 4) = …
  rw [vS', vL]; refine dr fun p hp => ?_; rw [vS, vL]; refine dr fun q hq => ?_
  --> p : ℕ;  hp : p < n;  q : ℕ;  hq : q < m
  --> ⊢ ∑ i ∈ range k, e i * ∑ i_1 ∈ range l, f i_1 * q4 b (g p 0) (g p 1) (g p 2) (g p 3) (g p 4) (g q 0) (g q 1) (g q 2) (g q 3) (g q 4) (h i 0) (h i 1) (h i 2) (h i 3) (h i 4) (h i_1 0) (h i_1 1) (h i_1 2) (h i_1 3) (h i_1 4) = ((I6 b) ((sm (gf (g p))) (gf (g q)))) …
  rw [vS', vR]; refine dr fun r hr => ?_; rw [vS, vR]; refine dr fun s hs => ?_
  --> r : ℕ;  hr : r < k;  s : ℕ;  hs : s < l
  --> ⊢ q4 b (g p 0) (g p 1) (g p 2) (g p 3) (g p 4) (g q 0) (g q 1) (g q 2) (g q 3) (g q 4) (h r 0) (h r 1) (h r 2) (h r 3) (h r 4) (h s 0) (h s 1) (h s 2) (h s 3) (h s 4) = … ((sm (gf (h r))) (gf (h s)))
  have a := g0 p (.inl hp); have a' := g0 q (.inr hq); have c := h0 r (.inl hr); have c' := h0 s (.inr hs)
  --> a : 0 < g p 0;  a' : 0 < g q 0;  c : 0 < h r 0;  c' : 0 < h s 0
  rw [← gf_mu _ _ a a', ← gf_mu _ _ c c', gf, gf, I6_gs b0 (add_pos a a') (add_pos c c')]
  --> ⊢ … = (mkG (muf (g p) (g q))).ov (G.cv b (mkG (muf (h r) (h s))))
  exact mk_ov (muf _ _) (cv _ _ _ _ _ _)
def cs (c p : ℕ) := gf (cb c p)
def eR (c r : ℕ) : S1 := ∑ l ∈ range 6, vec 5 (ud c l) fun p => vec (nv l) (vc c l) fun q => gf (e3 c r l p q)
lemma nv7 {l q} (h : q < nv l) : q < 7 := by unfold nv at h; /-> h : q < if l < 5 then 5 else 7 -/ grind
variable [Fact Facts]
section
variable {c : ℕ} (hc : c < 4)
include hc
lemma cb0 {p} (h : p < 7) : 0 < cb c p 0 := u0 (ltU ((f_pn c hc).2.1 p h))
lemma pa0 (l) : 0 ≤ pa c l := by unfold pa; split_ifs with h; /-> h : l < 5  ⊢ 0 ≤ sa (pk c l) -/ exacts [(PP_ok hc h).a.le, le_rfl]
lemma pb0 {l} (h : l < 5) : 0 ≤ pb c l := by
  obtain ⟨-,-,-,a,b⟩ := f_pp c hc l h; have := pa0 hc l
  --> a : 0 ≤ pq c l 2;  b : pq c l 2 < 4 * sa (pk c l);  this : 0 ≤ pa c l
  have : 0 < 4*pa c l-pq c l 2 := by simpa [pa, h]
  unfold pb; /-> ⊢ 0 ≤ 4 * pa c l * pq c l 2 / (4 * pa c l - pq c l 2) / 4 -/ positivity
lemma cbk0 {p} (h : p < 5) : 0 < cbk c p 0 := sub_pos.2 ((f_pn c hc).2.2.1 p h).1
lemma cbb0 {l p} (g : l < 5) (h : p < 5) : 0 < cbb c l p 0 := sub_pos.2 (((f_pn c hc).2.2.1 p h).2 l g)
lemma irM (r) (h : r < 19) : ir c r < M := ((f_pn c hc).2.2.2 r h).1
lemma rh0 {r} (h : r < 19) : 0 < rh c r 0 := sub_pos.2 ((f_pn c hc).2.2.2 r h).2
lemma e10 {r p} (h : r < 19) (k : p < 5) : 0 < e1 c r p 0 := add_pos (rh0 hc h) (cb0 hc (by omega))
lemma e30 {r l p q} (h : r < 19) (k : p < 5) (j : q < 7) : 0 < e3 c r l p q 0 := by
  have := e10 hc h k; have := pa0 hc l; have := cb0 hc j
  --> this✝¹ : 0 < e1 c r p 0;  this✝ : 0 ≤ pa c l;  this : 0 < cb c q 0
  change 0 < pa c l*e1 c r p 0/(pa c l+e1 c r p 0)+cb c q 0; positivity
lemma pv_eq : vec M (pv c) χ = vec 7 (ph c) (cs c) := vec_scat (f_pn c hc).2.1 _ _
lemma cbb_ap {l} (h : l < 5) (u x) : vec 5 u (fun p => gf (cbb c l p)) x = vec 5 u (cs c) x*G.f ⟨-pb c l,Ce c,1⟩ x := by
  rw [vec_ap, vec_ap, ← Dd_mur]; refine dr fun p hp => ?_
  --> p : ℕ;  hp : p < 5  ⊢ (gf (cbb c l p)) x = (cs c p) x * { a := -pb c l, A := Ce c, c := 1 }.f x
  rw [cs, gf_ap _ (cb0 hc (by omega))]; /-> ⊢ (gf (cbb c l p)) x = (mkG (cb c p)).f x * { a := -pb c l, A := Ce c, c := 1 }.f x -/ exact gf_mua (cb c p) (rg c _ _) (cbb0 hc h hp) x
omit hc in
lemma v_lt {m} (h : m < 5) (f) : vec (nv m) (vc c m) f = vec 5 (vd c m) f := by unfold nv vc; /-> ⊢ vec (if m < 5 then 5 else 7) (fun q => if m < 5 then vd c m q else -ph c q) f = vec 5 (vd c m) f -/ simp only [if_pos h]
def core : PD where
  φ := vec 7 (ph c) (cs c)
  κ := κs c
  s2 := vec 7 (s2 c) (cs c)
  a := pa c
  b := pb c
  w0 k := pq c k 0/sc (pk c k)
  w1 k := pq c k 1*(vol (4*pa c k-pq c k 2)/vol (4*pa c k))/sc (pk c k)
  u m := vec 5 (ud c m) (cs c)
  v m := vec (nv m) (vc c m) (cs c)
  ut m := vec 5 (ud c m) fun p => gf (cbk c p)
  ub m := vec 5 (ud c m) fun p => gf (cbb c m p)
  vb m := vec 5 (vd c m) fun p => gf (cbb c m p)
  ρ j := vec 19 (rd c j) fun r => gf (rh c r)
  kρ j := vec 19 (rd c j) fun r => χ (ir c r)
  d j := vec M (dv c j) χ
  e j := vec 19 (rd c j) (eR c)
  W m := (PP c m).W
  ε := eps c
  hε := (f_kb c hc).2.2
  p1 := by
    --> ⊢ (ip (vec 7 (ph c) (cs c))) (vec 7 (ph c) (cs c)) = 1
    have a : pn c = ip (vec 7 (phd c) (cs c)) (vec 7 (phd c) (cs c)) := vB' fun p hp q hq => gf_ip (cb c p) (cb c q) (cb0 hc hp) (cb0 hc hq)
    have b : vec 7 (ph c) (cs c) = (1/√(pn c))•vec 7 (phd c) (cs c) := by simp only [vec, ph, smul_sum, mul_smul]
    have := (f_pn c hc).1
    --> this : 0 < pn c
    rw [b]; blin; rw [← a]; field_simp; /-> ⊢ pn c = √(pn c) ^ 2 -/ rw [sq_sqrt this.le]
  a0 m _ := pa0 hc m
  b0 m := pb0 hc
  a5 := rfl
  v5 := by simp [vec, nv, vc]
  d0 := pv_eq hc
  hu m x := by
    --> ⊢ (vec 5 (ud c m) (cs c)) x = (κs c) x * (vec 5 (ud c m) fun p => gf (cbk c p)) x
    rw [vec_ap, vec_ap, ← Dd_mul]; refine dr fun p hp => ?_
    --> p : ℕ;  hp : p < 5  ⊢ (cs c p) x = (κs c) x * (gf (cbk c p)) x
    rw [show gf (cbk c p) x = _ from gf_mua (cb c p) (rg c (-kb c) (1/ke c)) (cbk0 hc hp) x, cs, gf_ap _ (cb0 hc (by omega)), κs_ap hc, mk_rg]
    --> ⊢ (mkG (cb c p)).f x = ke c * rexp (-kb c * ‖x - Ce c‖ ^ 2) * ((mkG (cb c p)).f x * { a := -kb c, A := Ce c, c := 1 / ke c }.f x)
    have := (f_kb c hc).2.1; simp only [G.f, neg_mul, exp_neg]; /-> this : 0 < ke c  ⊢ (mkG (cb c p)).c * (rexp ((mkG (cb c p)).a * ‖x - (mkG (cb c p)).A‖ ^ 2))⁻¹ = ke c * (rexp (kb c * ‖x - Ce c‖ ^ 2))⁻¹ * ((mkG (cb c p)).c * (rexp ((mkG (cb c p)).a * ‖x - (mkG (cb c p)).A‖ ^ 2))⁻¹ * (1 / ke c * (rexp (kb c * ‖x - Ce c‖ ^ 2))⁻¹⁻¹)) -/ field_simp
  hρ j x := by
    --> ⊢ (vec 19 (rd c j) fun r => χ (ir c r)) x = (κs c) x ^ 2 * (vec 19 (rd c j) fun r => gf (rh c r)) x
    rw [vec_ap, vec_ap, ← Dd_mul]; refine dr fun p hp => ?_
    --> p : ℕ;  hp : p < 19  ⊢ (χ (ir c p)) x = (κs c) x ^ 2 * (gf (rh c p)) x
    rw [show gf (rh c p) x = _ from gf_mua (Ub (ir c p)) (rg c (-(2*kb c)) (1/ke c^2)) (rh0 hc hp) x, χ, gf_ap _ (u0 (ltU (irM hc p hp))), κs_ap hc, mk_rg]
    --> ⊢ (mkG (Ub (ir c p))).f x = (ke c * rexp (-kb c * ‖x - Ce c‖ ^ 2)) ^ 2 * ((mkG (Ub (ir c p))).f x * { a := -(2 * kb c), A := Ce c, c := 1 / ke c ^ 2 }.f x)
    have := (f_kb c hc).2.1; simp only [G.f, neg_mul, exp_neg, two_mul, add_mul, exp_add]; /-> this : 0 < ke c  ⊢ (mkG (Ub (ir c p))).c * (rexp ((mkG (Ub (ir c p))).a * ‖x - (mkG (Ub (ir c p))).A‖ ^ 2))⁻¹ = (ke c * (rexp (kb c * ‖x - Ce c‖ ^ 2))⁻¹) ^ 2 * ((mkG (Ub (ir c p))).c * (rexp ((mkG (Ub (ir c p))).a * ‖x - (mkG (Ub (ir c p))).A‖ ^ 2))⁻¹ * (1 / ke c ^ 2 * (rexp (kb c * ‖x - Ce c‖ ^ 2) * rexp (kb c * ‖x - Ce c‖ ^ 2))⁻¹⁻¹)) -/ field_simp
  he j y := by
    --> ⊢ (vec 19 (rd c j) (eR c)) y = ∑ m ∈ range 6, (∫ (x : Space), gk (pa c m) y x * ((vec 19 (rd c j) fun r => gf (rh c r)) x * (vec 5 (ud c m) (cs c)) x)) * (vec (nv m) (vc c m) (cs c)) y
    rw [vec_ap]; simp only [eR, S_sum, Dd_sum]; refine sr fun l _ => ?_
    --> l : ℕ;  x✝ : l < 6
    --> ⊢ (Dd 19 (rd c j) fun i => (vec 5 (ud c l) fun p => vec (nv l) (vc c l) fun q => gf (e3 c i l p q)) y) = (∫ (x : Space), gk (pa c l) y x * (… * (vec 5 (ud c l) (cs c)) x)) * (vec (nv l) (vc c l) (cs c)) y
    have a := pa0 hc l
    --> a : 0 ≤ pa c l
    have k := ((HI.sum (range 19) fun r hr => (HI.sum (range 5) fun p hp => (G.hic (g := mkG (e1 c r p)) (b := pa c l) (add_pos_of_nonneg_of_pos a (e10 hc (mem_range.1 hr) (mem_range.1 hp))) y).mul (ud c l p)).mul (rd c j r)).cg
      (g := fun x => gk (pa c l) y x*(vec 19 (rd c j) (fun r => gf (rh c r)) x*vec 5 (ud c l) (cs c) x)) fun x => by
        --> x : Space
        --> ⊢ ∑ i ∈ range 19, rd c j i * ∑ i_1 ∈ range 5, ud c l i_1 * (gk (pa c l) y x * (mkG (e1 c i i_1)).f x) = …
        rw [← sm_ap, vS', vec_ap, ← Dd_mul]; refine dr fun r hr => ?_
        --> r : ℕ;  hr : r < 19
        --> ⊢ ∑ i ∈ range 5, ud c l i * (gk (pa c l) y x * (mkG (e1 c r i)).f x) = gk (pa c l) y x * ((sm (gf (rh c r))) (vec 5 (ud c l) (cs c))) x
        rw [vS, vec_ap, ← Dd_mul]; refine dr fun p hp => ?_
        --> p : ℕ;  hp : p < 5
        --> ⊢ gk (pa c l) y x * (mkG (e1 c r p)).f x = gk (pa c l) y x * ((sm (gf (rh c r))) (cs c p)) x
        rw [cs, ← gf_mu _ _ (rh0 hc hr) (cb0 hc (by omega)), ← gf_ap _ (e10 hc hr hp)]; rfl).2
    --> k : ∫ (x : Space), (fun x => gk (pa c l) y x * ((vec 19 (rd c j) fun r => gf (rh c r)) x * (vec 5 (ud c l) (cs c)) x)) x = ∑ i ∈ range 19, rd c j i * ∑ i_1 ∈ range 5, ud c l i_1 * (G.cv (pa c l) (mkG (e1 c i i_1))).f y
    rw [k, Dd_def, ← Dd_mur]; refine dr fun r hr => ?_
    --> r : ℕ;  hr : r < 19
    --> ⊢ (vec 5 (ud c l) fun p => vec (nv l) (vc c l) fun q => gf (e3 c r l p q)) y = (∑ i ∈ range 5, ud c l i * (G.cv (pa c l) (mkG (e1 c r i))).f y) * (vec (nv l) (vc c l) (cs c)) y
    rw [vec_ap, Dd_def, ← Dd_mur]; refine dr fun p hp => ?_
    --> p : ℕ;  hp : p < 5
    --> ⊢ (vec (nv l) (vc c l) fun q => gf (e3 c r l p q)) y = (G.cv (pa c l) (mkG (e1 c r p))).f y * (vec (nv l) (vc c l) (cs c)) y
    rw [vec_ap, vec_ap, ← Dd_mul]; refine dr fun q hq => ?_
    --> q : ℕ;  hq : q < nv l  ⊢ (gf (e3 c r l p q)) y = (G.cv (pa c l) (mkG (e1 c r p))).f y * (cs c q) y
    rw [cs, gf_ap _ (cb0 hc (nv7 hq))]; /-> ⊢ (gf (e3 c r l p q)) y = (G.cv (pa c l) (mkG (e1 c r p))).f y * (mkG (cb c q)).f y -/ exact gf_mua (e2 c r l p) (cb c q) (e30 hc hr hp (nv7 hq)) y
  Ws m := Pc.Ws _
  hW m h x y p t := by
    have a : pa c m = sa (pk c m) := if_pos h
    have := (PP_ok hc h).baz (f_pp c hc m h).2.2.2.2 (pb c m) (by rw [pb, a]; rfl) x y p (t*vec 5 (ud c m) (cs c) x*vec 5 (vd c m) (cs c) y)
    simp only [v_lt h, cbb_ap hc h, a, PP] at this ⊢; linarith
omit hc in
lemma SU_v {n} (h : n ≤ M) (a b : ℕ → ℝ) : ∑ p ∈ range n, a p*∑ q ∈ range n, b q*SU p q = ip (vec n a χ) (vec n b χ) := vB' fun p hp q hq => SU_eq (ltU (by omega)) (by omega)
omit hc
def Tr (s : St) (n : ℕ) (A : ℕ → ℕ → ℝ) := ∑ p ∈ range n, Dd n (fun q => s.γ (χ p) (χ q)) (A p)
lemma Tr_v (s n) (a b : ℕ → ℝ) : Tr s n (fun p q => a p*b q) = s.γ (vec n a χ) (vec n b χ) := by rw [vB]; /-> ⊢ (Tr s n fun p q => a p * b q) = Dd n a fun i => Dd n b fun j => (s.γ (χ i)) (χ j) -/ exact sr fun p _ => by rw [Dd_mul, Dd_sym]
lemma Tr_add (s n) (A B : ℕ → ℕ → ℝ) : Tr s n (fun p q => A p q+B p q) = Tr s n A+Tr s n B := by simp only [Tr, Dd_add, sum_add_distrib]
lemma Tr_sub (s n) (A B : ℕ → ℕ → ℝ) : Tr s n (fun p q => A p q-B p q) = Tr s n A-Tr s n B := by simp only [Tr, Dd_sub, sum_sub_distrib]
lemma Tr_mul (s n a) (A : ℕ → ℕ → ℝ) : Tr s n (fun p q => a*A p q) = a*Tr s n A := by simp only [Tr, Dd_mul, mul_sum]
lemma Tr_sum (s n m) (A : ℕ → ℕ → ℕ → ℝ) : Tr s n (fun p q => ∑ j ∈ range m, A p q j) = ∑ j ∈ range m, Tr s n (A · · j) := by simp only [Tr, Dd_sum]; /-> ⊢ (∑ i ∈ range n, ∑ j ∈ range m, Dd n (fun q => (s.γ (χ i)) (χ q)) fun i_1 => A i i_1 j) = ∑ j ∈ range m, ∑ i ∈ range n, Dd n (fun q => (s.γ (χ i)) (χ q)) fun i_1 => A i i_1 j -/ exact sum_comm
end
lemma core_ineq (s : St) (c) (hc : c < 4) : ∃ B : BF, (∀ x, B x ≤ (∑ k ∈ S0, ∑ l ∈ S0ᶜ, ∑ m ∈ range 5, (PP c m).W (x k) (x l)+∑ k, κs c (x k)^2/2)*s.F x^2) ∧ Tr s M (KP c)-Numerics.Pc c ≤ II B := by
  let P := core hc
  have c5 (p) (h : p < 5 ∨ p < 5) : 0 < cb c p 0 := cb0 hc (by omega)
  have hw : P.w = ww c := sr fun m h => by
    --> m : ℕ;  h : m < 5
    --> ⊢ P.w0 m * ((I6 (P.a m)) ((sm (P.u m)) (P.u m))) ((sm (P.v m)) (P.v m)) + P.w1 m * ((I6 (P.a m + P.b m)) ((sm (P.ub m)) (P.ub m))) ((sm (P.vb m)) (P.vb m)) = pq c m 0 / sc (pk c m) * w0 c m + pq c m 1 * (Numerics.vol (4 * pa c m - pq c m 2) / Numerics.vol (4 * pa c m)) / sc (pk c m) * wone c m
    have z (p) (g : p < 5 ∨ p < 5) := cbb0 (p := p) hc h (by omega)
    --> z : ∀ (p : ℕ), p < 5 ∨ p < 5 → 0 < cbb c m p 0
    rw [w0, wone, q4_eq (pa0 hc m) _ _ _ _ _ _ _ _ (cb c) (cb c) c5 c5, q4_eq (add_nonneg (pa0 hc m) (pb0 hc h)) _ _ _ _ _ _ _ _ (cbb c m) (cbb c m) z z]
    --> ⊢ … = pq c m 0 / sc (pk c m) * ((I6 (pa c m)) ((sm (vec 5 (ud c m) fun p => gf (cb c p))) (vec 5 (ud c m) fun p => gf (cb c p)))) ((sm (vec 5 (vd c m) fun p => gf (cb c p))) (vec 5 (vd c m) fun p => gf (cb c p))) + … * ((I6 (pa c m + pb c m)) ((sm (vec 5 (ud c m) fun p => gf (cbb c m p))) (vec 5 (ud c m) fun p => gf (cbb c m p)))) ((sm (vec 5 (vd c m) fun p => gf (cbb c m p))) (vec 5 (vd c m) fun p => gf (cbb c m p)))
    simp only [P, core, v_lt h]; rfl
  have hH : P.HS = HS c := sr fun k _ => sr fun l _ => (q4_eq (add_nonneg (pa0 hc k) (pa0 hc l)) _ _ _ _ _ _ _ _ (cbk c) (cb c) (fun p h => cbk0 hc (by omega)) fun p h => cb0 hc (h.elim nv7 nv7)).symm
  have hv : vec M (pv c) χ = P.φ := pv_eq hc
  have h2 : vec M (sv c) χ = P.s2 := vec_scat (f_pn c hc).2.1 _ _
  have hk (j) : vec M (kr c j) χ = P.kρ j := vec_scat (irM hc) (rd c j) χ
  have hr (i j) : rr c i j = ip (P.kρ i) (P.ρ j) := by
    simp only [P, core, vB, rr, Dd_def]; refine dr fun p hp => dr fun q hq => ?_; /-> p : ℕ;  hp : p < 19;  q : ℕ;  hq : q < 19  ⊢ ov (Ub (ir c p) 0) (Ub (ir c p) 1) (Ub (ir c p) 2) (Ub (ir c p) 3) (Ub (ir c p) 4) (rh c q 0) (rh c q 1) (rh c q 2) (rh c q 3) (rh c q 4) = (ip (χ (ir c p))) (gf (rh c q)) -/ exact gf_ip (Ub (ir c p)) (rh c q) (u0 (ltU (irM hc p hp))) (rh0 hc hq)
  have x (r) (g : S1) (A : ℕ → ℕ → ℕ → ℝ) (h : ∀ l, ∀ p < 5, ∀ q < 7, A l p q = ip (gf (e3 c r l p q)) g) : ∑ l ∈ range 6, ∑ p ∈ range 5, ud c l p*∑ q ∈ range (nv l), vc c l q*A l p q = ip (eR c r) g := by
    simp only [eR, map_sum, LinearMap.sum_apply, vL]; /-> ⊢ … = ∑ i ∈ range 6, Dd 5 (ud c i) fun i_1 => Dd (nv i) (vc c i) fun i_2 => (ip (gf (e3 c r i i_1 i_2))) g -/ exact sr fun l _ => dr fun p hp => dr fun q hq => h l p hp q (nv7 hq)
  have he (j) : √(ip (P.e' j) (P.e' j)) = en c j := by
    have a : ∑ r ∈ range 19, rd c j r*∑ t ∈ range 19, rd c j t*EG c r t = ip (P.e j) (P.e j) := by
      simp only [P, core, vB, Dd_def]; refine dr fun r hr => dr fun t ht => ?_; rw [EG]; refine x _ _ _ fun l p hp q hq => ?_
      --> r : ℕ;  hr : r < 19;  t : ℕ;  ht : t < 19;  l p : ℕ;  hp : p < 5;  q : ℕ;  hq : q < 7
      --> ⊢ ∑ n ∈ range 6, ∑ u ∈ range 5, ud c n u * ∑ v ∈ range (nv n), vc c n v * ov (e3 c r l p q 0) (e3 c r l p q 1) (e3 c r l p q 2) (e3 c r l p q 3) (e3 c r l p q 4) (e3 c t n u v 0) (e3 c t n u v 1) (e3 c t n u v 2) (e3 c t n u v 3) (e3 c t n u v 4) = (ip (gf (e3 c r l p q))) (eR c t)
      rw [ip_comm]; refine x _ _ _ fun n u hu v hv => ?_; /-> n u : ℕ;  hu : u < 5;  v : ℕ;  hv : v < 7  ⊢ … = (ip (gf (e3 c t n u v))) (gf (e3 c r l p q)) -/ exact (gf_ip (e3 c r l p q) (e3 c t n u v) (e30 hc hr hp hq) (e30 hc ht hu hv)).trans (ip_comm ..)
    have b : ∑ r ∈ range 19, rd c j r*ES c r = ip (P.e j) P.s2 := by
      simp only [P, core, vL, Dd_def]; refine dr fun r hr => ?_; rw [ES]; refine x _ _ _ fun l p hp q hq => ?_
      --> r : ℕ;  hr : r < 19;  l p : ℕ;  hp : p < 5;  q : ℕ;  hq : q < 7
      --> ⊢ ∑ v ∈ range 7, s2 c v * ov (e3 c r l p q 0) (e3 c r l p q 1) (e3 c r l p q 2) (e3 c r l p q 3) (e3 c r l p q 4) (cb c v 0) (cb c v 1) (cb c v 2) (cb c v 3) (cb c v 4) = (ip (gf (e3 c r l p q))) (vec 7 (s2 c) (cs c))
      rw [vR, Dd_def]; refine dr fun v hv => ?_; /-> v : ℕ;  hv : v < 7  ⊢ … = (ip (gf (e3 c r l p q))) (cs c v) -/ exact gf_ip (e3 c r l p q) (cb c v) (e30 hc hr hp hq) (cb0 hc hv)
    rw [en, a, b, SU_v le_rfl, h2, PD.e']; congr 1; split_ifs
    --> h✝ : j = 0
    --> ⊢ (ip (P.e j - P.s2)) (P.e j - P.s2) = (ip (P.e j)) (P.e j) + ((ip P.s2) P.s2 - 2 * (ip (P.e j)) P.s2)
    · blin; /-> ⊢ (ip (P.e j)) (P.e j) - (ip P.s2) (P.e j) - ((ip (P.e j)) P.s2 - (ip P.s2) P.s2) = … -/ linarith [ip_comm P.s2 (P.e j)]
    --> h✝ : ¬j = 0  ⊢ (ip (P.e j - 0)) (P.e j - 0) = (ip (P.e j)) (P.e j) + 0
    · simp
  obtain ⟨B,a,b⟩ := P_ineq s P (J0 c) (PN c) (∑ j ∈ range 5, en c j*dp c j) (ns c) (vec M (s1 c) χ)
    (by rw [← hv, ← h2, ← show _ = P.u 5 from vec_scat (fun p h => (f_pn c hc).2.1 p (by omega)) (ud c 5) χ]
        --> ⊢ vec M (fun i => ∑ s ∈ range 5, if iu c s = i then ud c 5 s else 0) χ + vec M (sv c) χ = vec M (s1 c) χ + J0 c • vec M (pv c) χ
        simp only [vec, smul_sum, ← sum_add_distrib, s1, st]; /-> ⊢ ∑ x ∈ range M, ((∑ s ∈ range 5, if iu c s = x then ud c 5 s else 0) • χ x + sv c x • χ x) = ∑ x ∈ range M, (((∑ p ∈ range 5, if iu c p = x then ud c 5 p else 0) + sv c x - J0 c * pv c x) • χ x + J0 c • pv c x • χ x) -/ exact sr fun _ _ => by module)
    (hw ▸ f_pa c hc) (by rw [ns, SU_v le_rfl]) (sr fun j _ => by rw [he, dn, SU_v le_rfl]; rfl) (sr fun j _ => by rw [he, dp, SU_v le_rfl, hv]; /-> j : ℕ;  x✝ : j < 5  ⊢ en c j * |(ip (P.d j)) P.φ| = en c j * |(ip (vec M (dv c j) χ)) P.φ| -/ rfl)
  --> B : BF
  --> a : ∀ (x : Cf), B x ≤ (∑ k ∈ S0, ∑ l ∈ S0ᶜ, ∑ m ∈ range 5, P.W m (x k) (x l) + ∑ k, P.κ (x k) ^ 2 / 2) * s.F x ^ 2
  --> b : (2 * J0 c - P.w + ns c + PN c * P.ε / 2) * (s.γ P.φ) P.φ + (s.γ (vec M (s1 c) χ)) P.φ + ∑ j ∈ range 5, (s.γ (P.kρ j)) (P.d j) - 1 / 2 * ∑ i ∈ range 5, ∑ j ∈ range 5, (ip (P.kρ i)) (P.ρ j) * (s.γ (P.d i)) (P.d j) - (2 * J0 c - P.w + 2 * ns c + PN c * (P.ε + 1 / P.ε) + 2 * ∑ j ∈ range 5, en c j * dp c j + P.HS) ≤ II B
  refine ⟨B, a, le_trans (le_of_eq ?_) b⟩
  --> ⊢ Tr s M (KP c) - Numerics.Pc c = (2 * J0 c - P.w + ns c + PN c * P.ε / 2) * (s.γ P.φ) P.φ + (s.γ (vec M (s1 c) χ)) P.φ + ∑ j ∈ range 5, (s.γ (P.kρ j)) (P.d j) - 1 / 2 * ∑ i ∈ range 5, ∑ j ∈ range 5, (ip (P.kρ i)) (P.ρ j) * (s.γ (P.d i)) (P.d j) - (2 * J0 c - P.w + 2 * ns c + PN c * (P.ε + 1 / P.ε) + 2 * ∑ j ∈ range 5, en c j * dp c j + P.HS)
  unfold KP; simp only [Tr_add, Tr_sub, Tr_mul, Tr_sum]; simp only [Tr_v]
  --> ⊢ (PA c + ns c + PN c * eps c / 2) * (s.γ (vec M (pv c) χ)) (vec M (pv c) χ) + (s.γ (vec M (s1 c) χ)) (vec M (pv c) χ) + ∑ i ∈ range 5, (s.γ (vec M (kr c i) χ)) (vec M (dv c i) χ) - 1 / 2 * ∑ i ∈ range 5, ∑ i_1 ∈ range 5, rr c i i_1 * (s.γ (vec M (dv c i) χ)) (vec M (dv c i_1) χ) - Numerics.Pc c = …
  simp only [hv, hk, hr, hw, hH, Numerics.Pc, PA]; rfl
lemma ons_all (a : ℕ → ℝ) (x : Cf) : 2*Dd NE a (fun i => ∑ k, ff i (x k)) ≤ ∑ p ∈ range NG, ∑ k, ∑ l, (GP p).W (x k) (x l)+Qf NE a SE := by
  have k := sl fun p hp => (GP_ok hp).ons {i ∈ range NE | ep i = p} (fun i => mkG (Et i)) (fun i h => by simp at h; obtain ⟨h,rfl⟩ := h; exact (f_et i h).2) a x
  --> k : ∑ i ∈ range NG, 2 * ∑ j ∈ range NE with ep j = i, a j * ∑ k, (G.cv (2 * (GP i).a) (mkG (Et j))).f (x k) ≤ ∑ i ∈ range NG, (∑ k, ∑ l, (GP i).W (x k) (x l) + ∑ i_1 ∈ range NE with ep i_1 = i, ∑ j ∈ range NE with ep j = i, a i_1 * a j * (((GP i).p0 * (mkG (Et i_1)).ov (mkG (Et j)) + (GP i).p1 * ((mkG (Et i_1)).mu (mkG (Et j))).ov { a := -(GP i).β, A := (GP i).A, c := 1 }) / (GP i).C))
  simp only [sum_add_distrib, ← mul_sum _ _ (2:ℝ), sum_filter] at k
  rw [s_scat fun i h => (f_et i h).1, s_scat fun i h => (f_et i h).1] at k
  --> k : 2 * ∑ s ∈ range NE, a s * ∑ k, (G.cv (2 * (GP (ep s)).a) (mkG (Et s))).f (x k) ≤ ∑ x_1 ∈ range NG, ∑ k, ∑ l, (GP x_1).W (x k) (x l) + ∑ s ∈ range NE, ∑ a_1 ∈ range NE, if ep a_1 = ep s then a s * a a_1 * (((GP (ep s)).p0 * (mkG (Et s)).ov (mkG (Et a_1)) + (GP (ep s)).p1 * ((mkG (Et s)).mu (mkG (Et a_1))).ov { a := -(GP (ep s)).β, A := (GP (ep s)).A, c := 1 }) / (GP (ep s)).C) else 0
  refine le_trans (le_of_eq (congrArg _ (dr fun i hi => sum_congr rfl fun k _ => gf_ap _ (ff0 hi) _))) (k.trans_eq (congrArg _ (sr fun i _ => ?_)))
  --> i : ℕ;  x✝ : i < NE
  --> ⊢ (∑ a_1 ∈ range NE, if ep a_1 = ep i then a i * a a_1 * (((GP (ep i)).p0 * (mkG (Et i)).ov (mkG (Et a_1)) + (GP (ep i)).p1 * ((mkG (Et i)).mu (mkG (Et a_1))).ov { a := -(GP (ep i)).β, A := (GP (ep i)).A, c := 1 }) / (GP (ep i)).C) else 0) = a i * (fun p => Dd NE a fun q => SE p q) i
  simp only [Dd, mul_sum]; refine sr fun j _ => ?_
  --> j : ℕ;  x✝ : j < NE
  --> ⊢ (if ep j = ep i then a i * a j * (((GP (ep i)).p0 * (mkG (Et i)).ov (mkG (Et j)) + (GP (ep i)).p1 * ((mkG (Et i)).mu (mkG (Et j))).ov …) / (GP (ep i)).C) else 0) = a i * (a j * SE i j)
  simp only [SE, eq_comm (a := ep j)]; split_ifs; swap; /-> h✝ : ¬ep i = ep j  ⊢ 0 = a i * (a j * 0) -/ simp
  --> h✝ : ep i = ep j
  --> ⊢ … = a i * (a j * ((gq (ep i) 0 * ov (Et i 0) (Et i 1) (Et i 2) (Et i 3) (Et i 4) (Et j 0) (Et j 1) (Et j 2) (Et j 3) (Et j 4) + gq (ep i) 1 * ov (Numerics.EE i j 0) (Numerics.EE i j 1) (Numerics.EE i j 2) (Numerics.EE i j 3) (Numerics.EE i j 4) (-gq (ep i) 2) (CE (gc (ep i)) 0) (CE (gc (ep i)) 1) (CE (gc (ep i)) 2) 1) / gC (ep i)))
  rw [mul_assoc, ← mk_mu]; simp only [GP]; rw [← mk_rg, ← mk_ov, ← mk_ov]; rfl
def fl (l : ℕ) := vec NF (Rr l) ff
lemma ons_pt : ∃ b : ℕ → ℝ, ∀ x : Cf, ∑ l ∈ range NL, (∑ k, fl l (x k)-b l)^2+2*∑ k, ∑ j ∈ range NA, al j*ff (NF+j) (x k)-cmf ≤ 2*∑ i, ∑ j ∈ Iio i, ∑ p ∈ range NG, (GP p).W (x i) (x j)+∑ k, ∑ p ∈ range NG, selfp p (x k) := by
  let B := fun i => Dd NA al (fun j => SE i (NF+j))+Dd NA al fun j => SE (NF+j) i
  refine ⟨fun l => 1/2*Dd NF (Rr l) B, fun x => ?_⟩
  --> x : Cf  ⊢ ∑ l ∈ range NL, (∑ k, (fl l) (x k) - (fun l => 1 / 2 * Dd NF (Rr l) B) l) ^ 2 + … - cmf ≤ …
  let X := fun i => ∑ k, ff i (x k)
  let ξ := fun l => Dd NF (Rr l) X-1/2*Dd NF (Rr l) B
  let a := fun i => Dd NL ξ (Rr · i)
  have ha (f) : Dd NF a f = Dd NL ξ fun l => Dd NF (Rr l) f := by rw [Dd_sym, Dd_comm]; /-> ⊢ (Dd NL ξ fun j => Dd NF f fun i => Rr j i) = Dd NL ξ fun l => Dd NF (Rr l) f -/ exact dr fun _ _ => Dd_sym ..
  have sp (f) : Dd NE (fun i => if i < NF then a i else al (i-NF)) f = Dd NF a f+Dd NA al fun j => f (NF+j) := by
    rw [Dd_sym, NE, Dd_spl, Dd_sym, Dd_sym NA]; /-> ⊢ (Dd NF a f + Dd NA (fun i => al (NF + i - NF)) fun i => f (NF + i)) = Dd NF a f + Dd NA al fun j => f (NF + j) -/ simp
  have k := ons_all (fun i => if i < NF then a i else al (i-NF)) x
  --> k : (2 * Dd NE (fun i => if i < NF then a i else al (i - NF)) fun i => ∑ k, (ff i) (x k)) ≤ ∑ p ∈ range NG, ∑ k, ∑ l, (GP p).W (x k) (x l) + Qf NE (fun i => if i < NF then a i else al (i - NF)) SE
  simp only [Qf, sp, Dd_add] at k; rw [Dd_comm NA NF] at k
  --> k : 2 * ((Dd NF a fun i => ∑ k, (ff i) (x k)) + Dd NA al fun j => ∑ k, (ff (NF + j)) (x k)) ≤ … + (((Dd NF a fun i => Dd NF a fun q => SE i q) + Dd NF a fun i => Dd NA al fun j => SE i (NF + j)) + ((Dd NF a fun j => Dd NA al fun i => SE (NF + i) j) + Dd NA al fun i => Dd NA al fun j => SE (NF + i) (NF + j)))
  have h1 : Qf NF a SE ≤ Dd NL ξ ξ := by
    refine le_trans (le_of_eq ?_) (psd_one f_rs ξ); simp only [Qf, ha]; refine dr fun l _ => ?_
    --> l : ℕ;  x✝ : l < NL
    --> ⊢ (Dd NF (Rr l) fun i => Dd NL ξ fun l => Dd NF (Rr l) fun q => SE i q) = Dd NL ξ fun j => ∑ i ∈ range NF, Rr l i * SR i j
    rw [Dd_comm]; /-> ⊢ (Dd NL ξ fun j => Dd NF (Rr l) fun i => Dd NF (Rr j) fun q => SE i q) = … -/ exact dr fun n _ => dr fun i _ => Dd_sym ..
  have h2 : Dd NL ξ ξ = Dd NF a X-1/2*Dd NF a B := by rw [ha, ha, ← Dd_mul, ← Dd_sub]
  have h3 : ∑ l ∈ range NL, (∑ k, fl l (x k)-1/2*Dd NF (Rr l) B)^2 = Dd NL ξ ξ := sr fun l _ => by
    --> l : ℕ;  x✝ : l < NL  ⊢ (∑ k, (fl l) (x k) - 1 / 2 * Dd NF (Rr l) B) ^ 2 = ξ l * ξ l
    rw [show ∑ k, fl l (x k) = Dd NF (Rr l) X by simp only [fl, vec_ap, Dd, X, mul_sum]; exact sum_comm, sq]
  have h4 : cmf = Qf NA al fun i j => SE (NF+i) (NF+j) := by simp only [cmf, Qf, Dd, mul_sum, mul_assoc]
  have h5 : ∑ k, ∑ j ∈ range NA, al j*ff (NF+j) (x k) = Dd NA al fun j => X (NF+j) := by simp only [Dd, X, mul_sum]; /-> ⊢ ∑ k, ∑ j ∈ range NA, al j * (ff (NF + j)) (x k) = ∑ i ∈ range NA, ∑ i_1, al i * (ff (NF + i)) (x i_1) -/ exact sum_comm
  simp only [sum_comm (s := range NG)] at k
  --> k : … ≤ ∑ x_1, ∑ y, ∑ x_2 ∈ range NG, (GP x_2).W (x x_1) (x y) + …
  rw [sum_tri (fun i j => ∑ p ∈ range NG, (GP p).W (x i) (x j)) fun _ _ => sr fun _ _ => Pc.Ws ..] at k
  --> k : … ≤ 2 * ∑ i, ∑ j < i, ∑ p ∈ range NG, (GP p).W (x i) (x j) + ∑ i, ∑ p ∈ range NG, (GP p).W (x i) (x i) + …
  have h6 := sum_le_sum fun k (_ : k ∈ univ) => sl fun p hp => self_le hp (x k)
  --> h6 : ∑ i, ∑ i_1 ∈ range NG, (GP i_1).W (x i) (x i) ≤ ∑ i, ∑ i_1 ∈ range NG, selfp i_1 (x i)
  rw [show Dd NF a B = _ from Dd_add ..] at h2
  --> h2 : Dd NL ξ ξ = Dd NF a X - 1 / 2 * ((Dd NF a fun i => Dd NA al fun j => SE i (NF + j)) + Dd NF a fun i => Dd NA al fun j => SE (NF + j) i)
  simp only [h3, h4, h5]; simp only [Qf, X] at h1 h2 ⊢; /-> h1 : (Dd NF a fun p => Dd NF a fun q => SE p q) ≤ Dd NL ξ ξ;  h2 : Dd NL ξ ξ = (Dd NF a fun i => ∑ k, (ff i) (x k)) - …  ⊢ ((Dd NL ξ ξ + 2 * Dd NA al fun i => ∑ k, (ff (NF + i)) (x k)) - Dd NA al fun i => Dd NA al fun i_1 => SE (NF + i) (NF + i_1)) ≤ … -/ linarith
lemma G_all (s : St) (b : ℕ → ℝ) : 4*∑ p ∈ range NX, s.γ (ζ p) (χ p)-Tr s NX KG ≤ ∑ l ∈ range NL, II ((XX (bc (fl l))*s.F-b l•s.F)*(XX (bc (fl l))*s.F-b l•s.F)) := by
  let h0 := fun i => vec NX (hx i) χ
  let h := fun l a => vec NX (hl l a) χ
  let y := fun l a => vec NX (yl l a) χ
  have eh (l a) : h l a = vec 9 (Oo l a) h0 := vec_vec ..
  refine le_trans (le_of_eq ?_) (sl fun l k => G_ineq s (fl l) (b l) (h l) (y l) (range 9) (f_tp l k).1 (pl l) (fun a ha => (f_tp l k).2.2 a (mem_range.1 ha)) (f_tp l k).2.1)
  --> ⊢ … = ∑ i ∈ range NL, (2 * ∑ a ∈ range 9, ((s.γ ((sm (fl i)) (y i a))) (h i a) - (s.γ ((sm (fl i)) (h i a))) (y i a)) - ∑ a ∈ range 9, ((1 + tl i) * ∑ c ∈ range 9, (ip (y i a)) (y i c) * (s.γ (h i a)) (h i c) + ((2 + tl i + 1 / tl i) * (2 / pl i a * (ip (h i a)) (h i a)) * (s.γ (y i a)) (y i a) - (1 + tl i) * ∑ c ∈ range 9, (ip (h i a)) (h i c) * (s.γ (y i a)) (y i c))))
  rw [sum_sub_distrib]; refine congrArg₂ _ ?_ ?_
  --> ⊢ … = ∑ x ∈ range NL, 2 * ∑ a ∈ range 9, ((s.γ ((sm (fl x)) (y x a))) (h x a) - (s.γ ((sm (fl x)) (h x a))) (y x a))
  · have ey (n i) : vec NX (ym n i) χ = vec NL (Rr · n) fun l => vec 9 (Oo l · i) (y l) := (vec_vec ..).trans (sr fun l _ => congrArg _ (vec_vec ..))
    have a : 4*∑ p ∈ range NX, s.γ (ζ p) (χ p) = 2*∑ n ∈ range NF, ∑ i ∈ range 9, (s.γ (sm (ff n) (vec NX (ym n i) χ)) (h0 i)-s.γ (sm (ff n) (h0 i)) (vec NX (ym n i) χ)) := by
      simp only [ζ, map_sum, LinearMap.sum_apply, vL, Dd]; rw [sum_comm, mul_sum, mul_sum]; refine sr fun n _ => ?_
      --> n : ℕ;  x✝ : n < NF  ⊢ 4 * ∑ x ∈ range NX, ∑ i ∈ range 18, zr n i x * (s.γ (zf n i)) (χ x) = 2 * …
      rw [sum_comm, sum_range_add _ 9 9, ← sum_add_distrib, mul_sum, mul_sum]; refine sr fun i hi => ?_
      --> i : ℕ;  hi : i < 9
      --> ⊢ 4 * (∑ x ∈ range NX, zr n i x * (s.γ (zf n i)) (χ x) + ∑ x ∈ range NX, zr n (9 + i) x * (s.γ (zf n (9 + i))) (χ x)) = 2 * …
      rw [vR, vR]; unfold zf zl zr; simp only [hi, if_true, show ¬9+i < 9 by omega, if_false, Nat.add_sub_cancel_left, mul_assoc, ← mul_sum, Dd, h0]; /-> ⊢ 4 * (1 / 2 * ∑ i_1 ∈ range NX, hx i i_1 * (s.γ ((sm (ff n)) (vec NX (fun p => ym n i p) χ))) (χ i_1) + -(1 / 2) * ∑ i_1 ∈ range NX, ym n i i_1 * (s.γ ((sm (ff n)) (vec NX (fun p => hx i p) χ))) (χ i_1)) = 2 * (∑ i_1 ∈ range NX, hx i i_1 * … (χ i_1) - ∑ i_1 ∈ range NX, ym n i i_1 * (s.γ ((sm (ff n)) (vec NX (hx i) χ))) (χ i_1)) -/ ring
    rw [a, ← mul_sum]; congr 1
    --> ⊢ ∑ n ∈ range NF, ∑ i ∈ range 9, ((s.γ ((sm (ff n)) (vec NX (ym n i) χ))) (h0 i) - (s.γ ((sm (ff n)) (h0 i))) (vec NX (ym n i) χ)) = ∑ i ∈ range NL, ∑ a ∈ range 9, ((s.γ ((sm (fl i)) (y i a))) (h i a) - (s.γ ((sm (fl i)) (h i a))) (y i a))
    simp only [ey, eh, fl, vS, vS', vL, vR, Dd, mul_sum, ← sum_sub_distrib]
    --> ⊢ ∑ i ∈ range NF, ∑ i_1 ∈ range 9, ∑ i_2 ∈ range NL, ∑ x ∈ range 9, (Rr i_2 i * (Oo i_2 x i_1 * (s.γ ((sm (ff i)) (y i_2 x))) (h0 i_1)) - Rr i_2 i * (Oo i_2 x i_1 * (s.γ ((sm (ff i)) (h0 i_1))) (y i_2 x))) = ∑ i ∈ range NL, ∑ i_1 ∈ range 9, ∑ i_2 ∈ range 9, ∑ x ∈ range NF, (Oo i i_1 i_2 * (Rr i x * (s.γ ((sm (ff x)) (y i i_1))) (h0 i_2)) - Oo i i_1 i_2 * (Rr i x * (s.γ ((sm (ff x)) (h0 i_2))) (y i i_1)))
    rw [sr fun n _ => sum_comm, sum_comm]
    --> ⊢ ∑ y_1 ∈ range NL, ∑ x ∈ range NF, ∑ x_1 ∈ range 9, ∑ x_2 ∈ range 9, (Rr y_1 x * (Oo y_1 x_2 x_1 * (s.γ ((sm (ff x)) (y y_1 x_2))) (h0 x_1)) - Rr y_1 x * (Oo y_1 x_2 x_1 * (s.γ ((sm (ff x)) (h0 x_1))) (y y_1 x_2))) = …
    refine sr fun l _ => ?_
    --> l : ℕ;  x✝ : l < NL
    --> ⊢ ∑ x ∈ range NF, ∑ x_1 ∈ range 9, ∑ x_2 ∈ range 9, (Rr l x * (Oo l x_2 x_1 * (s.γ ((sm (ff x)) (y l x_2))) (h0 x_1)) - Rr l x * (Oo l x_2 x_1 * (s.γ ((sm (ff x)) (h0 x_1))) (y l x_2))) = ∑ i ∈ range 9, ∑ i_1 ∈ range 9, ∑ x ∈ range NF, (Oo l i i_1 * (Rr l x * (s.γ ((sm (ff x)) (y l i))) (h0 i_1)) - Oo l i i_1 * (Rr l x * (s.γ ((sm (ff x)) (h0 i_1))) (y l i)))
    simp only [sum_sub_distrib, sum_comm (s := range NF)]
    refine congrArg₂ (·-·) ?_ ?_ <;> rw [sum_comm] <;> refine sr fun _ _ => sr fun _ _ => sr fun _ _ => ?_ <;> ring
  --> ⊢ Tr s NX KG = ∑ x ∈ range NL, ∑ a ∈ range 9, ((1 + tl x) * ∑ c ∈ range 9, (ip (y x a)) (y x c) * (s.γ (h x a)) (h x c) + ((2 + tl x + 1 / tl x) * (2 / pl x a * (ip (h x a)) (h x a)) * (s.γ (y x a)) (y x a) - (1 + tl x) * ∑ c ∈ range 9, (ip (h x a)) (h x c) * (s.γ (y x a)) (y x c)))
  unfold KG; simp only [Tr_sum]; refine sr fun l _ => sr fun a _ => ?_
  --> l : ℕ;  x✝¹ : l < NL;  a : ℕ;  x✝ : a < 9
  --> ⊢ (Tr s NX fun x1 x2 => hl l a x1 * wh l a x2 + yl l a x1 * wy l a x2) = (1 + tl l) * ∑ c ∈ range 9, (ip (y l a)) (y l c) * (s.γ (h l a)) (h l c) + ((2 + tl l + 1 / tl l) * (2 / pl l a * (ip (h l a)) (h l a)) * (s.γ (y l a)) (y l a) - (1 + tl l) * ∑ c ∈ range 9, (ip (h l a)) (h l c) * (s.γ (y l a)) (y l c))
  have e1 (b) : ip (y l a) (y l b) = yy l a b := (SU_v f_sz.1 _ _).symm
  have e2 (b) : ip (h l a) (h l b) = hh l a b := by rw [eh, eh]; rw [vB, hh]; /-> ⊢ (Dd 9 (Oo l a) fun i => Dd 9 (Oo l b) fun j => (ip (h0 i)) (h0 j)) = ∑ i ∈ range 9, Oo l a i * ∑ j ∈ range 9, Oo l b j * Sh i j -/ exact dr fun i _ => dr fun j _ => (SU_v f_sz.1 (hx i) (hx j)).symm
  have r (w : ℕ → ℝ) (f) : s.γ f (vec NX w χ) = Dd NX (fun q => s.γ f (χ q)) w := by rw [vR, Dd_sym]
  rw [Tr_add, Tr_v, Tr_v]; simp only [e1, e2]; simp only [h, y, r]; unfold wh wy; dlin
def gb (g : G) : Space →ᵇ ℝ := g.c•.ofNormedAddCommGroup (gk |g.a| · g.A) (by unfold gk; fun_prop) 1 fun _ => gk_le (abs_nonneg _) _ _
lemma gb_ap {g : G} (h : 0 ≤ g.a) (x) : gb g x = g.f x := by change g.c*gk |g.a| _ _ = _; rw [abs_of_nonneg h]; /-> ⊢ g.c * gk g.a x g.A = g.f x -/ rfl
lemma pot_eq (x : Cf) : states.potential x = ∑ i, ∑ j ∈ Iio i, 1/‖x i-x j‖-∑ i, ∑ c ∈ range 4, ZN c/‖x i-Ce c‖+EN := by
  have n : nuclei = [(ZN 0,Ce 0),(ZN 1,Ce 1),(ZN 2,Ce 2),(ZN 3,Ce 3)] := rfl
  have d (c d) : √((CE d 0-CE c 0)^2+(CE d 1-CE c 1)^2+(CE d 2-CE c 2)^2) = ‖Ce d-Ce c‖ := by rw [← sqrt_sq (norm_nonneg _), nsq]; /-> ⊢ … = √((Ce d - Ce c).ofLp 0 ^ 2 + (Ce d - Ce c).ofLp 1 ^ 2 + (Ce d - Ce c).ofLp 2 ^ 2) -/ rfl
  change coulomb nuclei x+nuclearRepulsion nuclei = _; congr 1
  --> ⊢ coulomb nuclei x = ∑ i, ∑ j < i, 1 / ‖x i - x j‖ - ∑ i, ∑ c ∈ range 4, ZN c / ‖x i - Ce c‖
  · rw [coulomb, sum_sub_distrib]; /-> ⊢ ∑ x_1, ∑ j < x_1, 1 / ‖x x_1 - x j‖ - ∑ x_1, (List.map (fun n => n.1 / ‖x x_1 - n.2‖) nuclei).sum = … -/ congr 2
  --> ⊢ nuclearRepulsion nuclei = EN
  · simp only [EN, d, n]; simp [nuclearRepulsion, sum_range_succ]; /-> ⊢ ZN 0 * ZN 1 / ‖Ce 0 - Ce 1‖ + (ZN 0 * ZN 2 / ‖Ce 0 - Ce 2‖ + ZN 0 * ZN 3 / ‖Ce 0 - Ce 3‖) + (ZN 1 * ZN 2 / ‖Ce 1 - Ce 2‖ + ZN 1 * ZN 3 / ‖Ce 1 - Ce 3‖ + ZN 2 * ZN 3 / ‖Ce 2 - Ce 3‖) = ZN 1 * ZN 0 / ‖Ce 0 - Ce 1‖ + (ZN 2 * ZN 0 / ‖Ce 0 - Ce 2‖ + ZN 2 * ZN 1 / ‖Ce 1 - Ce 2‖) + (ZN 3 * ZN 0 / ‖Ce 0 - Ce 3‖ + ZN 3 * ZN 1 / ‖Ce 1 - Ce 3‖ + ZN 3 * ZN 2 / ‖Ce 2 - Ce 3‖) -/ ring
lemma lower {ψ} (h : states.IsState ψ) {L : ℝ} (L0 : L ≤ 0) (hL : L ≤ LB) : L ≤ states.energy ψ := by
  obtain ⟨s,T,iv,ik,hT,ob⟩ := state_ex h
  --> s : St;  T : ℝ
  --> iv : ∀ (V : Cf → ℝ), ∫ (x : Fin 19 → Space), V x * s.F x ^ 2 ∂μN Space 19 = ∫ (x : Cf), V x * ψ x ^ 2
  --> ik : Integrable (kinetic states.mass ψ) volume
  --> hT : ∫ (x : Fin 19 → Space), kinetic states.mass ψ x = T / 2
  --> ob : ∀ (v : Space →ᵇ ℝ) (R : Finset ℕ) (l r : ℕ → S1), (∀ (φ : S1), HasCompactSupport ⇑φ → 0 ≤ ((kin φ) φ / 2 + ∫ (z : Space), v z * (φ z * φ z)) + ∑ a ∈ R, (ip (l a)) φ * (ip (r a)) φ) → 0 ≤ T / 2 + II (XX v * (s.F * s.F)) + ∑ a ∈ R, (s.γ (l a)) (r a)
  let v : Space → ℝ := fun x => ∑ c ∈ range 4, κs c x^2/2-∑ j ∈ range NA, al j*ff (NF+j) x+1/2*∑ p ∈ range NG, selfp p x
  obtain ⟨W,hW⟩ : ∃ W : BF, ∀ x, W x = ∑ i, ∑ j ∈ Iio i, wsum (x i) (x j)+∑ i, v (x i) := by
    refine ⟨∑ i, ∑ j ∈ Iio i, ∑ k ∈ range 19, (gb ⟨sa k,0,sc k⟩).compContinuous ⟨fun x : Cf => x i-x j, by fun_prop⟩+XX (∑ c ∈ range 4, (1/2:ℝ)•bc (sm (κs c) (κs c))-∑ j ∈ range NA, al j•bc (ff (NF+j))+(1/2:ℝ)•∑ p ∈ range NG, gC p•∑ j ∈ range 11, gb (mkG (Sf p j))), fun x => ?_⟩
    --> x : Cf
    --> ⊢ (∑ i, ∑ j < i, ∑ k ∈ range 19, (gb { a := sa k, A := 0, c := sc k }).compContinuous { toFun := fun x => x i - x j, continuous_toFun := ⋯ } + XX (∑ c ∈ range 4, (1 / 2) • bc ((sm (κs c)) (κs c)) - ∑ j ∈ range NA, al j • bc (ff (NF + j)) + (1 / 2) • ∑ p ∈ range NG, gC p • ∑ j ∈ range 11, gb (mkG (Sf p j)))) x = …
    simp only [BoundedContinuousFunction.add_apply, XX_ap, BoundedContinuousFunction.sub_apply, BoundedContinuousFunction.smul_apply, BoundedContinuousFunction.sum_apply, smul_eq_mul, bc_ap, sm_ap]
    --> ⊢ ∑ x_1, ∑ x_2 < x_1, ∑ i ∈ range 19, ((gb { a := sa i, A := 0, c := sc i }).compContinuous { toFun := fun x => x x_1 - x x_2, continuous_toFun := ⋯ }) x + ∑ x_1, (∑ i ∈ range 4, 1 / 2 * ((κs i) (x x_1) * (κs i) (x x_1)) - ∑ i ∈ range NA, al i * (ff (NF + i)) (x x_1) + 1 / 2 * ∑ i ∈ range NG, gC i * ∑ i_1 ∈ range 11, (gb (mkG (Sf i i_1))) (x x_1)) = …
    refine congrArg₂ _ (sum_congr rfl fun i _ => sum_congr rfl fun j _ => ?_) (sum_congr rfl fun i _ => ?_)
    --> i : Fin 19;  x✝¹ : i ∈ univ;  j : Fin 19;  x✝ : j ∈ Iio i
    --> ⊢ ∑ i_1 ∈ range 19, ((gb { a := sa i_1, A := 0, c := sc i_1 }).compContinuous { toFun := fun x => x i - x j, continuous_toFun := ⋯ }) x = wsum (x i) (x j)
    · unfold wsum; /-> ⊢ … = ∑ k ∈ range 19, sc k * gk (sa k) (x i) (x j) -/ exact sr fun k hk => by simp [gb_ap (g := ⟨sa k,0,sc k⟩) (f_sa k hk).1.le, G.f, gk]
    --> i : Fin 19;  x✝ : i ∈ univ
    --> ⊢ ∑ i_1 ∈ range 4, 1 / 2 * ((κs i_1) (x i) * (κs i_1) (x i)) - ∑ i_1 ∈ range NA, al i_1 * (ff (NF + i_1)) (x i) + 1 / 2 * ∑ i_1 ∈ range NG, gC i_1 * ∑ i_2 ∈ range 11, (gb (mkG (Sf i_1 i_2))) (x i) = v (x i)
    · simp only [v, selfp]; /-> ⊢ … = ∑ c ∈ range 4, (κs c) (x i) ^ 2 / 2 - ∑ i_1 ∈ range NA, al i_1 * (ff (NF + i_1)) (x i) + 1 / 2 * ∑ p ∈ range NG, gC p * ∑ j ∈ range 11, (mkG (Sf p j)).f (x i) -/ refine congrArg₂ _ (congrArg₂ _ (sr fun _ _ => by ring) rfl) (congrArg _ (sr fun p hp => congrArg _ (sr fun j hj => gb_ap (g := mkG (Sf p j)) (Sf0 hp hj) _)))
  let C := EN-361*0.00000001+19*∑ c ∈ range 8, k0 c
  let hv (n : ℕ) := ∑ c ∈ range 4, (0.000005:ℝ)•HB (1/(n+1)) (by positivity) (Ce c)
  have hva (n x) : hv n x = ∑ c ∈ range 4, 0.000005*(1/(‖x-Ce c‖^2+1/((n:ℝ)+1))) := by simp [hv]
  refine lower_lim h ik L L0 (W+XX (bc Vs)+C•1) (fun n => XX (hv n)) (fun n x => by simp only [XX_ap, hva]; positivity) ((ae_good Ce).mono fun x ⟨a,b⟩ => ⟨∑ i, ∑ c ∈ range 4, 0.000005/‖x i-Ce c‖^2, ?_, ?_⟩) fun n => hL.trans ?_
  --> x : Cf;  x✝ : (∀ (i : Fin 19) (c : ℕ), x i ≠ Ce c) ∧ ∀ (i j : Fin 19), i ≠ j → x i ≠ x j
  --> a : ∀ (i : Fin 19) (c : ℕ), x i ≠ Ce c;  b : ∀ (i j : Fin 19), i ≠ j → x i ≠ x j
  --> ⊢ Filter.Tendsto (fun n => (XX (hv n)) x) Filter.atTop (𝓝 (∑ i, ∑ c ∈ range 4, 5e-6 / ‖x i - Ce c‖ ^ 2))
  · simp only [XX_ap, hva, mul_one_div]; refine tendsto_finset_sum _ fun i _ => tendsto_finset_sum _ fun c _ => tendsto_const_nhds.div ?_ (by simpa [sub_eq_zero] using a i c)
    --> i : Fin 19;  x✝¹ : i ∈ univ;  c : ℕ;  x✝ : c ∈ range 4
    --> ⊢ Filter.Tendsto (fun n => ‖x i - Ce c‖ ^ 2 + 1 / (↑n + 1)) Filter.atTop (𝓝 (‖x i - Ce c‖ ^ 2))
    simpa using tendsto_one_div_add_atTop_nhds_zero_nat.const_add (‖x i-Ce c‖^2)
  --> x : Cf;  x✝ : (∀ (i : Fin 19) (c : ℕ), x i ≠ Ce c) ∧ ∀ (i j : Fin 19), i ≠ j → x i ≠ x j
  --> a : ∀ (i : Fin 19) (c : ℕ), x i ≠ Ce c;  b : ∀ (i j : Fin 19), i ≠ j → x i ≠ x j
  --> ⊢ (W + XX (bc Vs) + C • 1) x - ∑ i, ∑ c ∈ range 4, 5e-6 / ‖x i - Ce c‖ ^ 2 ≤ states.potential x
  · have p := sum_le_sum fun i (_ : i ∈ univ) => V_le (a i)
    --> p : ∑ i, (∑ c ∈ range 8, k0 c + Vs (x i)) ≤ ∑ i, (∑ c ∈ range 4, (5e-6 / ‖x i - Ce c‖ ^ 2 - ZN c / ‖x i - Ce c‖ - (κs c) (x i) ^ 2 / 2) + ∑ j ∈ range NA, al j * (ff (NF + j)) (x i) - 1 / 2 * ∑ p ∈ range NG, selfp p (x i))
    have q := sum_le_sum fun i (_ : i ∈ univ) => sum_le_sum fun j (hj : j ∈ Iio i) => wsum_le (b i j (mem_Iio.1 hj).ne')
    --> q : ∑ i, ∑ i_1 < i, wsum (x i) (x i_1) ≤ ∑ i, ∑ i_1 < i, (1 / ‖x i - x i_1‖ + 1e-8)
    have r : ∑ i : Fin 19, ∑ _j ∈ Iio i, (0.00000001:ℝ) ≤ 361*0.00000001 := by norm_num [Fin.sum_univ_succ]
    rw [show (W+XX (bc Vs)+C•1) x = W x+∑ i, Vs (x i)+C by simp, hW, pot_eq]
    --> ⊢ ∑ i, ∑ j < i, wsum (x i) (x j) + ∑ i, v (x i) + ∑ i, Vs (x i) + C - … ≤ ∑ i, ∑ j < i, 1 / ‖x i - x j‖ - ∑ i, ∑ c ∈ range 4, ZN c / ‖x i - Ce c‖ + EN
    simp only [v, C, sum_add_distrib, sum_sub_distrib] at p q ⊢; rw [Fin.sum_const, nsmul_eq_mul] at p; push_cast at p; linarith
  --> n : ℕ
  --> ⊢ LB ≤ (∫ (x : Fin 19 → Space), kinetic states.mass ψ x) + ∫ (x : Cf), (W + XX (bc Vs) + C • 1 - XX (hv n)) x * ψ x ^ 2
  have o := ob (bc Vs+par 0•1-hv n) (range (M)) (fun p => (vec M (KT p) χ)+(2:ℝ)•if p < NX then ζ p else 0) χ fun φ cφ => by
    --> φ : S1;  cφ : HasCompactSupport ⇑φ
    --> ⊢ 0 ≤ ((kin φ) φ / 2 + ∫ (z : Space), (bc Vs + par 0 • 1 - hv n) z * (φ z * φ z)) + ∑ a ∈ range M, (ip (vec M (KT a) χ + 2 • if a < NX then ζ a else 0)) φ * (ip (χ a)) φ
    have i (g : Space →ᵇ ℝ) : HI (fun z => g z*(φ z*φ z)) (∫ z, g z*(φ z*φ z)) := ⟨(ig2 φ φ).bdd_mul g.continuous.aestronglyMeasurable (.of_forall g.norm_coe_le_norm), rfl⟩
    have j (f g : S1) : HI (fun z => f z*g z) (ip f g) := ⟨ig2 f g, (ip_def f g).symm⟩
    have a := ((j (sm Vs φ) φ).add ((j φ φ).mul (par 0))).le ((i (bc Vs+par 0•1-hv n)).add ((HI.sum (range 4) fun c _ => i (HB (1/(n+1)) (by positivity) (Ce c))).mul 0.000005)) fun z => by
      --> z : Space
      --> ⊢ ((sm Vs) φ) z * φ z + par 0 * (φ z * φ z) ≤ … + 5e-6 * ∑ i ∈ range 4, (HB (1 / (↑n + 1)) ⋯ (Ce i)) z * (φ z * φ z)
      simp [hva, ← sum_mul, ← mul_sum]; /-> ⊢ Vs z * φ z * φ z + par 0 * (φ z * φ z) ≤ (Vs z + par 0 - 5e-6 * ∑ i ∈ range 4, (‖z - Ce i‖ ^ 2 + (↑n + 1)⁻¹)⁻¹) * (φ z * φ z) + 5e-6 * ((∑ i ∈ range 4, (‖z - Ce i‖ ^ 2 + (↑n + 1)⁻¹)⁻¹) * (φ z * φ z)) -/ linarith
    --> a : (ip ((sm Vs) φ)) φ + par 0 * (ip φ) φ ≤ (∫ (z : Space), (bc Vs + par 0 • 1 - hv n) z * (φ z * φ z)) + 5e-6 * ∑ i ∈ range 4, ∫ (z : Space), (HB (1 / (↑n + 1)) ⋯ (Ce i)) z * (φ z * φ z)
    have b := sl fun c (_ : c < 4) => hardy φ cφ (Ce c) (e := 1/(n+1)) (by positivity)
    --> b : ∑ i ∈ range 4, ∫ (x : Space), 1 / (‖x - Ce i‖ ^ 2 + 1 / (↑n + 1)) * (φ x * φ x) ≤ ∑ i ∈ range 4, 4 * (kin φ) φ
    have c : ∑ p ∈ range M, ip (vec M (KT p) χ+(2:ℝ)•if p < NX then ζ p else 0) φ*ip (χ p) φ = Qf M (fun p => ip (χ p) φ) KT+2*Dd NX (fun p => ip (χ p) φ) fun p => ip (ζ p) φ := by
      rw [Dd_def, Dd_sym, ← Dd_pad f_sz.1, ← Dd_mul, ← Dd_add]; refine dr fun p _ => ?_; blin; rw [vL, Dd_sym]; /-> p : ℕ;  x✝ : p < M  ⊢ Dd M (fun i => (ip (χ i)) φ) (KT p) + 2 * (ip (if p < NX then ζ p else 0)) φ = (Dd M (fun p => (ip (χ p)) φ) fun q => KT p q) + 2 * if p < NX then (ip (ζ p)) φ else 0 -/ split_ifs <;> simp
    simp only [HB_ap] at a; rw [sum_const, card_range, nsmul_eq_mul] at b; push_cast at b; /-> a : … ≤ … + 5e-6 * ∑ i ∈ range 4, ∫ (z : Space), 1 / (‖z - Ce i‖ ^ 2 + 1 / (↑n + 1)) * (φ z * φ z);  b : ∑ i ∈ range 4, ∫ (x : Space), 1 / (‖x - Ce i‖ ^ 2 + 1 / (↑n + 1)) * (φ x * φ x) ≤ 4 * (4 * (kin φ) φ) -/ linarith [onebody φ]
  --> o : 0 ≤ T / 2 + II (XX (bc Vs + par 0 • 1 - hv n) * (s.F * s.F)) + ∑ a ∈ range M, (s.γ (vec M (KT a) χ + 2 • if a < NX then ζ a else 0)) (χ a)
  have o1 : ∑ p ∈ range M, s.γ (vec M (KT p) χ+(2:ℝ)•if p < NX then ζ p else 0) (χ p) = Tr s M KT+2*∑ p ∈ range NX, s.γ (ζ p) (χ p) := by
    rw [← s_pad f_sz.1, mul_sum, Tr, ← sum_add_distrib]; refine sr fun p _ => ?_; blin; rw [ga_comm, vR, Dd_sym]; /-> p : ℕ;  x✝ : p < M  ⊢ Dd M (fun i => (s.γ (χ p)) (χ i)) (KT p) + 2 * (s.γ (if p < NX then ζ p else 0)) (χ p) = Dd M (fun q => (s.γ (χ p)) (χ q)) (KT p) + 2 * if p < NX then (s.γ (ζ p)) (χ p) else 0 -/ split_ifs <;> simp
  have o2 : Tr s M KT = ∑ c ∈ range 4, Tr s M (KP c)+∑ k ∈ range NO, s.γ (vec M (oo k) χ) (vec M (oo k) χ)-1/2*Tr s NX KG := by
    unfold KT; simp only [Tr_add, Tr_sub, Tr_mul, Tr_sum]; simp only [Tr_v]; congr 2
    --> ⊢ (Tr s M fun p q => if p < NX ∧ q < NX then KG p q else 0) = Tr s NX KG
    simp only [Tr, ite_and, Dd_if, Dd_zero, Dd_pad f_sz.1, s_pad f_sz.1]
  have o3 := sl fun k (_ : k < NO) => ga_pauli s (vec M (oo k) χ)
  --> o3 : ∑ i ∈ range NO, (s.γ (vec M (oo i) χ)) (vec M (oo i) χ) ≤ ∑ i ∈ range NO, 2 * (ip (vec M (oo i) χ)) (vec M (oo i) χ)
  obtain ⟨b,hb⟩ := ons_pt
  --> b : ℕ → ℝ
  --> hb : ∀ (x : Cf), ∑ l ∈ range NL, (∑ k, (fl l) (x k) - b l) ^ 2 + 2 * ∑ k, ∑ j ∈ range NA, al j * (ff (NF + j)) (x k) - cmf ≤ 2 * ∑ i, ∑ j < i, ∑ p ∈ range NG, (GP p).W (x i) (x j) + ∑ k, ∑ p ∈ range NG, selfp p (x k)
  choose! B B1 B2 using core_ineq s
  --> B : ℕ → BF
  --> B1 : ∀ c < 4, ∀ (x : Cf), (B c) x ≤ (∑ k ∈ S0, ∑ l ∈ S0ᶜ, ∑ m ∈ range 5, (PP c m).W (x k) (x l) + ∑ k, (κs c) (x k) ^ 2 / 2) * s.F x ^ 2
  --> B2 : ∀ c < 4, Tr s M (KP c) - Numerics.Pc c ≤ II (B c)
  have o4 := sl B2
  --> o4 : ∑ i ∈ range 4, (Tr s M (KP i) - Numerics.Pc i) ≤ ∑ i ∈ range 4, II (B i)
  have m : II ((1/2:ℝ)•∑ l ∈ range NL, (XX (bc (fl l))*s.F-b l•s.F)*(XX (bc (fl l))*s.F-b l•s.F)+∑ c ∈ range 4, B c+XX (bc Vs+par 0•1-hv n)*(s.F*s.F)+(C-19*par 0-cmf/2)•(s.F*s.F)) ≤ II ((W+XX (bc Vs)+C•1-XX (hv n))*s.F^2) := II_mono fun x => by
    --> x : Fin 19 → Space
    --> ⊢ ((1 / 2) • ∑ l ∈ range NL, (XX (bc (fl l)) * s.F - b l • s.F) * (XX (bc (fl l)) * s.F - b l • s.F) + ∑ c ∈ range 4, B c + XX (bc Vs + par 0 • 1 - hv n) * (s.F * s.F) + (C - 19 * par 0 - cmf / 2) • (s.F * s.F)) x ≤ (… * s.F ^ 2) x
    have a := sl fun c hc => B1 c hc x
    --> a : ∑ i ∈ range 4, (B i) x ≤ ∑ i ∈ range 4, (∑ k ∈ S0, ∑ l ∈ S0ᶜ, ∑ m ∈ range 5, (PP i m).W (x k) (x l) + ∑ k, (κs i) (x k) ^ 2 / 2) * s.F x ^ 2
    have t := sl fun c (hc : c < 4) => sum_tri2 (fun i j => ∑ m ∈ range 5, (PP c m).W (x j) (x i)) fun _ _ => sum_nonneg fun m hm => (PP_ok hc (mem_range.1 hm)).W0 _ _
    --> t : ∑ i ∈ range 4, ∑ k ∈ S0, ∑ l ∈ S0ᶜ, ∑ m ∈ range 5, (PP i m).W (x k) (x l) ≤ ∑ i ∈ range 4, ∑ i_1, ∑ j < i_1, ∑ m ∈ range 5, (PP i m).W (x j) (x i_1)
    have w := sum_le_sum fun i (_ : i ∈ univ) => sum_le_sum fun j (_ : j ∈ Iio i) => W_le (x i) (x j)
    --> w : ∑ i, ∑ i_1 < i, (∑ p ∈ range NG, (GP p).W (x i) (x i_1) + ∑ c ∈ range 4, ∑ l ∈ range 5, (PP c l).W (x i) (x i_1)) ≤ ∑ i, ∑ i_1 < i, wsum (x i) (x i_1)
    have k : 1/2*∑ l ∈ range NL, (∑ k, fl l (x k)-b l)^2+∑ c ∈ range 4, (∑ k ∈ S0, ∑ l ∈ S0ᶜ, ∑ m ∈ range 5, (PP c m).W (x k) (x l)+∑ k, κs c (x k)^2/2)-cmf/2 ≤ W x := by
      have t := t.trans_eq (sr (g := fun c => ∑ i, ∑ j ∈ Iio i, ∑ m ∈ range 5, (PP c m).W (x i) (x j)) fun c _ => sum_congr rfl fun i _ => sum_congr rfl fun j _ => sr fun m _ => (PP c m).Ws (x j) (x i))
      --> t : … ≤ ∑ i ∈ range 4, ∑ i_1, ∑ j < i_1, ∑ m ∈ range 5, (PP i m).W (x i_1) (x j)
      simp only [hW, v, sum_add_distrib, sum_sub_distrib, ← mul_sum, sum_comm (s := range 4)] at t w ⊢; linarith [hb x]
    have k := mul_le_mul_of_nonneg_right k (sq_nonneg (s.F x))
    --> k : (… - cmf / 2) * s.F x ^ 2 ≤ W x * s.F x ^ 2
    rw [← sum_mul] at a
    --> a : ∑ i ∈ range 4, (B i) x ≤ (∑ i ∈ range 4, …) * s.F x ^ 2
    have e : (∑ l ∈ range NL, (XX (bc (fl l))*s.F-b l•s.F)*(XX (bc (fl l))*s.F-b l•s.F)) x = (∑ l ∈ range NL, (∑ k, fl l (x k)-b l)^2)*s.F x^2 := by
      rw [BoundedContinuousFunction.sum_apply, sum_mul]; /-> ⊢ ∑ i ∈ range NL, ((XX (bc (fl i)) * s.F - b i • s.F) * (XX (bc (fl i)) * s.F - b i • s.F)) x = ∑ i ∈ range NL, (∑ k, (fl i) (x k) - b i) ^ 2 * s.F x ^ 2 -/ exact sr fun l _ => by simp; /-> l : ℕ;  x✝ : l < NL  ⊢ ((∑ j, (fl l) (x j)) * s.F x - b l * s.F x) * ((∑ j, (fl l) (x j)) * s.F x - b l * s.F x) = (∑ j, (fl l) (x j) - b l) ^ 2 * s.F x ^ 2 -/ ring
    simp only [BoundedContinuousFunction.add_apply, BoundedContinuousFunction.smul_apply, e]; simp; /-> ⊢ 2⁻¹ * ((∑ l ∈ range NL, (∑ k, (fl l) (x k) - b l) ^ 2) * s.F x ^ 2) + ∑ c ∈ range 4, (B c) x + (∑ j, Vs (x j) + par 0 * 19 - ∑ j, (hv n) (x j)) * (s.F x * s.F x) + (C - 19 * par 0 - cmf / 2) * (s.F x * s.F x) ≤ (W x + ∑ j, Vs (x j) + C - ∑ j, (hv n) (x j)) * s.F x ^ 2 -/ linarith
  rw [hT, ← iv]; refine le_trans ?_ (add_le_add le_rfl m)
  --> ⊢ LB ≤ T / 2 + II ((1 / 2) • ∑ l ∈ range NL, (XX (bc (fl l)) * s.F - b l • s.F) * (XX (bc (fl l)) * s.F - b l • s.F) + ∑ c ∈ range 4, B c + XX (bc Vs + par 0 • 1 - hv n) * (s.F * s.F) + (C - 19 * par 0 - cmf / 2) • (s.F * s.F))
  simp only [map_add II, map_smul II, map_sum II, smul_eq_mul, s.n1, LB, SU_v le_rfl, C]
  --> ⊢ EN - 361 * 1e-8 + 19 * (∑ c ∈ range 8, k0 c - par 0) - cmf / 2 - ∑ c ∈ range 4, Numerics.Pc c - 2 * ∑ i ∈ range NO, (ip (vec M (oo i) χ)) (vec M (oo i) χ) ≤ T / 2 + (1 / 2 * ∑ x ∈ range NL, II ((XX (bc (fl x)) * s.F - b x • s.F) * (XX (bc (fl x)) * s.F - b x • s.F)) + ∑ x ∈ range 4, II (B x) + II (XX (bc Vs + par 0 • 1 - hv n) * (s.F * s.F)) + (EN - 361 * 1e-8 + 19 * ∑ c ∈ range 8, k0 c - 19 * par 0 - cmf / 2) * 1)
  rw [← mul_sum] at o3; rw [sum_sub_distrib] at o4; /-> o3 : … ≤ 2 * ∑ i ∈ range NO, …;  o4 : ∑ x ∈ range 4, Tr s M (KP x) - ∑ x ∈ range 4, Numerics.Pc x ≤ ∑ i ∈ range 4, II (B i) -/ linarith [G_all s b]
end
section
open Numerics hiding vol fe EE gk Pc
def hf (p : ℕ) := gf (hb p)
def orb (i : ℕ) := vec HN (hO i) hf
def Gv (i : ℕ) := vec HN (hG i) hf
def Cv (i : ℕ) := vec HN (hc i) hf
lemma hg2 (i) : hg i^2 = 1 := by unfold hg; /-> ⊢ (if hp i = 0 then 1 else -1) ^ 2 = 1 -/ split_ifs <;> simp
lemma ip_mir {f g : S1} {a b : ℝ} (p : ∀ x, f (mir x) = a*f x) (q : ∀ x, g (mir x) = b*g x) : ip f g = a*b*ip f g := by
  let e : Space ≃ₗᵢ[ℝ] Space := LinearIsometryEquiv.piLpCongrRight 2 ![.refl ℝ ℝ, .refl ℝ ℝ, .neg ℝ]
  have k (x) : e x = mir x := by ext i; /-> i : Fin 3  ⊢ (e x).ofLp i = (mir x).ofLp i -/ fin_cases i <;> rfl
  rw [ip_def, ← integral_const_mul, ← e.measurePreserving.integral_comp e.toHomeomorph.measurableEmbedding]
  --> ⊢ ∫ (x : Space), f (e x) * g (e x) ∂volume = ∫ (a_1 : Space), a * b * (f a_1 * g a_1)
  simp only [k, p, q, mul_mul_mul_comm]
lemma HI.dd {Y : Type} [MeasureSpace Y] {n} (c : ℕ → ℝ) {f : ℕ → Y → ℝ} {a : ℕ → ℝ} (h : ∀ i < n, HI (f i) (a i)) : HI (fun x => Dd n c (f · x)) (Dd n c a) := HI.sum _ fun i k => (h i (mem_range.1 k)).mul _
lemma orb_eq (i) : orb i = (1/√(hn i))•Gv i := by simp only [orb, Gv, vec, hO, smul_sum, mul_smul]
def nuc (x : Space) := ∑ c ∈ range 4, ZN c/‖x-Ce c‖
variable [Fact Facts]
lemma hb0 {p} (h : p < HN) : 0 < hb p 0 := (f_hb p h).1
lemma hS_v (a b : ℕ → ℝ) : ∑ p ∈ range HN, a p*∑ q ∈ range HN, b q*hS p q = ip (vec HN a hf) (vec HN b hf) := vB' fun p hp q hq => gf_ip _ _ (hb0 hp) (hb0 hq)
lemma hn_eq (i) : hn i = ip (Gv i) (Gv i) := hS_v ..
lemma Gv_eq (i) : Cv i = Gv i+vec i (fun j => ip (Gv j) (Cv i)/ip (Gv j) (Cv j)) Gv := by
  unfold Gv; rw [← vec_vec, Cv, vec, vec, vec, ← sum_add_distrib]; refine sr fun p _ => ?_
  --> p : ℕ;  x✝ : p < HN
  --> ⊢ hc i p • hf p = hG i p • hf p + (Dd i (fun j => (ip (vec HN (hG j) hf)) (∑ i_1 ∈ range HN, hc i i_1 • hf i_1) / (ip (vec HN (hG j) hf)) (Cv j)) fun x => hG x p) • hf p
  rw [← add_smul, hG]; simp only [hD, hS_v, Dd]; /-> ⊢ hc i p • hf p = (hc i p - ∑ i_1 ∈ range i, (ip (vec HN (hG i_1) hf)) (vec HN (hc i) hf) / (ip (vec HN (hG i_1) hf)) (vec HN (hc i_1) hf) * hG i_1 p + ∑ i_1 ∈ range i, (ip (vec HN (hG i_1) hf)) (∑ i_2 ∈ range HN, hc i i_2 • hf i_2) / (ip (vec HN (hG i_1) hf)) (Cv i_1) * hG i_1 p) • hf p -/ simp [Cv, vec]
lemma Gv_ok (i) (h : i < HO) : (∀ j < i, ip (Gv j) (Gv i) = 0) ∧ ∀ x, Gv i (mir x) = hg i*Gv i x := by
  induction i using Nat.strong_induction_on with | _ i ih
  --> ih : ∀ m < i, m < HO → (∀ j < m, (ip (Gv j)) (Gv m) = 0) ∧ ∀ (x : Space), (Gv m) (mir x) = hg m * (Gv m) x
  have ih (j) (k : j < i) := ih j k (by omega)
  --> ih : ∀ j < i, (∀ j_1 < j, (ip (Gv j_1)) (Gv j) = 0) ∧ ∀ (x : Space), (Gv j) (mir x) = hg j * (Gv j) x
  refine ⟨fun j k => ?_, fun x => ?_⟩
  --> j : ℕ;  k : j < i  ⊢ (ip (Gv j)) (Gv i) = 0
  · have a : ip (Gv j) (Cv j) = ip (Gv j) (Gv j) := by rw [Gv_eq j, map_add, vR, dr fun l g => (ip_comm ..).trans ((ih j k).1 l g), Dd_zero, add_zero]
    have b := congrArg (ip (Gv j)) (Gv_eq i)
    --> b : (ip (Gv j)) (Cv i) = (ip (Gv j)) (Gv i + vec i (fun j => (ip (Gv j)) (Cv i) / (ip (Gv j)) (Cv j)) Gv)
    rw [map_add, vR, Dd, sum_eq_single_of_mem j (mem_range.2 k), a, ← hn_eq, div_mul_cancel₀ _ (f_hn j (by omega)).ne'] at b; /-> b : (ip (Gv j)) (Cv i) = (ip (Gv j)) (Gv i) + (ip (Gv j)) (Cv i) -/ linarith
    --> b : (ip (Gv j)) (Cv i) = (ip (Gv j)) (Gv i) + ∑ i_1 ∈ range i, (ip (Gv i_1)) (Cv i) / (ip (Gv i_1)) (Cv i_1) * (ip (Gv j)) (Gv i_1)
    --> ⊢ ∀ b ∈ range i, b ≠ j → (ip (Gv b)) (Cv i) / (ip (Gv b)) (Cv b) * (ip (Gv j)) (Gv b) = 0
    intro l g e; rcases e.lt_or_gt with e|e
    --> l : ℕ;  g : l ∈ range i;  e✝ : l ≠ j;  e : l < j
    --> ⊢ (ip (Gv l)) (Cv i) / (ip (Gv l)) (Cv l) * (ip (Gv j)) (Gv l) = 0
    · rw [ip_comm (Gv j), (ih j k).1 l e, mul_zero]
    --> l : ℕ;  g : l ∈ range i;  e✝ : l ≠ j;  e : j < l
    --> ⊢ (ip (Gv l)) (Cv i) / (ip (Gv l)) (Cv l) * (ip (Gv j)) (Gv l) = 0
    · rw [(ih l (mem_range.1 g)).1 j e, mul_zero]
  --> x : Space
  have c (x) : Cv i (mir x) = hg i*Cv i x := by
    simp only [Cv, vec_ap, Dd, mul_sum]
    --> ⊢ ∑ i_1 ∈ range HN, hc i i_1 * (hf i_1) (mir x) = ∑ i_1 ∈ range HN, hg i * (hc i i_1 * (hf i_1) x)
    have m (p) (k : p ∈ range HN) := mem_range.2 (f_hb p (mem_range.1 k)).2.1
    --> m : ∀ p ∈ range HN, hs p ∈ range HN
    have n (p) (k : p ∈ range HN) := (f_hb p (mem_range.1 k)).2.2.1
    --> n : ∀ p ∈ range HN, hs (hs p) = p
    refine (sum_nbij' hs hs m m n n fun p k => ?_).symm
    --> p : ℕ;  k : p ∈ range HN  ⊢ hg i * (hc i p * (hf p) x) = hc i (hs p) * (hf (hs p)) (mir x)
    obtain ⟨a,b,-,e0,e1,e2,e3,e4,e⟩ := f_hb p (mem_range.1 k)
    --> a : 0 < hb p 0;  b : hs p < HN;  e0 : hb (hs p) 0 = hb p 0;  e1 : hb (hs p) 1 = hb p 1
    --> e2 : hb (hs p) 2 = hb p 2;  e3 : hb (hs p) 3 = -hb p 3;  e4 : hb (hs p) 4 = hb p 4
    --> e : ∀ i < HO, hc i (hs p) = hg i * hc i p
    rw [e i h, hf, hf, gf_ap _ a, gf_ap _ (hb0 b), mul_assoc]; simp only [G.f, mkG, e0, e1, e2, e3, e4, nsq]; congr 5; simp [mir]; /-> ⊢ (x.ofLp 2 - hb p 3) ^ 2 = (-x.ofLp 2 + hb p 3) ^ 2 -/ ring
  rw [eq_sub_of_add_eq (Gv_eq i).symm]; simp only [sub_apply, c, mul_sub, vec_ap, Dd, mul_sum]; congr 1; refine sr fun j k => ?_
  --> j : ℕ;  k : j < i
  --> ⊢ (ip (Gv j)) (Cv i) / (ip (Gv j)) (Cv j) * (Gv j) (mir x) = hg i * ((ip (Gv j)) (Cv i) / (ip (Gv j)) (Cv j) * (Gv j) x)
  rw [(ih j k).2]; /-> ⊢ … * (hg j * (Gv j) x) = … -/ linear_combination (hg j*Gv j x/ip (Gv j) (Cv j))*ip_mir (ih j k).2 c+(hg i*ip (Gv j) (Cv i)*Gv j x/ip (Gv j) (Cv j))*hg2 j
lemma orb_ip {i j} (a : i < HO) (b : j < HO) : ip (orb i) (orb j) = if i = j then 1 else 0 := by
  rw [orb_eq, orb_eq]; blin; rcases lt_trichotomy i j with e|rfl|e
  --> e : i < j  ⊢ 1 / √(hn j) * (1 / √(hn i) * (ip (Gv i)) (Gv j)) = if i = j then 1 else 0
  · simp [(Gv_ok j b).1 i e, e.ne]
  --> b : i < HO  ⊢ 1 / √(hn i) * (1 / √(hn i) * (ip (Gv i)) (Gv i)) = if i = i then 1 else 0
  · have := f_hn i a; rw [← hn_eq, if_pos rfl]; field_simp; /-> this : 0 < hn i  ⊢ hn i = √(hn i) ^ 2 -/ rw [sq_sqrt this.le]
  --> e : j < i  ⊢ 1 / √(hn j) * (1 / √(hn i) * (ip (Gv i)) (Gv j)) = if i = j then 1 else 0
  · rw [ip_comm]; /-> ⊢ 1 / √(hn j) * (1 / √(hn i) * (ip (Gv j)) (Gv i)) = if i = j then 1 else 0 -/ simp [(Gv_ok i a).1 j e, e.ne']
lemma hP_eq {p q} (a : p < HN) (b : q < HN) : 0 < hP p q 0 ∧ ∀ x, (mkG (hP p q)).f x = hf p x*hf q x :=
  have k := add_pos (hb0 a) (hb0 b)
  ⟨k, fun x => by rw [← gf_ap _ k, ← sm_ap, hf, hf, ← gf_mu _ _ (hb0 a) (hb0 b)]; /-> ⊢ (gf (hP p q)) x = (gf (muf (hb p) (hb q))) x -/ rfl⟩
lemma hi_kin (f g : S1) : HI (fun x => ∑ k, pd k f x*pd k g x) (kin f g) := kin_def f g ▸ HI.sum _ fun _ _ => hi_ip _ _
lemma hi_one (i j) : HI (fun x => 1/2*∑ k, pd k (orb i) x*pd k (orb j) x-orb i x*orb j x*nuc x) (hone i j) := by
  have k (p) (a : p < HN) (q) (b : q < HN) : HI (fun x => hf p x*hf q x*nuc x) (1/2*kin (hf p) (hf q)-hH p q) := by
    obtain ⟨u,v⟩ := hP_eq a b
    --> u : 0 < hP p q 0;  v : ∀ (x : Space), (mkG (hP p q)).f x = (hf p) x * (hf q) x
    rw [hH, gf_ki _ _ (hb0 a) (hb0 b), hf, hf, sub_sub_cancel]; simp only [nuc, mul_sum]; refine HI.sum _ fun c _ => ?_
    --> c : ℕ;  x✝ : c ∈ range 4
    --> ⊢ HI (fun x => (gf (hb p)) x * (gf (hb q)) x * (ZN c / ‖x - Ce c‖)) (ZN c * (hP p q 4 * Numerics.vol (hP p q 0) * Numerics.fe (1 / hP p q 0) ((hP p q 1 - CE c 0) ^ 2 + (hP p q 2 - CE c 1) ^ 2 + (hP p q 3 - CE c 2) ^ 2)))
    have := (G.nuc (g := mkG (hP p q)) u (Ce c)).mul (ZN c)
    --> this : HI (fun x => ZN c * ((mkG (hP p q)).f x * ‖x - Ce c‖⁻¹)) (ZN c * ((mkG (hP p q)).q * fe (1 / (mkG (hP p q)).a) (‖(mkG (hP p q)).A - Ce c‖ ^ 2)))
    rw [nsq] at this; rw [fe_eq (by positivity)]; /-> this : HI … (ZN c * ((mkG (hP p q)).q * fe (1 / (mkG (hP p q)).a) (((mkG (hP p q)).A - Ce c).ofLp 0 ^ 2 + ((mkG (hP p q)).A - Ce c).ofLp 1 ^ 2 + ((mkG (hP p q)).A - Ce c).ofLp 2 ^ 2)))  ⊢ HI … (ZN c * (hP p q 4 * Numerics.vol (hP p q 0) * fe (1 / hP p q 0) …)) -/ exact this.cg fun x => by rw [v, hf, hf]; /-> x : Space  ⊢ ZN c * ((gf (hb p)) x * (gf (hb q)) x * ‖x - Ce c‖⁻¹) = (gf (hb p)) x * (gf (hb q)) x * (ZN c / ‖x - Ce c‖) -/ ring
  have k := ((hi_kin (orb i) (orb j)).mul (1/2)).add ((HI.dd (hO i) fun p a => HI.dd (hO j) (k p a)).mul (-1))
  --> k : HI (fun x => 1 / 2 * ∑ k, ((pd k) (orb i)) x * ((pd k) (orb j)) x + -1 * Dd HN (hO i) fun x_1 => Dd HN (hO j) fun x_2 => (hf x_1) x * (hf x_2) x * nuc x) (1 / 2 * (kin (orb i)) (orb j) + -1 * Dd HN (hO i) fun p => Dd HN (hO j) fun i => 1 / 2 * (kin (hf p)) (hf i) - hH p i)
  dlin at k; simp only [← vB, ← vec_ap] at k
  --> k : HI (fun x => … + -1 * ((vec HN (hO i) hf) x * (vec HN (hO j) hf) x * nuc x)) (1 / 2 * (kin (orb i)) (orb j) + -1 * (1 / 2 * (kin (vec HN (hO i) hf)) (vec HN (hO j) hf) - Dd HN (hO i) fun i => Dd HN (hO j) (hH i)))
  convert k using 1
  --> ⊢ … = fun x => 1 / 2 * ∑ k, ((pd k) (orb i)) x * ((pd k) (orb j)) x + -1 * ((vec HN (hO i) hf) x * (vec HN (hO j) hf) x * nuc x)
  · ext; unfold orb; /-> x✝ : Space  ⊢ 1 / 2 * ∑ k, ((pd k) (vec HN (hO i) hf)) x✝ * ((pd k) (vec HN (hO j) hf)) x✝ - (vec HN (hO i) hf) x✝ * (vec HN (hO j) hf) x✝ * nuc x✝ = 1 / 2 * ∑ k, ((pd k) (vec HN (hO i) hf)) x✝ * ((pd k) (vec HN (hO j) hf)) x✝ + -1 * ((vec HN (hO i) hf) x✝ * (vec HN (hO j) hf) x✝ * nuc x✝) -/ ring
  --> ⊢ hone i j = 1 / 2 * (kin (orb i)) (orb j) + -1 * (1 / 2 * (kin (vec HN (hO i) hf)) (vec HN (hO j) hf) - Dd HN (hO i) fun i => Dd HN (hO j) (hH i))
  · unfold orb hone Dd; /-> ⊢ ∑ p ∈ range HN, hO i p * ∑ q ∈ range HN, hO j q * hH p q = … + -1 * (1 / 2 * (kin (vec HN (hO i) hf)) (vec HN (hO j) hf) - ∑ i_1 ∈ range HN, hO i i_1 * (fun i => ∑ i_2 ∈ range HN, hO j i_2 * hH i i_2) i_1) -/ ring
lemma hi_two (i j k l) : HI (fun z : Space × Space => (orb i z.1*orb j z.1)*(orb k z.2*orb l z.2)*‖z.1-z.2‖⁻¹) (er i j k l) := by
  have c {p q} (a : p < HN) (b : q < HN) : ∃ g, hC (hix p q) = cgf g ∧ 0 < g 0 ∧ ∀ x, (mkG g).f x = hf p x*hf q x := by
    refine ⟨hP (hI (hix p q)) (hJ (hix p q)), rfl, ?_⟩; rw [(f_hx p a q b).1, (f_hx p a q b).2]
    --> ⊢ 0 < hP (max p q) (min p q) 0 ∧ ∀ (x : Space), (mkG (hP (max p q) (min p q))).f x = (hf p) x * (hf q) x
    rcases le_total p q with e|e <;> simp [e, hP_eq a b, hP_eq b a, mul_comm]
  have B (k l p q) (a : p < HN) (b : q < HN) : HI (fun z : Space × Space => (hf p z.1*hf q z.1)*(orb k z.2*orb l z.2)*‖z.1-z.2‖⁻¹) (hB k l (hix p q)) := by
    refine (HI.dd (hO k) fun r u => HI.dd (hO l) (f := fun s (z : Space × Space) => (hf p z.1*hf q z.1)*(hf r z.2*hf s z.2)*‖z.1-z.2‖⁻¹) fun s v => ?_).cg fun z => by dlin; /-> z : Space × Space  ⊢ (hf p) z.1 * (hf q) z.1 * ((Dd HN (hO k) fun i => (hf i) z.2) * Dd HN (hO l) fun i => (hf i) z.2) * ‖z.1 - z.2‖⁻¹ = … -/ simp only [orb, vec_ap]
    --> r : ℕ;  u : r < HN;  s : ℕ;  v : s < HN
    --> ⊢ HI (fun z => (hf p) z.1 * (hf q) z.1 * ((hf r) z.2 * (hf s) z.2) * ‖z.1 - z.2‖⁻¹) (hF (hix p q) (hix r s))
    obtain ⟨g,g1,g2,g3⟩ := c a b; obtain ⟨h,h1,h2,h3⟩ := c u v
    --> g : ℕ → ℝ;  g1 : hC (hix p q) = cgf g;  g2 : 0 < g 0
    --> g3 : ∀ (x : Space), (mkG g).f x = (hf p) x * (hf q) x;  h : ℕ → ℝ;  h1 : hC (hix r s) = cgf h
    --> h2 : 0 < h 0;  h3 : ∀ (x : Space), (mkG h).f x = (hf r) x * (hf s) x
    have : hF (hix p q) (hix r s) = (mkG g).co (mkG h) := by
      rw [hF, hE, if_pos min_le_max]; change cof (hC _) (hC _) = _
      --> ⊢ cof (hC (max (hix p q) (hix r s))) (hC (min (hix p q) (hix r s))) = (mkG g).co (mkG h)
      rcases le_total (hix p q) (hix r s) with e|e <;> simp only [max_eq_left, max_eq_right, min_eq_left, min_eq_right, e, g1, h1, mk_co _ _ g2 h2, mk_co _ _ h2 g2]
      --> e : hix p q ≤ hix r s  ⊢ (mkG h).co (mkG g) = (mkG g).co (mkG h)
      rw [G.co, G.co, add_comm, norm_sub_rev, mul_comm (G.q _)]
    rw [this]; /-> ⊢ HI (fun z => (hf p) z.1 * (hf q) z.1 * ((hf r) z.2 * (hf s) z.2) * ‖z.1 - z.2‖⁻¹) ((mkG g).co (mkG h)) -/ simpa only [g3, h3] using G.eri (g := mkG g) (h := mkG h) g2 h2
  refine (HI.dd (hO i) fun p a => HI.dd (hO j) (f := fun q (z : Space × Space) => (hf p z.1*hf q z.1)*(orb k z.2*orb l z.2)*‖z.1-z.2‖⁻¹) fun q b => ?_).cg fun z => by dlin; /-> z : Space × Space  ⊢ ((Dd HN (hO i) fun i => (hf i) z.1) * Dd HN (hO j) fun i => (hf i) z.1) * ((orb k) z.2 * (orb l) z.2) * ‖z.1 - z.2‖⁻¹ = … -/ simp only [orb, vec_ap]
  --> p : ℕ;  a : p < HN;  q : ℕ;  b : q < HN
  --> ⊢ HI (fun z => (hf p) z.1 * (hf q) z.1 * ((orb k) z.2 * (orb l) z.2) * ‖z.1 - z.2‖⁻¹) (hV k l (hix p q))
  unfold hV hT; split_ifs
  --> h✝ : hu k l = 1
  --> ⊢ HI (fun z => (hf p) z.1 * (hf q) z.1 * ((orb k) z.2 * (orb l) z.2) * ‖z.1 - z.2‖⁻¹) (hB k l (hix p q))
  exacts [B k l p q a b, (B l k p q a b).cg fun _ => by ring, B k l p q a b]
lemma kd_Pr (f g x) : kd (Pr f) (Pr g) x = ∑ a, (1/2*∑ k, pd k (f a) (x a)*pd k (g a) (x a))*∏ i ∈ oth a a, f i (x i)*g i (x i) := by
  simp only [kd, Pr_d, mul_sum, sum_mul, prod_mul_distrib]; /-> ⊢ ∑ x_1, ∑ i, 1 / 2 * ((((pd i) (f x_1)) (x x_1) * ∏ i ∈ oth x_1 x_1, (f i) (x i)) * (((pd i) (g x_1)) (x x_1) * ∏ i ∈ oth x_1 x_1, (g i) (x i))) = ∑ x_1, ∑ i, 1 / 2 * (((pd i) (f x_1)) (x x_1) * ((pd i) (g x_1)) (x x_1)) * ((∏ i ∈ oth x_1 x_1, (f i) (x i)) * ∏ i ∈ oth x_1 x_1, (g i) (x i)) -/ exact sc2 fun _ _ _ _ => by ring
def OV (f g : Fin 19 → ℕ) (i : Fin 19) := ip (orb (f i)) (orb (g i))
def EV (f g : Fin 19 → ℕ) := ∑ a, hone (f a) (g a)*∏ i ∈ oth a a, OV f g i+1/2*∑ a, ∑ b, (if a = b then 0 else er (f a) (g a) (f b) (g b))*∏ i ∈ oth a b, OV f g i
def Po (f : Fin 19 → ℕ) := Pr fun i => orb (f i)
lemma hi_ov (f g) : HI (fun x => Po f x*Po g x) (∏ i, OV f g i) := (hi_pr fun _ => hi_ip _ _).cg fun _ => prod_mul_distrib
lemma hi_en (f g) : HI (fun x => kd (Po f) (Po g) x+(states.potential x-EN)*(Po f x*Po g x)) (EV f g) := by
  have h (i) := hi_ip (orb (f i)) (orb (g i))
  --> h : ∀ (i : Fin 19), HI (fun z => (orb (f i)) z * (orb (g i)) z) ((ip (orb (f i))) (orb (g i)))
  refine ((HI.sum _ fun a _ => hi_1 h a (hi_one _ _)).add ((HI.sum _ fun a _ => HI.sum _ (f := fun b (x : Cf) => 1/‖x a-x b‖*(Po f x*Po g x)) fun b _ => ?_).mul _)).cg fun x => ?_
  --> a : Fin 19;  x✝¹ : a ∈ univ;  b : Fin 19;  x✝ : b ∈ univ
  --> ⊢ HI (fun x => 1 / ‖x a - x b‖ * (Po f x * Po g x)) ((if a = b then 0 else er (f a) (g a) (f b) (g b)) * ∏ i ∈ oth a b, OV f g i)
  · split_ifs with e; /-> e : a = b  ⊢ HI (fun x => 1 / ‖x a - x b‖ * (Po f x * Po g x)) (0 * ∏ i ∈ oth a b, OV f g i) -/ simp [e, HI]
    --> e : ¬a = b
    --> ⊢ HI (fun x => 1 / ‖x a - x b‖ * (Po f x * Po g x)) (er (f a) (g a) (f b) (g b) * ∏ i ∈ oth a b, OV f g i)
    exact (hi_2 h e (hi_two ..)).cg fun x => by simp only [Po, Pr, ← prod_mul_distrib]; rw [oth2 e]; /-> x : Cf  ⊢ (orb (f a)) (x a) * (orb (g a)) (x a) * ((orb (f b)) (x b) * (orb (g b)) (x b)) * ‖x a - x b‖⁻¹ * ∏ i ∈ oth a b, (orb (f i)) (x i) * (orb (g i)) (x i) = 1 / ‖x a - x b‖ * ((orb (f a)) (x a) * (orb (g a)) (x a) * ((orb (f b)) (x b) * (orb (g b)) (x b)) * ∏ i ∈ oth a b, (orb (f i)) (x i) * (orb (g i)) (x i)) -/ ring
  --> x : Cf
  --> ⊢ ∑ i, (1 / 2 * ∑ k, ((pd k) (orb (f i))) (x i) * ((pd k) (orb (g i))) (x i) - (orb (f i)) (x i) * (orb (g i)) (x i) * nuc (x i)) * ∏ i ∈ oth i i, (orb (f i)) (x i) * (orb (g i)) (x i) + 1 / 2 * ∑ i, ∑ i_1, 1 / ‖x i - x i_1‖ * (Po f x * Po g x) = …
  have k (a) : orb (f a) (x a)*orb (g a) (x a)*nuc (x a)*∏ i ∈ oth a a, orb (f i) (x i)*orb (g i) (x i) = nuc (x a)*(Po f x*Po g x) := by simp only [Po, Pr, ← prod_mul_distrib]; rw [oth1 a]; /-> ⊢ … = nuc (x a) * ((orb (f a)) (x a) * (orb (g a)) (x a) * ∏ i ∈ oth a a, (orb (f i)) (x i) * (orb (g i)) (x i)) -/ ring
  simp only [sub_mul, k, sum_sub_distrib, ← sum_mul]
  --> ⊢ ∑ x_1, (1 / 2 * ∑ k, ((pd k) (orb (f x_1))) (x x_1) * ((pd k) (orb (g x_1))) (x x_1)) * ∏ i ∈ oth x_1 x_1, … - (∑ i, nuc (x i)) * (Po f x * Po g x) + 1 / 2 * ((∑ i, ∑ i_1, 1 / ‖x i - x i_1‖) * (Po f x * Po g x)) = kd (Po f) (Po g) x + (states.potential x * (Po f x * Po g x) - EN * (Po f x * Po g x))
  rw [sum_tri _ fun _ _ => by rw [norm_sub_rev], pot_eq, show kd (Po f) (Po g) x = _ from kd_Pr ..]; simp only [nuc, sub_self, norm_zero, div_zero, sum_const_zero]; /-> ⊢ … - (∑ i, ∑ c ∈ range 4, ZN c / ‖x i - Ce c‖) * (Po f x * Po g x) + 1 / 2 * ((2 * ∑ i, ∑ j < i, 1 / ‖x i - x j‖ + 0) * (Po f x * Po g x)) = ∑ a, (1 / 2 * ∑ k, ((pd k) (orb (f a))) (x a) * ((pd k) (orb (g a))) (x a)) * ∏ i ∈ oth a a, (orb (f i)) (x i) * (orb (g i)) (x i) + ((∑ i, ∑ j < i, 1 / ‖x i - x j‖ - ∑ i, ∑ c ∈ range 4, ZN c / ‖x i - Ce c‖ + EN) * (Po f x * Po g x) - EN * (Po f x * Po g x)) -/ ring
lemma df_eq (d e a b : ℕ) : df d e a b = 0 ↔ ∀ i : Fin 19, i.val ≠ a → i.val ≠ b → ob d i = ob e i := by
  rw [df, sum_range]; /-> ⊢ (∑ i, if ↑i = a ∨ ↑i = b ∨ ob d ↑i = ob e ↑i then 0 else 1) = 0 ↔ … -/ simp
def oS (d : ℕ) (σ : PM) (i : Fin 19) := ob d (σ i)
lemma sl_all {d e σ} (hd : d < HD) (he : e < HD) (hσ : σ ∈ HH) : ∑ τ ∈ HH, sg σ*sg τ*∏ i, OV (oS d σ) (oS e τ) i = (if df d e 19 19 = 0 then 1 else 0) ∧
    ∑ τ ∈ HH, sg σ*sg τ*EV (oS d σ) (oS e τ) = ∑ a ∈ range 19, (if df d e a a = 0 then hone (ob d a) (ob e a) else 0)+1/2*∑ a ∈ range 19, ∑ b ∈ range 19, if a ≠ b ∧ df d e a b = 0 then er (ob d a) (ob e a) (ob d b) (ob e b)-(if a/10 = b/10 then er (ob d a) (ob e b) (ob d b) (ob e a) else 0) else 0 := by
  have o (i j : ℕ) : ip (orb (ob d i)) (orb (ob e j)) = if ob d i = ob e j then 1 else 0 := orb_ip (f_oc d hd _ (by omega)).1 (f_oc e he _ (by omega)).1
  have k := slater hσ (fun i => ob d i = ob e i) (fun i j => ip (orb (ob d i)) (orb (ob e j))) fun i j h => by
    --> i j : Fin 19;  h : ↑i / 10 = ↑j / 10
    --> ⊢ (ip (orb (ob d ↑i))) (orb (ob e ↑j)) = if i = j ∧ ob d ↑i = ob e ↑i then 1 else 0
    rw [o]; refine if_congr ⟨fun g => ?_, fun ⟨a,b⟩ => a ▸ b⟩ rfl rfl
    --> g : ob d ↑i = ob e ↑j  ⊢ i = j ∧ ob d ↑i = ob e ↑i
    have := ((f_oc d hd (i%10) (by omega)).2 e he (j%10) (by omega)).resolve_left (not_not.2 g)
    --> this : ↑i % 10 = ↑j % 10
    obtain rfl : i = j := by omega
    --> ⊢ i = i ∧ ob d ↑i = ob e ↑i
    exact ⟨rfl,g⟩
  --> k : ∀ (a b : Fin 19) (X : Fin 19 → Fin 19 → ℝ), ∑ τ ∈ HH, sg σ * sg τ * (X (τ a) (τ b) * ∏ i ∈ oth a b, (ip (orb (ob d ↑(σ i)))) (orb (ob e ↑(τ i)))) = if ∀ (i : Fin 19), i ≠ σ a → i ≠ σ b → ob d ↑i = ob e ↑i then X (σ a) (σ b) - if σ a ≠ σ b ∧ ↑(σ a) / 10 = ↑(σ b) / 10 then X (σ b) (σ a) else 0 else 0
  constructor
  --> ⊢ ∑ τ ∈ HH, sg σ * sg τ * ∏ i, OV (oS d σ) (oS e τ) i = if df d e 19 19 = 0 then 1 else 0
  · simp only [oth1 0]; refine (k 0 0 fun i _ => ip (orb (ob d (σ 0))) (orb (ob e i))).trans ?_
    --> ⊢ (if ∀ (i : Fin 19), i ≠ σ 0 → i ≠ σ 0 → ob d ↑i = ob e ↑i then (ip (orb (ob d ↑(σ 0)))) (orb (ob e ↑(σ 0))) - if σ 0 ≠ σ 0 ∧ ↑(σ 0) / 10 = ↑(σ 0) / 10 then (ip (orb (ob d ↑(σ 0)))) (orb (ob e ↑(σ 0))) else 0 else 0) = if df d e 19 19 = 0 then 1 else 0
    simp only [o, df_eq, ne_eq, not_true, false_and, if_false, sub_zero, ← ite_and]; refine if_congr ?_ rfl rfl
    --> ⊢ (∀ (i : Fin 19), ¬i = σ 0 → ¬i = σ 0 → ob d ↑i = ob e ↑i) ∧ ob d ↑(σ 0) = ob e ↑(σ 0) ↔ ∀ (i : Fin 19), ¬↑i = 19 → ¬↑i = 19 → ob d ↑i = ob e ↑i
    exact ⟨fun ⟨a,b⟩ i _ _ => by by_cases g : i = σ 0; rwa [g]; exact a i g g, fun h => ⟨fun i _ _ => h i i.2.ne i.2.ne, h _ (Fin.is_lt _).ne (Fin.is_lt _).ne⟩⟩
  --> ⊢ ∑ τ ∈ HH, sg σ * sg τ * EV (oS d σ) (oS e τ) = (∑ a ∈ range 19, if df d e a a = 0 then hone (ob d a) (ob e a) else 0) + 1 / 2 * ∑ a ∈ range 19, ∑ b ∈ range 19, if a ≠ b ∧ df d e a b = 0 then er (ob d a) (ob e a) (ob d b) (ob e b) - if a / 10 = b / 10 then er (ob d a) (ob e b) (ob d b) (ob e a) else 0 else 0
  simp only [EV, mul_add, sum_add_distrib, mul_left_comm _ (1/2:ℝ)]; rw [← mul_sum]; refine congrArg₂ (·+1/2*·) ?_ ?_ <;> simp only [mul_sum, sum_comm (s := HH), sum_range]
  --> ⊢ ∑ y, ∑ x ∈ HH, sg σ * sg x * (hone (oS d σ y) (oS e x y) * ∏ i ∈ oth y y, OV (oS d σ) (oS e x) i) = ∑ i, if df d e ↑i ↑i = 0 then hone (ob d ↑i) (ob e ↑i) else 0
  · refine Fintype.sum_equiv σ _ _ fun a => (k a a fun i _ => hone (ob d (σ a)) (ob e i)).trans ?_
    --> a : Fin 19
    --> ⊢ (if ∀ (i : Fin 19), i ≠ σ a → i ≠ σ a → ob d ↑i = ob e ↑i then hone (ob d ↑(σ a)) (ob e ↑(σ a)) - if σ a ≠ σ a ∧ ↑(σ a) / 10 = ↑(σ a) / 10 then hone (ob d ↑(σ a)) (ob e ↑(σ a)) else 0 else 0) = if df d e ↑(σ a) ↑(σ a) = 0 then hone (ob d ↑(σ a)) (ob e ↑(σ a)) else 0
    simp [df_eq, Fin.val_inj]
  --> ⊢ ∑ x, ∑ y, ∑ x_1 ∈ HH, sg σ * sg x_1 * ((if x = y then 0 else er (oS d σ x) (oS e x_1 x) (oS d σ y) (oS e x_1 y)) * ∏ i ∈ oth x y, OV (oS d σ) (oS e x_1) i) = ∑ i, ∑ i_1, if ↑i ≠ ↑i_1 ∧ df d e ↑i ↑i_1 = 0 then er (ob d ↑i) (ob e ↑i) (ob d ↑i_1) (ob e ↑i_1) - if ↑i / 10 = ↑i_1 / 10 then er (ob d ↑i) (ob e ↑i_1) (ob d ↑i_1) (ob e ↑i) else 0 else 0
  · refine Fintype.sum_equiv σ _ _ fun a => Fintype.sum_equiv σ _ _ fun b => (k a b fun i j => if a = b then 0 else er (ob d (σ a)) (ob e i) (ob d (σ b)) (ob e j)).trans ?_
    --> a b : Fin 19  ⊢ (long)
    by_cases g : a = b <;> simp [g, df_eq, Fin.val_inj]
lemma upper {b} (h : EN+UN/UD < b) : ∃ φ, states.IsState φ ∧ states.energy φ < b := by
  let R := range HD ×ˢ HH
  let c (p : ℕ × PM) := cv0 p.1*sg p.2
  let f (p : ℕ × PM) := Po (oS p.1 p.2)
  let ψ := fun x => ∑ p ∈ R, c p*f p x
  have cd : ContDiff ℝ (⊤:ℕ∞) ψ := ContDiff.sum fun p _ => contDiff_const.mul (Pr_cd _)
  have d (a k x) : dN ψ a k x = ∑ p ∈ R, c p*dN (f p) a k x := (lder (cd.differentiable (by simp)) _ _).unique (HasDerivAt.fun_sum fun p _ => (lder ((Pr_cd _).differentiable (by simp)) _ _).const_mul _)
  have e1 (x) : ψ x^2 = ∑ p ∈ R, ∑ q ∈ R, c p*c q*(f p x*f q x) := by rw [sq, sum_mul_sum]; /-> ⊢ ∑ i ∈ R, ∑ j ∈ R, c i * f i x * (c j * f j x) = ∑ p ∈ R, ∑ q ∈ R, c p * c q * (f p x * f q x) -/ exact sc2 fun _ _ _ _ => by ring
  have e2 (x) : kd ψ ψ x = ∑ p ∈ R, ∑ q ∈ R, c p*c q*kd (f p) (f q) x := by
    simp only [kd, d, sum_mul_sum]; simp only [mul_sum, sum_comm (s := univ) (t := R)]; /-> ⊢ ∑ x_1 ∈ R, ∑ y ∈ R, ∑ x_2, ∑ i, 1 / 2 * (c x_1 * dN (f x_1) x_2 i x * (c y * dN (f y) x_2 i x)) = ∑ x_1 ∈ R, ∑ x_2 ∈ R, ∑ x_3, ∑ i, c x_1 * c x_2 * (1 / 2 * (dN (f x_1) x_3 i x * dN (f x_2) x_3 i x)) -/ exact sc2 fun _ _ _ _ => sc2 fun _ _ _ _ => by ring
  have red (X : ℕ × PM → ℕ × PM → ℝ) (Y : ℕ → ℕ → ℝ) (h : ∀ d < HD, ∀ e < HD, ∀ σ ∈ HH, ∑ τ ∈ HH, sg σ*sg τ*X (d,σ) (e,τ) = Y d e) : ∑ p ∈ R, ∑ q ∈ R, c p*c q*X p q = #HH*∑ d ∈ range HD, ∑ e ∈ range HD, cv0 d*cv0 e*Y d e := by
    simp only [R, sum_product]; rw [sum_comm, ← nsmul_eq_mul, ← sum_const]
    --> ⊢ ∑ y ∈ HH, ∑ x ∈ range HD, ∑ x_1 ∈ range HD, ∑ y_1 ∈ HH, c (x, y) * c (x_1, y_1) * X (x, y) (x_1, y_1) = ∑ _x ∈ HH, …
    refine sum_congr rfl fun σ hσ => sr fun d hd => sr fun e he => ?_
    --> σ : PM;  hσ : σ ∈ HH;  d : ℕ;  hd : d < HD;  e : ℕ;  he : e < HD
    --> ⊢ ∑ y ∈ HH, c (d, σ) * c (e, y) * X (d, σ) (e, y) = cv0 d * cv0 e * Y d e
    rw [← h d hd e he σ hσ, mul_sum]; /-> ⊢ ∑ y ∈ HH, c (d, σ) * c (e, y) * X (d, σ) (e, y) = ∑ i ∈ HH, cv0 d * cv0 e * (sg σ * sg i * X (d, σ) (e, i)) -/ exact sum_congr rfl fun _ _ => by simp only [c]; /-> x✝ : x✝¹ ∈ HH  ⊢ cv0 d * sg σ * (cv0 e * sg x✝¹) * X (d, σ) (e, x✝¹) = cv0 d * cv0 e * (sg σ * sg x✝¹ * X (d, σ) (e, x✝¹)) -/ ring
  have N := (HI.sum R fun p _ => HI.sum R fun q _ => (hi_ov (oS p.1 p.2) (oS q.1 q.2)).mul (c p*c q)).cg fun x => (e1 x).symm
  --> N : HI (fun x => ψ x ^ 2) (∑ i ∈ R, ∑ i_1 ∈ R, c i * c i_1 * ∏ i_2, OV (oS i.1 i.2) (oS i_1.1 i_1.2) i_2)
  have E := HI.sum R fun p _ => HI.sum R fun q _ => (hi_en (oS p.1 p.2) (oS q.1 q.2)).mul (c p*c q)
  --> E : HI (fun x => ∑ i ∈ R, ∑ i_1 ∈ R, c i * c i_1 * (kd (Po (oS i.1 i.2)) (Po (oS i_1.1 i_1.2)) x + (states.potential x - EN) * (Po (oS i.1 i.2) x * Po (oS i_1.1 i_1.2) x))) (∑ i ∈ R, ∑ i_1 ∈ R, c i * c i_1 * EV (oS i.1 i.2) (oS i_1.1 i_1.2))
  rw [red _ _ fun d hd e he σ hσ => (sl_all hd he hσ).1] at N
  --> N : HI (fun x => ψ x ^ 2) (↑(#HH) * ∑ d ∈ range HD, ∑ e ∈ range HD, cv0 d * cv0 e * if df d e 19 19 = 0 then 1 else 0)
  rw [red _ _ fun d hd e he σ hσ => (sl_all hd he hσ).2] at E
  --> E : HI … (↑(#HH) * ∑ d ∈ range HD, ∑ e ∈ range HD, cv0 d * cv0 e * ((∑ a ∈ range 19, if df d e a a = 0 then hone (ob d a) (ob e a) else 0) + 1 / 2 * ∑ a ∈ range 19, ∑ b ∈ range 19, if a ≠ b ∧ df d e a b = 0 then er (ob d a) (ob e a) (ob d b) (ob e b) - if a / 10 = b / 10 then er (ob d a) (ob e b) (ob d b) (ob e a) else 0 else 0))
  have H0 : (0:ℝ) < #HH := Nat.cast_pos.2 (card_pos.2 ⟨1, mem_HH.2 fun _ => rfl⟩)
  have U0 := f_up.1
  --> U0 : 0 < UD
  refine cutoff cd ?_ (N := #HH*UD) (E := #HH*UN+EN*(#HH*UD)) N ?_ ((E.add (N.mul EN)).cg fun x => ?_) (by positivity) (lt_of_eq_of_lt (by field_simp; ring) h)
  --> ⊢ states.Allowed ψ
  · have := allow_sum (range HD) cv0 (fun d => Sd fun i => orb (oc d i)) fun d hd => Sd_allow _ (fun i => hg (oc d i)) (fun i hi x => by
      --> d : ℕ;  hd : d ∈ range HD;  i : ℕ;  hi : i < 10;  x : Space
      --> ⊢ (orb (oc d i)) (mir x) = hg (oc d i) * (orb (oc d i)) x
      simp only [orb_eq, smul_apply, smul_eq_mul, (Gv_ok _ (f_oc d (mem_range.1 hd) i hi).1).2]; ring) (fun _ => hg2 _) (if_neg (f_op d (mem_range.1 hd)))
    --> this : states.Allowed fun x => ∑ d ∈ range HD, cv0 d * Sd (fun i => orb (oc d i)) x
    simpa only [ψ, R, sum_product, Sd, mul_sum, c, f, mul_assoc, Po, oS, ob] using this
  --> ⊢ Integrable (kd ψ ψ) volume
  · rw [funext e2]; refine integrable_finset_sum _ fun p _ => integrable_finset_sum _ fun q _ => Integrable.const_mul ?_ _
    --> p : ℕ × PM;  x✝¹ : p ∈ R;  q : ℕ × PM;  x✝ : q ∈ R  ⊢ Integrable (kd (f p) (f q)) volume
    exact ((HI.sum _ fun a _ => hi_1 (fun _ => hi_ip _ _) a ((hi_kin _ _).mul _)).cg fun x => (kd_Pr ..).symm).1
  --> x : Cf
  --> ⊢ ∑ i ∈ R, ∑ i_1 ∈ R, c i * c i_1 * (kd (Po (oS i.1 i.2)) (Po (oS i_1.1 i_1.2)) x + (states.potential x - EN) * (Po (oS i.1 i.2) x * Po (oS i_1.1 i_1.2) x)) + EN * ψ x ^ 2 = kd ψ ψ x + states.potential x * ψ x ^ 2
  · simp only [e1, e2, mul_sum, ← sum_add_distrib]; /-> ⊢ ∑ x_1 ∈ R, ∑ x_2 ∈ R, (c x_1 * c x_2 * (kd (Po (oS x_1.1 x_1.2)) (Po (oS x_2.1 x_2.2)) x + (states.potential x - EN) * (Po (oS x_1.1 x_1.2) x * Po (oS x_2.1 x_2.2) x)) + EN * (c x_1 * c x_2 * (f x_1 x * f x_2 x))) = ∑ x_1 ∈ R, ∑ x_2 ∈ R, (c x_1 * c x_2 * kd (f x_1) (f x_2) x + states.potential x * (c x_1 * c x_2 * (f x_1 x * f x_2 x))) -/ exact sc2 fun _ _ _ _ => by simp only [f]; ring
lemma both {a b} (a0 : a ≤ 0) (l : a ≤ LB) (u : EN+UN/UD < b) : Claim a ∧ ¬Claim b := by
  obtain ⟨φ,p,q⟩ := upper u
  --> φ : (Fin 19 → Space) → ℝ;  p : states.IsState φ;  q : states.energy φ < b
  have k : a ∈ lowerBounds (states.energy '' {ψ | states.IsState ψ}) := by rintro _ ⟨ψ,h,rfl⟩; /-> ψ : (Fin 19 → Space) → ℝ;  h : ψ ∈ {ψ | states.IsState ψ}  ⊢ a ≤ states.energy ψ -/ exact lower h a0 l
  exact ⟨le_csInf ⟨_,φ,p,rfl⟩ k, not_le.2 ((csInf_le ⟨a,k⟩ ⟨φ,p,rfl⟩).trans_lt q)⟩
end
end
theorem main : Facts → Claim (-112.866631) ∧ ¬Claim (-107.407799) := fun h =>
  haveI : Fact Facts := ⟨h⟩
  both (by norm_num) f_lb f_up.2
```
